# LiBH⁻ in every geometry: bounds proved in Lean

## Problem

I want rigorous lower and upper bounds on the infimum of the ground-state energy of LiBH⁻ (10 electrons), in hartree, over all geometries. The nuclei may be arbitrarily close together or far apart. The Hamiltonian is the nonrelativistic Coulomb one, with point nuclei clamped at each geometry, and the energy includes their repulsion.

## Result

The exact value is between -38.2946 and -32.5352. The bounds differ by 15% of the size of the lower one.

## The claim in Lean 4

```lean
import Mathlib

open MeasureTheory

abbrev Space := EuclideanSpace ℝ (Fin 3)

/-- `N` quantum particles: their masses, their potential energy, and a condition on their wave function. -/
structure Particles (N : ℕ) where
  mass : Fin N → ℝ
  potential : (Fin N → Space) → ℝ
  Allowed : ((Fin N → Space) → ℝ) → Prop

def Particles.IsState {N : ℕ} (S : Particles N) (ψ : (Fin N → Space) → ℝ) : Prop :=
  ContDiff ℝ (⊤ : ℕ∞) ψ ∧ HasCompactSupport ψ ∧ S.Allowed ψ ∧ ∫ x, ψ x ^ 2 = 1

noncomputable def kinetic {N : ℕ} (mass : Fin N → ℝ) (ψ : (Fin N → Space) → ℝ)
    (x : Fin N → Space) : ℝ :=
  ∑ i, ∑ k, fderiv ℝ ψ x (Pi.single i (EuclideanSpace.single k 1)) ^ 2 / (2 * mass i)

noncomputable def Particles.energy {N : ℕ} (S : Particles N) (ψ : (Fin N → Space) → ℝ) : ℝ :=
  ∫ x, (kinetic S.mass ψ x + S.potential x * ψ x ^ 2)

noncomputable def Particles.groundEnergy {N : ℕ} (S : Particles N) : ℝ :=
  sInf (S.energy '' {ψ | S.IsState ψ})

/-- The Pauli principle for electrons, of which the first `up` have spin up and the rest spin down. -/
def Pauli {N : ℕ} (up : ℕ) (ψ : (Fin N → Space) → ℝ) : Prop :=
  ∀ i j : Fin N, i ≠ j → (i.val < up ↔ j.val < up) → ∀ x, ψ (x ∘ Equiv.swap i j) = -ψ x

/-- The Coulomb energy of electrons at `x`, among nuclei given as (charge, position). -/
noncomputable def coulomb {N : ℕ} (nuclei : List (ℝ × Space)) (x : Fin N → Space) : ℝ :=
  ∑ i, ((∑ j ∈ Finset.Iio i, 1 / ‖x i - x j‖) - (nuclei.map fun n => n.1 / ‖x i - n.2‖).sum)

/-- The Coulomb repulsion of the nuclei, with each pair counted once. -/
noncomputable def nuclearRepulsion : List (ℝ × Space) → ℝ
  | [] => 0
  | n :: rest => (rest.map fun m => n.1 * m.1 / ‖n.2 - m.2‖).sum + nuclearRepulsion rest

/-- `N` electrons, `up` of them with spin up, among fixed nuclei. -/
noncomputable def molecule (N up : ℕ) (nuclei : List (ℝ × Space)) : Particles N where
  mass _ := 1
  potential x := coulomb nuclei x + nuclearRepulsion nuclei
  Allowed := Pauli up

/-- The same particles, with a further condition on their wave function. -/
def Particles.restrict {N : ℕ} (S : Particles N) (P : ((Fin N → Space) → ℝ) → Prop) : Particles N :=
  { S with Allowed := fun ψ => S.Allowed ψ ∧ P ψ }

/-- The same particles, with `V` added to their potential energy. -/
def Particles.perturb {N : ℕ} (S : Particles N) (V : (Fin N → Space) → ℝ) : Particles N :=
  { S with potential := fun x => S.potential x + V x }

/-- The energy levels, by the min-max principle. They are counted from 0, with multiplicity. -/
noncomputable def Particles.level {N : ℕ} (S : Particles N) (k : ℕ) : ℝ :=
  sInf {E | ∃ ψ : Fin (k + 1) → (Fin N → Space) → ℝ, ∀ c : Fin (k + 1) → ℝ, ∑ a, c a ^ 2 = 1 →
    S.IsState (∑ a, c a • ψ a) ∧ S.energy (∑ a, c a • ψ a) ≤ E}

noncomputable def mean {N : ℕ} (f ψ : (Fin N → Space) → ℝ) : ℝ :=
  ∫ x, f x * ψ x ^ 2

/-- The value of `A` in the ground state, or its least value if there are several: the lower limit of
`A ψ` as the energy of `ψ` tends to the lowest. -/
noncomputable def Particles.groundValue {N : ℕ} (S : Particles N) (A : ((Fin N → Space) → ℝ) → ℝ) : ℝ :=
  sSup {a | ∃ ε > 0, ∀ ψ, S.IsState ψ → S.energy ψ ≤ S.groundEnergy + ε → a ≤ A ψ}

/-- The ground-state energy with nuclei of the given charges at `R`. -/
noncomputable def surface (N up : ℕ) {M : ℕ} (charges : Fin M → ℝ) (R : Fin M → Space) : ℝ :=
  (molecule N up (List.ofFn fun a => (charges a, R a))).groundEnergy

noncomputable def energyAt : (Fin 3 → Space) → ℝ :=
  surface 10 5 ![5, 3, 1]

noncomputable def quantity : ℝ :=
  sInf (energyAt '' {R | Function.Injective R})

def Claim (bound : ℝ) : Prop :=
  bound ≤ quantity
```

## Numerical facts

These assertions were checked in ball arithmetic. The proof assumes them, as the proposition `Facts` about exact real numbers, with their definitions in the namespace `Numerics`. A body of `...` stands for an array in the certificate.

```python
# Left out here: 73 repetitive lines, which define qm_gauss_derivative, qm_gauss_coefficient, qm_boys_down, qm_hermite_coulomb, qm_expansion, qm_product, qm_overlap, qm_slopes, qm_triple, nA, mO, mG and more.

def bNU(b: Nat) -> Nat: ...
def bE0(b: Nat, k: Nat, u: Nat) -> Real: ...
def bP(b: Nat, k: Nat, u: Nat) -> Real: ...
def bO(b: Nat, k: Nat, u: Nat) -> Nat: ...
def bM(b: Nat, k: Nat, u: Nat) -> Nat: ...
def bI(b: Nat, i: Nat, k: Nat) -> Nat: ...
def bV0(b: Nat, i: Nat) -> Nat: ...
def aZ0(a: Nat) -> Real: ...
def aSg0(a: Nat) -> Real: ...
def aTh0(a: Nat) -> Real: ...
def aSig0(a: Nat) -> Real: ...
def aH(a: Nat) -> Real: ...
def aR0(a: Nat) -> Real: ...
def aCr(a: Nat) -> Real: ...
def aWb(a: Nat, j: Nat) -> Real: ...
def aNK(a: Nat) -> Nat: ...
def aSa(a: Nat, j: Nat) -> Real: ...
def aSr(a: Nat, j: Nat) -> Real: ...
def aNW(a: Nat) -> Nat: ...
def aWc0(a: Nat, j: Nat) -> Real: ...
def aWe0(a: Nat, j: Nat) -> Real: ...
def aNM(a: Nat) -> Nat: ...
def aMc(a: Nat, j: Nat) -> Real: ...
def aMe0(a: Nat, j: Nat) -> Real: ...
def aG(a: Nat, j: Nat) -> Real: ...
def aN1(a: Nat) -> Nat: ...
def aN2(a: Nat) -> Nat: ...
def aNV(a: Nat) -> Nat: ...
def aNX(a: Nat) -> Nat: ...
def aNN(a: Nat) -> Nat: ...
def aL(a: Nat) -> Nat: ...
def aE0(a: Nat) -> Real: ...
def aT1(a: Nat) -> Real: ...
def aT2(a: Nat) -> Real: ...
def aEps(a: Nat) -> Real: ...
def aCnt(a: Nat, l: Nat) -> Nat: ...
def aNode(a: Nat, l: Nat, k: Nat) -> Nat: ...
def aPh(a: Nat, l: Nat, j: Nat) -> Real: ...
def aNd(a: Nat, l: Nat, j: Nat) -> Real: ...
def aNI(a: Nat, l: Nat, j: Nat) -> Nat: ...
def aRow(a: Nat, k: Nat, r: Nat, i: Nat) -> Real: ...
def aCH(a: Nat, m: Nat, h: Nat) -> Real: ...
def cA(c: Nat, s: Nat) -> Nat: ...
def cD(c: Nat) -> Real: ...
def cB(c: Nat) -> Nat: ...
def cNV(c: Nat) -> Nat: ...
def cNG(c: Nat) -> Nat: ...
def cNO(c: Nat) -> Nat: ...
def cT0(c: Nat, k: Nat, p: Nat) -> Real: ...
def cGP(c: Nat, k: Nat) -> Nat: ...
def cPar(c: Nat, p: Nat) -> Nat: ...
def cNY(c: Nat) -> Nat: ...
def cY(c: Nat, m: Nat, i: Nat) -> Real: ...
def cE(c: Nat) -> Real: ...
def cK(c: Nat) -> Real: ...
def cL(c: Nat, s: Nat) -> Real: ...
def cF(c: Nat, s: Nat, r: Nat, i: Nat) -> Nat: ...
def cFs(c: Nat, i: Nat) -> Real: ...
def cNT(c: Nat) -> Nat: ...
def cTt(c: Nat, s: Nat) -> Real: ...
def cRoot(c: Nat) -> Nat: ...
def cFar(c: Nat) -> Nat: ...
def cC(c: Nat) -> Real: ...
def cU0(c: Nat, k: Nat, l: Nat) -> Real: ...
def cTy(c: Nat) -> Nat: ...
def cOff(c: Nat, b: Nat) -> Nat: ...
def cRk(c: Nat, b: Nat) -> Nat: ...
def cSz(c: Nat, b: Nat) -> Nat: ...
def xF(i: Nat) -> Real: ...
def tNB() -> Nat: ...
def tMB() -> Nat: ...
def tN(y: Nat, t: Nat, i: Nat) -> Nat: ...
def tB(y: Nat, p: Nat) -> Nat: ...
def tP(y: Nat, t: Nat, i: Nat, k: Nat) -> Nat: ...
def tR(y: Nat, t: Nat, i: Nat, k: Nat) -> Nat: ...
def tC(y: Nat, t: Nat, i: Nat, k: Nat) -> Real: ...
def gC(g: Nat) -> Nat: ...
def gA(g: Nat) -> Nat: ...
def gB(g: Nat) -> Nat: ...
def gT(g: Nat) -> Nat: ...
def gU1(g: Nat) -> Nat: ...
def vSc(v: Nat) -> Real: ...
def gTH(g: Nat) -> Real: ...
def gNX(g: Nat) -> Nat: ...
def gNZ(g: Nat) -> Nat: ...
def gX(g: Nat, k: Nat) -> Real: ...
def gZ(g: Nat, k: Nat) -> Real: ...
def gNV(g: Nat) -> Nat: ...
def gV0(g: Nat) -> Nat: ...
def gU0(g: Nat) -> Nat: ...
def vX(v: Nat) -> Nat: ...
def vZ(v: Nat) -> Nat: ...
def vC(v: Nat) -> Real: ...
def vNY(v: Nat) -> Nat: ...
def vOff(v: Nat) -> Nat: ...
def yLo(i: Nat) -> Nat: ...
def yHi(i: Nat) -> Nat: ...
def nK(i: Nat) -> Nat: ...
def nCf(i: Nat) -> Nat: ...
def nR(i: Nat, k: Nat) -> Real: ...
def nI(i: Nat, k: Nat) -> Nat: ...
# ---- radial functions
def sr(sg: Real, s: Real) -> Real:
    return (1 - erf(sqrt(s) / sqrt(sg))) / sqrt(s)
def srTan(sg: Real, s0: Real, s: Real) -> Real:
    return sr(sg, s0) - (sr(sg, s0) / 2 + exp(-s0 / sg) / (sqrt(pi) * sqrt(sg))) / s0 * (s - s0)
def grid(x: Real, y: Real, j: Nat) -> Real:
    return abs(x) * ((1 + abs(y)) ** j - 1)
def lowT(c: Real, b: Real, s0: Real, s1: Real, s: Real) -> Real:
    return exp(-b * s0) * (c * (1 - b * (s - s0)) + min(c, 0) * (b * (s1 - s0)) ** 2)
def aZ(a: Nat) -> Real:
    return abs(aZ0(a))
def aSg(a: Nat) -> Real:
    return max(aSg0(a), 1) / 20
def aTh(a: Nat) -> Real:
    return abs(aTh0(a))
def aSig(a: Nat) -> Real:
    return abs(aSig0(a))
@table(nA(), 32)
def aWc(a: Nat, j: Nat) -> Real:
    return abs(aWc0(a, j))
@table(nA(), 32)
def aWe(a: Nat, j: Nat) -> Real:
    return 0 if j == 0 else abs(aWe0(a, j))
@table(nA(), 32)
def aMe(a: Nat, j: Nat) -> Real:
    return 0 if j == 0 else abs(aMe0(a, j))
@table(nA(), 32)
def aGc(a: Nat, j: Nat) -> Real:
    return aWc(a, j) * exp(-aWe(a, j) * (aH(a) ** 2 / 2))
def spl(a: Nat, k: Nat, r: Real) -> Real:
    return sum(abs(aSa(a, j)) * (max(aSr(a, j) - r, 0) ** k / factorial(k)) for j in range(aNK(a)))
def wbar(a: Nat, r: Real) -> Real:
    return aWb(a, 0) + abs(aWb(a, 1)) * r + abs(aWb(a, 2)) * r ** 4
def endOK(a: Nat, x: Real, y: Real, s: Real) -> Nat:
    ex = aZ(a) * sr(aSg(a), s) - aTh(a) / (8 * y ** 2) + aSig(a) / 2 * (spl(a, 1, x) + spl(a, 2, x) ** 2 - 2 * spl(a, 2, y + 2e-12) / (y + 1e-12))
    gl = sum(lowT(aGc(a, j), aWe(a, j), x ** 2, y ** 2, s) for j in range(aNW(a))) - aCr(a)
    return 1 if ex + wbar(a, y) <= exp(-2 * spl(a, 3, x)) * (gl + wbar(a, y)) and ex + wbar(a, y) <= exp(-2 * spl(a, 3, y + 2e-12)) * (gl + wbar(a, y)) else 0
def invOK(a: Nat, x: Real, y: Real, s: Real) -> Nat:
    lw = sum(lowT(aWc(a, j), aWe(a, j), x ** 2, y ** 2, s) for j in range(aNW(a)))
    return 1 if 0 < lw and 1 <= lw * sum(lowT(aMc(a, j), aMe(a, j), x ** 2, y ** 2, s) for j in range(aNM(a))) else 0
def r1(a: Nat, j: Nat) -> Real:
    return grid(aG(a, 0), aG(a, 1), j)
def r2(a: Nat, j: Nat) -> Real:
    return grid(aG(a, 2), aG(a, 3), j)
def potOK(a: Nat) -> Nat:
    return 1 if 0 < aNW(a) and 0 < r1(a, 1) and all(aSr(a, j) <= aR0(a) for j in range(aNK(a))) and aR0(a) <= r1(a, aN1(a)) and 0 < r1(a, aN1(a)) and aZ(a) * sr(aSg(a), r1(a, aN1(a)) ** 2) + aCr(a) <= aWc(a, 0) and aZ(a) * r1(a, 1) + (aSig(a) / 2 * (spl(a, 1, 0) + spl(a, 2, 0) ** 2) + abs(wbar(a, r1(a, 1))) + abs(aCr(a))) * r1(a, 1) ** 2 <= aTh(a) / 8 and all(j == 0 or (endOK(a, r1(a, j), r1(a, j + 1), r1(a, j) ** 2) == 1 and endOK(a, r1(a, j), r1(a, j + 1), r1(a, j + 1) ** 2) == 1) for j in range(aN1(a))) else 0
def majOK(a: Nat) -> Nat:
    return 1 if 0 < aNW(a) and 0 < aNM(a) and 1 <= aWc(a, 0) * (aMc(a, 0) + sum(min(aMc(a, j), 0) * exp(-aMe(a, j) * r1(a, aN1(a)) ** 2) for j in range(aNM(a)))) and all(invOK(a, r1(a, j), r1(a, j + 1), r1(a, j) ** 2) == 1 and invOK(a, r1(a, j), r1(a, j + 1), r1(a, j + 1) ** 2) == 1 for j in range(aN1(a))) else 0
def aW(a: Nat, s: Real) -> Real:
    return sum(aWc(a, j) * exp(-aWe(a, j) * s) for j in range(aNW(a)))
def ricStart(a: Nat, l: Nat, j: Nat) -> Real:
    return aNd(a, l, j) if aNI(a, l, j) < aCnt(a, l) and aNode(a, l, aNI(a, l, j)) == j else aPh(a, l, j)
def ricStep(x: Real, y: Real, p: Real, q: Real, u: Real) -> Nat:
    return 1 if x < y and p + x * ((q - p) / (y - x)) + p ** 2 <= u and q + y * ((q - p) / (y - x)) + q ** 2 <= u else 0
def ricOK(a: Nat) -> Nat:
    return 1 if 0 < aE0(a) and aCnt(a, aL(a)) == 0 and aW(a, r2(a, aN2(a)) ** 2) <= aE0(a) / 8 and sum((2 * l + 1) * aCnt(a, l) for l in range(aL(a))) <= aNN(a) and all(0 <= aPh(a, l, aN2(a)) and all(ricStep(r2(a, j), r2(a, j + 1), ricStart(a, l, j), aPh(a, l, j + 1), real(l) * (real(l) + 1) + r2(a, j) ** 2 / 4 - 2 * r2(a, j + 1) ** 2 * aW(a, r2(a, j) ** 2) / aE0(a)) == 1 for j in range(aN2(a))) for l in range(aL(a) + 1)) else 0
assert all(potOK(a) == 1 and majOK(a) == 1 and ricOK(a) == 1 for a in range(nA()))
# the short range repulsion is at least 1 / (exp(0.1792 s) sum wc exp(-wE s))
def wE(j: Nat) -> Real:
    return 0 if j == 0 else abs(wb(j))
def r3(j: Nat) -> Real:
    return grid(0.01, 0.00002, j)
def repOK(x: Real, y: Real, s: Real) -> Nat:
    return 1 if 1 <= sr(6.25, y ** 2) * exp(0.1792 * x ** 2) * sum(lowT(wc(j), wE(j), x ** 2, y ** 2, s) for j in range(wN())) else 0
assert 0 < wN() and 400 <= r3(nS()) ** 2 and 0.4 <= wc(0) + sum(min(wc(j), 0) * exp(-wE(j) * 400) for j in range(wN())) and all(repOK(r3(j), r3(j + 1), r3(j) ** 2) == 1 and repOK(r3(j), r3(j + 1), r3(j + 1) ** 2) == 1 for j in range(nS()))
# ---- integrals
def mom0(o: Nat, r: Nat, A: Real, B: Real, s: Real) -> Real:
    return ((1 if r == 0 else B if r == 1 else (B*B+s) if r == 2 else (B*(B*B+3*s))) if o == 0 else (A if r == 0 else A*B+s if r == 1 else A*(B*B+s)+s*(2*B) if r == 2 else A*(B*(B*B+3*s))+s*(3*(B*B+s))) if o == 1 else ((A*A+s) if r == 0 else (A*A+s)*B+s*(2*A) if r == 1 else (A*A+s)*(B*B+s)+s*(4*A*B+s*(2)) if r == 2 else (A*A+s)*(B*(B*B+3*s))+s*(6*A*(B*B+s)+s*(6*B))) if o == 2 else ((A*(A*A+3*s)) if r == 0 else (A*(A*A+3*s))*B+s*(3*(A*A+s)) if r == 1 else (A*(A*A+3*s))*(B*B+s)+s*(6*(A*A+s)*B+s*(6*A)) if r == 2 else (A*(A*A+3*s))*(B*(B*B+3*s))+s*(9*(A*A+s)*(B*B+s)+s*(18*A*B+s*(6)))))
def mom1(r: Nat, o: Nat, A: Real, B: Real, s: Real) -> Real:
    return mom0(o, r, A, B, s) if r < 4 else B * mom1(r - 1, o, A, B, s) + s * (real(r - 1) * mom1(r - 2, o, A, B, s) + (0 if o == 0 else o * mom1(r - 1, o - 1, A, B, s)))
def mom(o: Nat, r: Nat, A: Real, B: Real, s: Real) -> Real:
    return mom1(r, o, A, B, s) if o < 4 else A * mom(o - 1, r, A, B, s) + s * (real(o - 1) * mom(o - 2, r, A, B, s) + (0 if r == 0 else r * mom(o - 1, r - 1, A, B, s)))
ka3 = 1 / 24
def momR(f: Nat, e: Real, o: Nat, r: Nat, A: Real, B: Real, s: Real) -> Real:
    return mom(o, r, A, B, s) if f == 0 else (ka3 + e * (2 * r + 1)) * mom(o, r, A, B, s) - 2 * e * e * mom(o, r + 2, A, B, s) - (0 if r < 2 else real(r * (r - 1)) / 2 * mom(o, r - 2, A, B, s))
def momF(f: Nat, f2: Nat, a: Real, e: Real, o: Nat, r: Nat, A: Real, B: Real, s: Real) -> Real:
    return momR(f2, e, o, r, A, B, s) if f == 0 else (ka3 + a * (2 * o + 1)) * momR(f2, e, o, r, A, B, s) - 2 * a * a * momR(f2, e, o + 2, r, A, B, s) - (0 if o < 2 else real(o * (o - 1)) / 2 * momR(f2, e, o - 2, r, A, B, s))
def J1(a: Real, P: Real, o: Nat, e: Real, Q: Real, r: Nat, b: Real, C: Real, f: Nat, f2: Nat) -> Real:
    ip = 1 / (a + e + b)
    U = Q - P
    V = C - P
    A = (e * U + b * V) * ip
    return sqrt(pi * ip) * exp(e * U * (A - U) + b * V * (A - V)) * momF(f, f2, a, e, o, r, A, A - U, ip * 0.5)
def bE(b: Nat, k: Nat, u: Nat) -> Real:
    return max(bE0(b, k, u), 0.0009765625)
def bC(b: Nat, k: Nat, u: Nat, x: Real) -> Real:
    return bP(b, k, u) if bM(b, k, u) == 0 else x
def bV(b: Nat, i: Nat) -> Nat:
    return 0 if bV0(b, i) == 0 else 1
def JF(b: Nat, k: Nat, u: Nat, w: Nat, x: Real, e: Real, C: Real, f: Nat, f2: Nat) -> Real:
    return J1(bE(b, k, u), bC(b, k, u, x), bO(b, k, u), bE(b, k, w), bC(b, k, w, x), bO(b, k, w), e, C, f, f2)
def JP(b: Nat, k: Nat, u: Nat, w: Nat, x: Real, e: Real, C: Real) -> Real:
    return JF(b, k, u, w, x, e, C, 0, 0)
def mix(f: Nat, f2: Nat, x: Real, xr: Real, xl: Real, xb: Real, y: Real, yr: Real, yl: Real, yb: Real, z: Real, zr: Real, zl: Real, zb: Real) -> Real:
    return (x * y * z if f2 == 0 else (xr * y + x * yr) * z + x * y * zr) if f == 0 else (xl * y + x * yl) * z + x * y * zl if f2 == 0 else (xb * y + x * yb + xl * yr + xr * yl) * z + (xl * y + x * yl) * zr + (xr * y + x * yr) * zl + x * y * zb
# ---- the bound of an atom's potential on the complement of its basis
def epsOK(a: Nat) -> Nat:
    n = aNX(a)
    @table(1, bNU(a), bNU(a), 1, 2, 2)
    def tAX0(k: Nat, u: Nat, w: Nat, e: Nat, f: Nat, f2: Nat) -> Real:
        return JF(a, 0, u, w, 0, 0, 0, f, f2) if w <= u else 0
    @table(1, bNU(a), bNU(a), 1, 2, 2)
    def tAX(k: Nat, u: Nat, w: Nat, e: Nat, f: Nat, f2: Nat) -> Real:
        return tAX0(k, u, w, e, f, f2) if w <= u else tAX0(k, w, u, e, f2, f)
    @table(1, bNU(a), bNU(a), 1, 2, 2)
    def tAZ0(k: Nat, u: Nat, w: Nat, e: Nat, f: Nat, f2: Nat) -> Real:
        return JF(a, 1, u, w, 0, 0, 0, f, f2) if w <= u else 0
    @table(1, bNU(a), bNU(a), 1, 2, 2)
    def tAZ(k: Nat, u: Nat, w: Nat, e: Nat, f: Nat, f2: Nat) -> Real:
        return tAZ0(k, u, w, e, f, f2) if w <= u else tAZ0(k, w, u, e, f2, f)
    @table(1, bNU(a), bNU(a), aNW(a))
    def tWX0(k: Nat, u: Nat, w: Nat, e: Nat) -> Real:
        return JP(a, 0, u, w, 0, aWe(a, e), 0) if w <= u else 0
    @table(1, bNU(a), bNU(a), aNW(a))
    def tWX(k: Nat, u: Nat, w: Nat, e: Nat) -> Real:
        return tWX0(k, u, w, e) if w <= u else tWX0(k, w, u, e)
    @table(1, bNU(a), bNU(a), aNW(a))
    def tWZ0(k: Nat, u: Nat, w: Nat, e: Nat) -> Real:
        return JP(a, 1, u, w, 0, aWe(a, e), 0) if w <= u else 0
    @table(1, bNU(a), bNU(a), aNW(a))
    def tWZ(k: Nat, u: Nat, w: Nat, e: Nat) -> Real:
        return tWZ0(k, u, w, e) if w <= u else tWZ0(k, w, u, e)
    @table(1, bNU(a), bNU(a), aNM(a), 2, 2)
    def tMX0(k: Nat, u: Nat, w: Nat, e: Nat, f: Nat, f2: Nat) -> Real:
        return JF(a, 0, u, w, 0, aMe(a, e), 0, f, f2) if w <= u else 0
    @table(1, bNU(a), bNU(a), aNM(a), 2, 2)
    def tMX(k: Nat, u: Nat, w: Nat, e: Nat, f: Nat, f2: Nat) -> Real:
        return tMX0(k, u, w, e, f, f2) if w <= u else tMX0(k, w, u, e, f2, f)
    @table(1, bNU(a), bNU(a), aNM(a), 2, 2)
    def tMZ0(k: Nat, u: Nat, w: Nat, e: Nat, f: Nat, f2: Nat) -> Real:
        return JF(a, 1, u, w, 0, aMe(a, e), 0, f, f2) if w <= u else 0
    @table(1, bNU(a), bNU(a), aNM(a), 2, 2)
    def tMZ(k: Nat, u: Nat, w: Nat, e: Nat, f: Nat, f2: Nat) -> Real:
        return tMZ0(k, u, w, e, f, f2) if w <= u else tMZ0(k, w, u, e, f2, f)
    @table(n, n)
    def Am(i: Nat, j: Nat) -> Real:
        return sum(1 * mix(1, 0, tAX(0, bI(a, i, 0), bI(a, j, 0), e, 0, 0), tAX(0, bI(a, i, 0), bI(a, j, 0), e, 0, 1), tAX(0, bI(a, i, 0), bI(a, j, 0), e, 1, 0), tAX(0, bI(a, i, 0), bI(a, j, 0), e, 1, 1), tAX(0, bI(a, i, 1), bI(a, j, 1), e, 0, 0), tAX(0, bI(a, i, 1), bI(a, j, 1), e, 0, 1), tAX(0, bI(a, i, 1), bI(a, j, 1), e, 1, 0), tAX(0, bI(a, i, 1), bI(a, j, 1), e, 1, 1), tAZ(0, bI(a, i, 2), bI(a, j, 2), e, 0, 0), tAZ(0, bI(a, i, 2), bI(a, j, 2), e, 0, 1), tAZ(0, bI(a, i, 2), bI(a, j, 2), e, 1, 0), tAZ(0, bI(a, i, 2), bI(a, j, 2), e, 1, 1)) for e in range(1))
    @table(n, n)
    def Wm(i: Nat, j: Nat) -> Real:
        return sum(aWc(a, e) * (tWX(0, bI(a, i, 0), bI(a, j, 0), e) * tWX(0, bI(a, i, 1), bI(a, j, 1), e) * tWZ(0, bI(a, i, 2), bI(a, j, 2), e)) for e in range(aNW(a)))
    @table(n, n)
    def Mm(i: Nat, j: Nat) -> Real:
        return sum(aMc(a, e) * mix(1, 1, tMX(0, bI(a, i, 0), bI(a, j, 0), e, 0, 0), tMX(0, bI(a, i, 0), bI(a, j, 0), e, 0, 1), tMX(0, bI(a, i, 0), bI(a, j, 0), e, 1, 0), tMX(0, bI(a, i, 0), bI(a, j, 0), e, 1, 1), tMX(0, bI(a, i, 1), bI(a, j, 1), e, 0, 0), tMX(0, bI(a, i, 1), bI(a, j, 1), e, 0, 1), tMX(0, bI(a, i, 1), bI(a, j, 1), e, 1, 0), tMX(0, bI(a, i, 1), bI(a, j, 1), e, 1, 1), tMZ(0, bI(a, i, 2), bI(a, j, 2), e, 0, 0), tMZ(0, bI(a, i, 2), bI(a, j, 2), e, 0, 1), tMZ(0, bI(a, i, 2), bI(a, j, 2), e, 1, 0), tMZ(0, bI(a, i, 2), bI(a, j, 2), e, 1, 1)) for e in range(aNM(a)))
    @table(aNN(a), n)
    def wr(r: Nat, i: Nat) -> Real:
        return aE0(a) * aRow(a, 0, r, i) - aRow(a, 1, r, i) - (aRow(a, 2, r, i) if i < aNV(a) else 0)
    @table(aNN(a), n)
    def P1(r: Nat, i: Nat) -> Real:
        return sum((Wm(i, j) * (1 - 1 / aT1(a)) - aE0(a) * Am(i, j)) * aRow(a, 0, r, j) for j in range(n))
    @table(aNN(a), n)
    def P2(r: Nat, i: Nat) -> Real:
        return sum(2 * Am(i, j) * aRow(a, 0, r, j) - Mm(i, j) * aRow(a, 1, r, j) for j in range(n))
    @table(aNN(a), n)
    def P3(r: Nat, i: Nat) -> Real:
        return sum(Am(i, j) * wr(r, j) for j in range(n))
    @table(aNN(a), aNN(a))
    def Kr(r: Nat, s: Nat) -> Real:
        return sum(aRow(a, 0, r, i) * P1(s, i) + aRow(a, 1, r, i) * P2(s, i) / aT1(a) - wr(r, i) * P3(s, i) / aT2(a) for i in range(n)) - (1e-6 if r == s else 0)
    def Ks(r: Nat, s: Nat) -> Real:
        return Kr(r, s) + Kr(s, r)
    def ldl(z: Nat) -> Nat:
        @table(min(16, aNN(a)), aNN(a))
        def p0x0(i: Nat, j: Nat) -> Real:
            return Ks(i, j) if i <= 0 else Ks(i, j) - Ks(0, i) / Ks(0, 0) * Ks(0, j)
        @table(min(16, aNN(a)), aNN(a))
        def p0x1(i: Nat, j: Nat) -> Real:
            return p0x0(i, j) if i <= 1 else p0x0(i, j) - p0x0(1, i) / p0x0(1, 1) * p0x0(1, j)
        @table(min(16, aNN(a)), aNN(a))
        def p0x2(i: Nat, j: Nat) -> Real:
            return p0x1(i, j) if i <= 2 else p0x1(i, j) - p0x1(2, i) / p0x1(2, 2) * p0x1(2, j)
        @table(min(16, aNN(a)), aNN(a))
        def p0x3(i: Nat, j: Nat) -> Real:
            return p0x2(i, j) if i <= 3 else p0x2(i, j) - p0x2(3, i) / p0x2(3, 3) * p0x2(3, j)
        @table(min(16, aNN(a)), aNN(a))
        def p0x4(i: Nat, j: Nat) -> Real:
            return p0x3(i, j) if i <= 4 else p0x3(i, j) - p0x3(4, i) / p0x3(4, 4) * p0x3(4, j)
        … (29 more lines like those above)
            return p0x13(i, j) if i <= 14 else p0x13(i, j) - p0x13(14, i) / p0x13(14, 14) * p0x13(14, j)
        m0x = aNN(a) - 16
        @table(m0x, 16)
        def l0x(i: Nat, k: Nat) -> Real:
            return p0x14(k, i + 16) / p0x14(k, k)
        @table(m0x, m0x)
        def e0x(i: Nat, j: Nat) -> Real:
            return Ks(i + 16, j + 16) - sum(l0x(i, k) * p0x14(k, j + 16) for k in range(16)) if i <= j else 0
        @table(min(16, m0x), m0x)
        def p1x0(i: Nat, j: Nat) -> Real:
            return e0x(i, j) if i <= 0 else e0x(i, j) - e0x(0, i) / e0x(0, 0) * e0x(0, j)
        @table(min(16, m0x), m0x)
        def p1x1(i: Nat, j: Nat) -> Real:
            return p1x0(i, j) if i <= 1 else p1x0(i, j) - p1x0(1, i) / p1x0(1, 1) * p1x0(1, j)
        @table(min(16, m0x), m0x)
        def p1x2(i: Nat, j: Nat) -> Real:
            return p1x1(i, j) if i <= 2 else p1x1(i, j) - p1x1(2, i) / p1x1(2, 2) * p1x1(2, j)
        @table(min(16, m0x), m0x)
        … (34 more lines like those above)
            return p1x13(i, j) if i <= 14 else p1x13(i, j) - p1x13(14, i) / p1x13(14, 14) * p1x13(14, j)
        m1x = m0x - 16
        @table(m1x, 16)
        def l1x(i: Nat, k: Nat) -> Real:
            return p1x14(k, i + 16) / p1x14(k, k)
        @table(m1x, m1x)
        def e1x(i: Nat, j: Nat) -> Real:
            return e0x(i + 16, j + 16) - sum(l1x(i, k) * p1x14(k, j + 16) for k in range(16)) if i <= j else 0
        @table(min(16, m1x), m1x)
        def p2x0(i: Nat, j: Nat) -> Real:
            return e1x(i, j) if i <= 0 else e1x(i, j) - e1x(0, i) / e1x(0, 0) * e1x(0, j)
        @table(min(16, m1x), m1x)
        def p2x1(i: Nat, j: Nat) -> Real:
            return p2x0(i, j) if i <= 1 else p2x0(i, j) - p2x0(1, i) / p2x0(1, 1) * p2x0(1, j)
        … (38 more lines like those above)
            return p2x13(i, j) if i <= 14 else p2x13(i, j) - p2x13(14, i) / p2x13(14, 14) * p2x13(14, j)
        m2x = m1x - 16
        @table(m2x, 16)
        def l2x(i: Nat, k: Nat) -> Real:
            return p2x14(k, i + 16) / p2x14(k, k)
        @table(m2x, m2x)
        def e2x(i: Nat, j: Nat) -> Real:
            return e1x(i + 16, j + 16) - sum(l2x(i, k) * p2x14(k, j + 16) for k in range(16)) if i <= j else 0
        @table(min(16, m2x), m2x)
        def p3x0(i: Nat, j: Nat) -> Real:
            return e2x(i, j) if i <= 0 else e2x(i, j) - e2x(0, i) / e2x(0, 0) * e2x(0, j)
        @table(min(16, m2x), m2x)
        def p3x1(i: Nat, j: Nat) -> Real:
            return p3x0(i, j) if i <= 1 else p3x0(i, j) - p3x0(1, i) / p3x0(1, 1) * p3x0(1, j)
        … (38 more lines like those above)
            return p3x13(i, j) if i <= 14 else p3x13(i, j) - p3x13(14, i) / p3x13(14, 14) * p3x13(14, j)
        m3x = m2x - 16
        @table(m3x, 16)
        def l3x(i: Nat, k: Nat) -> Real:
            return p3x14(k, i + 16) / p3x14(k, k)
        @table(m3x, m3x)
        def e3x(i: Nat, j: Nat) -> Real:
            return e2x(i + 16, j + 16) - sum(l3x(i, k) * p3x14(k, j + 16) for k in range(16)) if i <= j else 0
        @table(min(16, m3x), m3x)
        def p4x0(i: Nat, j: Nat) -> Real:
            return e3x(i, j) if i <= 0 else e3x(i, j) - e3x(0, i) / e3x(0, 0) * e3x(0, j)
        … (100 more lines like those above)
            return e4x(i + 16, j + 16) - sum(l5x(i, k) * p5x14(k, j + 16) for k in range(16)) if i <= j else 0
        return 1 if all(0 < p0x14(k, k) for k in range(min(16, aNN(a)))) and all(0 < p1x14(k, k) for k in range(min(16, m0x))) and all(0 < p2x14(k, k) for k in range(min(16, m1x))) and all(0 < p3x14(k, k) for k in range(min(16, m2x))) and all(0 < p4x14(k, k) for k in range(min(16, m3x))) and all(0 < p5x14(k, k) for k in range(min(16, m4x))) and m5x == 0 else 0
    return 1 if 0 < aT1(a) and aT1(a) < 1 and 0 < aT2(a) and aE0(a) + aT2(a) <= aEps(a) * (1 - aT1(a)) and ldl(0) == 1 else 0
assert all(epsOK(a) == 1 for a in range(nA()))
# ---- the cluster inequality
def gmom(n: Nat, s: Real) -> Real:
    return mom(n, 0, 0, 0, s)
def twoX(a: Real, e: Real, b: Real, m: Nat, n: Nat) -> Real:
    p = a - b - b * b / (e - b)
    return sqrt(pi / (e - b)) * sqrt(pi / p) * sum((choose(n, j) * (-b / (e - b)) ** j * gmom(n - j, 1 / (e - b) * 0.5) * gmom(m + j, 1 / p * 0.5)) for j in range(n + 1))
def twoZ(a: Real, P: Real, e: Real, Q: Real, b: Real) -> Real:
    p = a - b - b * b / (e - b)
    return sqrt(pi / (e - b)) * sqrt(pi / p) * exp(b * a * e / (p * (e - b)) * (P - Q) ** 2)
def oE(c: Nat, k: Nat, ax: Nat) -> Real:
    return bE(cB(c), ax // 2, bI(cB(c), cNV(c) + k, ax))
def oP(c: Nat, k: Nat, ax: Nat) -> Real:
    return bC(cB(c), ax // 2, bI(cB(c), cNV(c) + k, ax), 0)
def oO(c: Nat, k: Nat, ax: Nat) -> Nat:
    return bO(cB(c), ax // 2, bI(cB(c), cNV(c) + k, ax))
def oZ(c: Nat, p: Nat, r: Nat) -> Real:
    return (oE(c, p, 2) * oP(c, p, 2) + oE(c, r, 2) * oP(c, r, 2)) / (oE(c, p, 2) + oE(c, r, 2))
def oK(c: Nat, p: Nat, r: Nat) -> Real:
    return exp(-(oE(c, p, 2) * oE(c, r, 2) / (oE(c, p, 2) + oE(c, r, 2))) * (oP(c, p, 2) - oP(c, r, 2)) ** 2)
def oX(c: Nat, p: Nat, q: Nat, r: Nat, s: Nat, ax: Nat, b: Real) -> Real:
    return twoX(oE(c, p, ax) + oE(c, r, ax), oE(c, q, ax) + oE(c, s, ax), b, oO(c, p, ax) + oO(c, r, ax), oO(c, q, ax) + oO(c, s, ax))
def oEven(c: Nat, p: Nat, q: Nat, r: Nat, s: Nat, ax: Nat) -> Nat:
    return 1 if (oO(c, p, ax) + oO(c, r, ax) + (oO(c, q, ax) + oO(c, s, ax))) % 2 == 0 else 0
def oM(c: Nat, p: Nat, q: Nat, r: Nat, s: Nat) -> Real:
    return oK(c, p, r) * oK(c, q, s) * sum(wc(j) * (oX(c, p, q, r, s, 0, 0.1792 - wE(j)) * oX(c, p, q, r, s, 1, 0.1792 - wE(j)) * twoZ(oE(c, p, 2) + oE(c, r, 2), oZ(c, p, r), oE(c, q, 2) + oE(c, s, 2), oZ(c, q, s), 0.1792 - wE(j))) for j in range(wN())) if oEven(c, p, q, r, s, 0) == 1 and oEven(c, p, q, r, s, 1) == 1 else 0
def oS(c: Nat, p: Nat, r: Nat) -> Real:
    return prod(JP(cB(c), ax // 2, bI(cB(c), cNV(c) + p, ax), bI(cB(c), cNV(c) + r, ax), 0, 0, 0) for ax in range(3))
@table(nC(), 48, 48)
def cU(c: Nat, k: Nat, l: Nat) -> Real:
    return cU0(c, k, l) + cU0(c, l, k)
def zig(x: Nat) -> Real:
    return real(x // 2) if x % 2 == 0 else -real(x // 2 + 1)
@table(nC())
def cNN(c: Nat) -> Nat:
    return cNO(c) * cNO(c)
mN = mO() * mO()
@table(nC(), mG(), mG(), mG(), mG())
def Mr(c: Nat, p: Nat, q: Nat, r: Nat, s: Nat) -> Real:
    return oM(c, p, q, r, s) if r <= p and s <= q and q <= p and p < cNG(c) else 0
def Mq(c: Nat, p: Nat, q: Nat, r: Nat, s: Nat) -> Real:
    return Mr(c, p, q, r, s) if q <= p else Mr(c, q, p, s, r)
def M0(c: Nat, p: Nat, q: Nat, r: Nat, s: Nat) -> Real:
    return Mq(c, max(p, r), max(q, s), min(p, r), min(q, s))
@table(nC(), mG(), mO())
def Tg(c: Nat, k: Nat, p: Nat) -> Real:
    return cT0(c, k, p) if cGP(c, k) == cPar(c, p) else 0
@table(nC(), mG(), mG(), mG(), mO())
def M1(c: Nat, p: Nat, q: Nat, r: Nat, s: Nat) -> Real:
    return sum((Tg(c, k, s) * M0(c, p, q, r, k) if cGP(c, k) == cPar(c, s) else 0) for k in range(cNG(c)))
@table(nC(), mG(), mG(), mO(), mO())
def M2(c: Nat, p: Nat, q: Nat, r: Nat, s: Nat) -> Real:
    return sum(Tg(c, k, r) * M1(c, p, q, k, s) for k in range(cNG(c)))
@table(nC(), mO(), mO(), mO(), mG())
def M3(c: Nat, q: Nat, r: Nat, s: Nat, p: Nat) -> Real:
    return sum(Tg(c, k, q) * M2(c, p, k, r, s) for k in range(cNG(c)))
@table(nC(), mN, mN)
def MM(c: Nat, i: Nat, j: Nat) -> Real:
    return sum(Tg(c, k, i // cNO(c)) * M3(c, i % cNO(c), j // cNO(c), j % cNO(c), k) for k in range(cNG(c))) if i < cNN(c) and j < cNN(c) else 0
@table(nC(), mG(), mG())
def Sg(c: Nat, p: Nat, r: Nat) -> Real:
    return oS(c, p, r)
@table(nC(), mO(), mO())
def SS(c: Nat, p: Nat, r: Nat) -> Real:
    return sum(Tg(c, k, p) * sum(Tg(c, l, r) * Sg(c, k, l) for l in range(cNG(c))) for k in range(cNG(c)))
@table(nC(), tNB(), tMB(), tMB())
def Bk(c: Nat, b: Nat, i: Nat, j: Nat) -> Real:
    return sum(xF(cOff(c, b) + i * cRk(c, b) + r) * xF(cOff(c, b) + j * cRk(c, b) + r) for r in range(cRk(c, b))) if i < cSz(c, b) and j < cSz(c, b) else 0
def XY(c: Nat, y: Nat, t: Nat, i: Nat, j: Nat) -> Real:
    return sum((tC(y, t, i, k) * tC(y, t, j, l) * Bk(c, tB(y, tP(y, t, i, k)), tR(y, t, i, k), tR(y, t, j, l)) if tP(y, t, i, k) == tP(y, t, j, l) else 0) for k in range(tN(y, t, i)) for l in range(tN(y, t, j)))
def XX(c: Nat, t: Nat, i: Nat, j: Nat) -> Real:
    return XY(c, cTy(c), t, i, j)
def X4(c: Nat, t: Nat, p: Nat, q: Nat, r: Nat, s: Nat) -> Real:
    return XX(c, t, p * cNO(c) + q, r * cNO(c) + s)
def X2(c: Nat, p: Nat, q: Nat, r: Nat, s: Nat) -> Real:
    return 2 * X4(c, 0, r, p, q, s) - X4(c, 1, r, p, q, s) - X4(c, 1, s, p, q, r) - X4(c, 1, r, q, p, s) + 2 * X4(c, 2, p, q, r, s)
@table(nC(), mN, mN)
def XM(c: Nat, i: Nat, j: Nat) -> Real:
    return X2(c, i // cNO(c), i % cNO(c), j // cNO(c), j % cNO(c)) if i < cNN(c) and j < cNN(c) else 0
@table(nC(), mN)
def pr(c: Nat, i: Nat) -> Nat:
    return (cPar(c, i // cNO(c)) + cPar(c, i % cNO(c))) % 2 + (cPar(c, i // cNO(c)) // 2 + cPar(c, i % cNO(c)) // 2) % 2 * 2 if i < cNN(c) else i
@table(nC(), mN, mN)
def Y1(c: Nat, i: Nat, j: Nat) -> Real:
    return sum((XM(c, j, k) * MM(c, i, k) if pr(c, j) == pr(c, k) else 0) for k in range(cNN(c))) if pr(c, i) == pr(c, j) else 0
def Y2(c: Nat, i: Nat, j: Nat) -> Real:
    return sum((MM(c, j, k) * Y1(c, i, k) if pr(c, j) == pr(c, k) else 0) for k in range(cNN(c))) if pr(c, i) == pr(c, j) else 0
def u1(c: Nat, q: Nat, s: Nat) -> Real:
    return XX(c, 0, q * cNO(c) + s, cNN(c)) + XX(c, 0, cNN(c), q * cNO(c) + s) + sum(SS(c, p, r) * (X4(c, 0, p, q, r, s) + 1.5 * X4(c, 1, p, q, r, s) - 2 * X4(c, 2, p, q, r, s) - 2 * X4(c, 2, q, p, s, r) + X4(c, 2, p, q, s, r) + X4(c, 2, q, p, r, s)) for p in range(cNO(c)) for r in range(cNO(c)))
def c0(c: Nat) -> Real:
    return XX(c, 0, cNN(c), cNN(c)) + sum(X4(c, 2, p, q, r, s) * (4 * SS(c, p, r) * SS(c, q, s) - 2 * SS(c, p, s) * SS(c, q, r)) for p in range(cNO(c)) for q in range(cNO(c)) for r in range(cNO(c)) for s in range(cNO(c)))
assert all(all(oP(c, k, 0) == 0 and oP(c, k, 1) == 0 and oO(c, k, 2) == 0 and all(0.1792 < oE(c, k, ax) for ax in range(3)) for k in range(cNG(c))) and c0(c) <= cC(c) and psd(cNO(c), lambda i, j: -u1(c, i, j) - cU(c, i, j)) and all(pr(c, i) == pr(c, j) or (MM(c, i, j) == 0 and XM(c, i, j) == 0) for i in range(cNN(c)) for j in range(cNN(c))) and psd(cNN(c), lambda i, j: MM(c, i, j) - Y2(c, i, j) - (1e-12 if i == j else 0)) for c in range(nC()))
# ---- matrices of the two heavy atoms
def cN(c: Nat) -> Nat:
    return cNV(c) + cNG(c)
def cZ(c: Nat, s: Nat) -> Real:
    return 0 if s == 0 else cD(c)
def pt(x: Real, z: Real, ax: Nat) -> Real:
    return x if ax == 0 else 0 if ax == 1 else z
def sameF(b: Nat, i: Nat, x: Real, z: Real, b2: Nat, j: Nat, dx: Real, dz: Real) -> Nat:
    return 1 if all(bE(b, ax // 2, bI(b, i, ax)) == bE(b2, ax // 2, bI(b2, j, ax)) and bO(b, ax // 2, bI(b, i, ax)) == bO(b2, ax // 2, bI(b2, j, ax)) and bC(b, ax // 2, bI(b, i, ax), pt(x, z, ax)) == bC(b2, ax // 2, bI(b2, j, ax), 0) + pt(dx, dz, ax) for ax in range(3)) else 0
def hasV(b: Nat, o: Nat, x: Real, z: Real, a: Nat, dx: Real, dz: Real) -> Nat:
    return 1 if all(bV(b, o + i) == 1 and sameF(b, o + i, x, z, a, i, dx, dz) == 1 for i in range(aNV(a))) else 0
def cfgOK(c: Nat) -> Nat:
    b = cB(c)
    n = cN(c)
    nv = cNV(c)
    ng = cNG(c)
    a0 = cA(c, 0)
    a1 = cA(c, 1)
    @table(1, bNU(b), bNU(b), 1, 2, 2)
    def kAX0(k: Nat, u: Nat, w: Nat, e: Nat, f: Nat, f2: Nat) -> Real:
        return JF(b, 0, u, w, 0, 0, 0, f, f2) if w <= u else 0
    @table(1, bNU(b), bNU(b), 1, 2, 2)
    def kAX(k: Nat, u: Nat, w: Nat, e: Nat, f: Nat, f2: Nat) -> Real:
        return kAX0(k, u, w, e, f, f2) if w <= u else kAX0(k, w, u, e, f2, f)
    @table(1, bNU(b), bNU(b), 1, 2, 2)
    def kAZ0(k: Nat, u: Nat, w: Nat, e: Nat, f: Nat, f2: Nat) -> Real:
        return JF(b, 1, u, w, 0, 0, 0, f, f2) if w <= u else 0
    @table(1, bNU(b), bNU(b), 1, 2, 2)
    def kAZ(k: Nat, u: Nat, w: Nat, e: Nat, f: Nat, f2: Nat) -> Real:
        return kAZ0(k, u, w, e, f, f2) if w <= u else kAZ0(k, w, u, e, f2, f)
    @table(1, bNU(b), bNU(b), aNW(a0))
    def kWX0(k: Nat, u: Nat, w: Nat, e: Nat) -> Real:
        return JP(b, 0, u, w, 0, aWe(a0, e), 0) if w <= u else 0
    @table(1, bNU(b), bNU(b), aNW(a0))
    def kWX(k: Nat, u: Nat, w: Nat, e: Nat) -> Real:
        return kWX0(k, u, w, e) if w <= u else kWX0(k, w, u, e)
    @table(1, bNU(b), bNU(b), aNW(a0))
    def kWZ0(k: Nat, u: Nat, w: Nat, e: Nat) -> Real:
        return JP(b, 1, u, w, 0, aWe(a0, e), 0) if w <= u else 0
    @table(1, bNU(b), bNU(b), aNW(a0))
    def kWZ(k: Nat, u: Nat, w: Nat, e: Nat) -> Real:
        return kWZ0(k, u, w, e) if w <= u else kWZ0(k, w, u, e)
    @table(1, bNU(b), bNU(b), aNW(a1))
    def kVX0(k: Nat, u: Nat, w: Nat, e: Nat) -> Real:
        return JP(b, 0, u, w, 0, aWe(a1, e), 0) if w <= u else 0
    @table(1, bNU(b), bNU(b), aNW(a1))
    def kVX(k: Nat, u: Nat, w: Nat, e: Nat) -> Real:
        return kVX0(k, u, w, e) if w <= u else kVX0(k, w, u, e)
    @table(1, bNU(b), bNU(b), aNW(a1))
    def kVZ0(k: Nat, u: Nat, w: Nat, e: Nat) -> Real:
        return JP(b, 1, u, w, 0, aWe(a1, e), cD(c)) if w <= u else 0
    @table(1, bNU(b), bNU(b), aNW(a1))
    def kVZ(k: Nat, u: Nat, w: Nat, e: Nat) -> Real:
        return kVZ0(k, u, w, e) if w <= u else kVZ0(k, w, u, e)
    @table(1, bNU(b), bNU(b), aNM(a0), 2, 2)
    def kMX0(k: Nat, u: Nat, w: Nat, e: Nat, f: Nat, f2: Nat) -> Real:
        return JF(b, 0, u, w, 0, aMe(a0, e), 0, f, f2) if w <= u else 0
    @table(1, bNU(b), bNU(b), aNM(a0), 2, 2)
    def kMX(k: Nat, u: Nat, w: Nat, e: Nat, f: Nat, f2: Nat) -> Real:
        return kMX0(k, u, w, e, f, f2) if w <= u else kMX0(k, w, u, e, f2, f)
    @table(1, bNU(b), bNU(b), aNM(a0), 2, 2)
    def kMZ0(k: Nat, u: Nat, w: Nat, e: Nat, f: Nat, f2: Nat) -> Real:
        return JF(b, 1, u, w, 0, aMe(a0, e), 0, f, f2) if w <= u else 0
    @table(1, bNU(b), bNU(b), aNM(a0), 2, 2)
    def kMZ(k: Nat, u: Nat, w: Nat, e: Nat, f: Nat, f2: Nat) -> Real:
        return kMZ0(k, u, w, e, f, f2) if w <= u else kMZ0(k, w, u, e, f2, f)
    @table(1, bNU(b), bNU(b), aNM(a1), 2, 2)
    def kNX0(k: Nat, u: Nat, w: Nat, e: Nat, f: Nat, f2: Nat) -> Real:
        return JF(b, 0, u, w, 0, aMe(a1, e), 0, f, f2) if w <= u else 0
    @table(1, bNU(b), bNU(b), aNM(a1), 2, 2)
    def kNX(k: Nat, u: Nat, w: Nat, e: Nat, f: Nat, f2: Nat) -> Real:
        return kNX0(k, u, w, e, f, f2) if w <= u else kNX0(k, w, u, e, f2, f)
    @table(1, bNU(b), bNU(b), aNM(a1), 2, 2)
    def kNZ0(k: Nat, u: Nat, w: Nat, e: Nat, f: Nat, f2: Nat) -> Real:
        return JF(b, 1, u, w, 0, aMe(a1, e), cD(c), f, f2) if w <= u else 0
    @table(1, bNU(b), bNU(b), aNM(a1), 2, 2)
    def kNZ(k: Nat, u: Nat, w: Nat, e: Nat, f: Nat, f2: Nat) -> Real:
        return kNZ0(k, u, w, e, f, f2) if w <= u else kNZ0(k, w, u, e, f2, f)
    @table(n, n)
    def A0(i: Nat, j: Nat) -> Real:
        return sum(1 * mix(bV(b, i), 0, kAX(0, bI(b, i, 0), bI(b, j, 0), e, 0, 0), kAX(0, bI(b, i, 0), bI(b, j, 0), e, 0, 1), kAX(0, bI(b, i, 0), bI(b, j, 0), e, 1, 0), kAX(0, bI(b, i, 0), bI(b, j, 0), e, 1, 1), kAX(0, bI(b, i, 1), bI(b, j, 1), e, 0, 0), kAX(0, bI(b, i, 1), bI(b, j, 1), e, 0, 1), kAX(0, bI(b, i, 1), bI(b, j, 1), e, 1, 0), kAX(0, bI(b, i, 1), bI(b, j, 1), e, 1, 1), kAZ(0, bI(b, i, 2), bI(b, j, 2), e, 0, 0), kAZ(0, bI(b, i, 2), bI(b, j, 2), e, 0, 1), kAZ(0, bI(b, i, 2), bI(b, j, 2), e, 1, 0), kAZ(0, bI(b, i, 2), bI(b, j, 2), e, 1, 1)) for e in range(1)) * bV(b, j)
    @table(n, n)
    def S0(i: Nat, j: Nat) -> Real:
        return sum(1 * mix(bV(b, i), bV(b, j), kAX(0, bI(b, i, 0), bI(b, j, 0), e, 0, 0), kAX(0, bI(b, i, 0), bI(b, j, 0), e, 0, 1), kAX(0, bI(b, i, 0), bI(b, j, 0), e, 1, 0), kAX(0, bI(b, i, 0), bI(b, j, 0), e, 1, 1), kAX(0, bI(b, i, 1), bI(b, j, 1), e, 0, 0), kAX(0, bI(b, i, 1), bI(b, j, 1), e, 0, 1), kAX(0, bI(b, i, 1), bI(b, j, 1), e, 1, 0), kAX(0, bI(b, i, 1), bI(b, j, 1), e, 1, 1), kAZ(0, bI(b, i, 2), bI(b, j, 2), e, 0, 0), kAZ(0, bI(b, i, 2), bI(b, j, 2), e, 0, 1), kAZ(0, bI(b, i, 2), bI(b, j, 2), e, 1, 0), kAZ(0, bI(b, i, 2), bI(b, j, 2), e, 1, 1)) for e in range(1))
    @table(n, n)
    def W0(i: Nat, j: Nat) -> Real:
        return sum(aWc(a0, e) * (kWX(0, bI(b, i, 0), bI(b, j, 0), e) * kWX(0, bI(b, i, 1), bI(b, j, 1), e) * kWZ(0, bI(b, i, 2), bI(b, j, 2), e)) for e in range(aNW(a0))) + sum(aWc(a1, e) * (kVX(0, bI(b, i, 0), bI(b, j, 0), e) * kVX(0, bI(b, i, 1), bI(b, j, 1), e) * kVZ(0, bI(b, i, 2), bI(b, j, 2), e)) for e in range(aNW(a1)))
    @table(n, n)
    def G0(i: Nat, j: Nat) -> Real:
        return sum(aMc(a0, e) * mix(bV(b, i), bV(b, j), kMX(0, bI(b, i, 0), bI(b, j, 0), e, 0, 0), kMX(0, bI(b, i, 0), bI(b, j, 0), e, 0, 1), kMX(0, bI(b, i, 0), bI(b, j, 0), e, 1, 0), kMX(0, bI(b, i, 0), bI(b, j, 0), e, 1, 1), kMX(0, bI(b, i, 1), bI(b, j, 1), e, 0, 0), kMX(0, bI(b, i, 1), bI(b, j, 1), e, 0, 1), kMX(0, bI(b, i, 1), bI(b, j, 1), e, 1, 0), kMX(0, bI(b, i, 1), bI(b, j, 1), e, 1, 1), kMZ(0, bI(b, i, 2), bI(b, j, 2), e, 0, 0), kMZ(0, bI(b, i, 2), bI(b, j, 2), e, 0, 1), kMZ(0, bI(b, i, 2), bI(b, j, 2), e, 1, 0), kMZ(0, bI(b, i, 2), bI(b, j, 2), e, 1, 1)) for e in range(aNM(a0)))
    @table(n, n)
    def G1(i: Nat, j: Nat) -> Real:
        return sum(aMc(a1, e) * mix(bV(b, i), bV(b, j), kNX(0, bI(b, i, 0), bI(b, j, 0), e, 0, 0), kNX(0, bI(b, i, 0), bI(b, j, 0), e, 0, 1), kNX(0, bI(b, i, 0), bI(b, j, 0), e, 1, 0), kNX(0, bI(b, i, 0), bI(b, j, 0), e, 1, 1), kNX(0, bI(b, i, 1), bI(b, j, 1), e, 0, 0), kNX(0, bI(b, i, 1), bI(b, j, 1), e, 0, 1), kNX(0, bI(b, i, 1), bI(b, j, 1), e, 1, 0), kNX(0, bI(b, i, 1), bI(b, j, 1), e, 1, 1), kNZ(0, bI(b, i, 2), bI(b, j, 2), e, 0, 0), kNZ(0, bI(b, i, 2), bI(b, j, 2), e, 0, 1), kNZ(0, bI(b, i, 2), bI(b, j, 2), e, 1, 0), kNZ(0, bI(b, i, 2), bI(b, j, 2), e, 1, 1)) for e in range(aNM(a1)))
    @table(2, n, n)
    def FF(s: Nat, r: Nat, i: Nat) -> Real:
        return (real(cF(c, s, r, i)) - 2 ** 40) / 2 ** 26 * cFs(c, i) if 0 < cF(c, s, r, i) else 0
    @table(n, n)
    def FG0(r: Nat, i: Nat) -> Real:
        return sum(G0(i, j) * FF(0, r, j) for j in range(n))
    @table(n, n)
    def FG1(r: Nat, i: Nat) -> Real:
        return sum(G1(i, j) * FF(1, r, j) for j in range(n))
    @table(n, n)
    def Gi(i: Nat, j: Nat) -> Real:
        return sum(FF(0, r, i) * FF(0, r, j) for r in range(n)) + sum(FF(1, r, i) * FF(1, r, j) for r in range(n))
    @table(ng, ng)
    def Ug(k: Nat, l: Nat) -> Real:
        return sum(Tg(c, k, p) * sum(cU(c, p, q) * Tg(c, l, q) for q in range(cNO(c))) for p in range(cNO(c)))
    def L0(t: Real, i: Nat, j: Nat) -> Real:
        return A0(i, j) + t * (1 - real(bV(b, i))) if i == j else A0(i, j)
    @table(cNT(c), n, n)
    def Lt(s: Nat, j: Nat, i: Nat) -> Real:
        return L0(-cTt(c, s), i, j)
    @table(cNT(c), n, n)
    def GL0(s: Nat, j: Nat, k: Nat) -> Real:
        return sum(Gi(k, l) * Lt(s, j, l) for l in range(n))
    @table(n, ng)
    def UL0(j: Nat, k: Nat) -> Real:
        return sum(Ug(k, l) * L0(1, nv + l, j) for l in range(ng))
    @table(cNT(c), n, n)
    def K0(s: Nat, i: Nat, j: Nat) -> Real:
        return sum(Lt(s, i, k) * GL0(s, j, k) for k in range(n)) / cTt(c, s) + sum(L0(1, nv + k, i) * UL0(j, k) for k in range(ng)) - (1 + 1 / cTt(c, s)) * (bV(b, i) * W0(i, j) * bV(b, j)) if i <= j else 0
    def ldlF(z: Nat) -> Nat:
        @table(n, n)
        def KF(r: Nat, s: Nat) -> Real:
            return (1 if r == s else 0) - sum(FF(z, r, i) * (FG0(s, i) if z == 0 else FG1(s, i)) for i in range(n)) if r <= s else 0
        @table(min(16, n), n)
        def p0x0(i: Nat, j: Nat) -> Real:
            return KF(i, j) if i <= 0 else KF(i, j) - KF(0, i) / KF(0, 0) * KF(0, j)
        @table(min(16, n), n)
        def p0x1(i: Nat, j: Nat) -> Real:
            return p0x0(i, j) if i <= 1 else p0x0(i, j) - p0x0(1, i) / p0x0(1, 1) * p0x0(1, j)
        @table(min(16, n), n)
        def p0x2(i: Nat, j: Nat) -> Real:
            return p0x1(i, j) if i <= 2 else p0x1(i, j) - p0x1(2, i) / p0x1(2, 2) * p0x1(2, j)
        @table(min(16, n), n)
        def p0x3(i: Nat, j: Nat) -> Real:
            return p0x2(i, j) if i <= 3 else p0x2(i, j) - p0x2(3, i) / p0x2(3, 3) * p0x2(3, j)
        @table(min(16, n), n)
        def p0x4(i: Nat, j: Nat) -> Real:
            return p0x3(i, j) if i <= 4 else p0x3(i, j) - p0x3(4, i) / p0x3(4, 4) * p0x3(4, j)
        … (29 more lines like those above)
            return p0x13(i, j) if i <= 14 else p0x13(i, j) - p0x13(14, i) / p0x13(14, 14) * p0x13(14, j)
        m0x = n - 16
        @table(m0x, 16)
        def l0x(i: Nat, k: Nat) -> Real:
            return p0x14(k, i + 16) / p0x14(k, k)
        @table(m0x, m0x)
        def e0x(i: Nat, j: Nat) -> Real:
            return KF(i + 16, j + 16) - sum(l0x(i, k) * p0x14(k, j + 16) for k in range(16)) if i <= j else 0
        @table(min(16, m0x), m0x)
        def p1x0(i: Nat, j: Nat) -> Real:
            return e0x(i, j) if i <= 0 else e0x(i, j) - e0x(0, i) / e0x(0, 0) * e0x(0, j)
        @table(min(16, m0x), m0x)
        def p1x1(i: Nat, j: Nat) -> Real:
            return p1x0(i, j) if i <= 1 else p1x0(i, j) - p1x0(1, i) / p1x0(1, 1) * p1x0(1, j)
        @table(min(16, m0x), m0x)
        def p1x2(i: Nat, j: Nat) -> Real:
            return p1x1(i, j) if i <= 2 else p1x1(i, j) - p1x1(2, i) / p1x1(2, 2) * p1x1(2, j)
        @table(min(16, m0x), m0x)
        … (34 more lines like those above)
            return p1x13(i, j) if i <= 14 else p1x13(i, j) - p1x13(14, i) / p1x13(14, 14) * p1x13(14, j)
        m1x = m0x - 16
        @table(m1x, 16)
        def l1x(i: Nat, k: Nat) -> Real:
            return p1x14(k, i + 16) / p1x14(k, k)
        @table(m1x, m1x)
        def e1x(i: Nat, j: Nat) -> Real:
            return e0x(i + 16, j + 16) - sum(l1x(i, k) * p1x14(k, j + 16) for k in range(16)) if i <= j else 0
        @table(min(16, m1x), m1x)
        def p2x0(i: Nat, j: Nat) -> Real:
            return e1x(i, j) if i <= 0 else e1x(i, j) - e1x(0, i) / e1x(0, 0) * e1x(0, j)
        @table(min(16, m1x), m1x)
        def p2x1(i: Nat, j: Nat) -> Real:
            return p2x0(i, j) if i <= 1 else p2x0(i, j) - p2x0(1, i) / p2x0(1, 1) * p2x0(1, j)
        … (38 more lines like those above)
            return p2x13(i, j) if i <= 14 else p2x13(i, j) - p2x13(14, i) / p2x13(14, 14) * p2x13(14, j)
        m2x = m1x - 16
        @table(m2x, 16)
        def l2x(i: Nat, k: Nat) -> Real:
            return p2x14(k, i + 16) / p2x14(k, k)
        @table(m2x, m2x)
        def e2x(i: Nat, j: Nat) -> Real:
            return e1x(i + 16, j + 16) - sum(l2x(i, k) * p2x14(k, j + 16) for k in range(16)) if i <= j else 0
        @table(min(16, m2x), m2x)
        def p3x0(i: Nat, j: Nat) -> Real:
            return e2x(i, j) if i <= 0 else e2x(i, j) - e2x(0, i) / e2x(0, 0) * e2x(0, j)
        @table(min(16, m2x), m2x)
        def p3x1(i: Nat, j: Nat) -> Real:
            return p3x0(i, j) if i <= 1 else p3x0(i, j) - p3x0(1, i) / p3x0(1, 1) * p3x0(1, j)
        … (38 more lines like those above)
            return p3x13(i, j) if i <= 14 else p3x13(i, j) - p3x13(14, i) / p3x13(14, 14) * p3x13(14, j)
        m3x = m2x - 16
        @table(m3x, 16)
        def l3x(i: Nat, k: Nat) -> Real:
            return p3x14(k, i + 16) / p3x14(k, k)
        @table(m3x, m3x)
        def e3x(i: Nat, j: Nat) -> Real:
            return e2x(i + 16, j + 16) - sum(l3x(i, k) * p3x14(k, j + 16) for k in range(16)) if i <= j else 0
        @table(min(16, m3x), m3x)
        def p4x0(i: Nat, j: Nat) -> Real:
            return e3x(i, j) if i <= 0 else e3x(i, j) - e3x(0, i) / e3x(0, 0) * e3x(0, j)
        … (568 more lines like those above)
            return e13x(i + 16, j + 16) - sum(l14x(i, k) * p14x14(k, j + 16) for k in range(16)) if i <= j else 0
        return 1 if all(0 < p0x14(k, k) for k in range(min(16, n))) and all(0 < p1x14(k, k) for k in range(min(16, m0x))) and all(0 < p2x14(k, k) for k in range(min(16, m1x))) and all(0 < p3x14(k, k) for k in range(min(16, m2x))) and all(0 < p4x14(k, k) for k in range(min(16, m3x))) and all(0 < p5x14(k, k) for k in range(min(16, m4x))) and all(0 < p6x14(k, k) for k in range(min(16, m5x))) and all(0 < p7x14(k, k) for k in range(min(16, m6x))) and all(0 < p8x14(k, k) for k in range(min(16, m7x))) and all(0 < p9x14(k, k) for k in range(min(16, m8x))) and all(0 < p10x14(k, k) for k in range(min(16, m9x))) and all(0 < p11x14(k, k) for k in range(min(16, m10x))) and all(0 < p12x14(k, k) for k in range(min(16, m11x))) and all(0 < p13x14(k, k) for k in range(min(16, m12x))) and all(0 < p14x14(k, k) for k in range(min(16, m13x))) and m14x == 0 else 0
    def grpOK(g: Nat) -> Nat:
        a = gA(g)
        gb = gB(g)
        nh = aNV(a)
        nn = n + nh
        m = ng + nh
        tt = cTt(c, gT(g))
        mt = -tt
        th = gTH(g)
        mh = -th
        @table(gNX(g), bNU(gb), gU0(g), 1, 2, 2)
        def hAX(k: Nat, u: Nat, w: Nat, e: Nat, f: Nat, f2: Nat) -> Real:
            return JF(gb, 0, u, w, gX(g, k), 0, 0, f, f2)
        @table(gNZ(g), bNU(gb), gU0(g), 1, 2, 2)
        def hAZ(k: Nat, u: Nat, w: Nat, e: Nat, f: Nat, f2: Nat) -> Real:
            return JF(gb, 1, u, w, gZ(g, k), 0, 0, f, f2)
        @table(gNX(g), bNU(gb), gU0(g), aNW(a0))
        def hWX(k: Nat, u: Nat, w: Nat, e: Nat) -> Real:
            return JP(gb, 0, u, w, gX(g, k), aWe(a0, e), 0)
        @table(gNZ(g), bNU(gb), gU0(g), aNW(a0))
        def hWZ(k: Nat, u: Nat, w: Nat, e: Nat) -> Real:
            return JP(gb, 1, u, w, gZ(g, k), aWe(a0, e), 0)
        @table(gNX(g), bNU(gb), gU0(g), aNW(a1))
        def hVX(k: Nat, u: Nat, w: Nat, e: Nat) -> Real:
            return JP(gb, 0, u, w, gX(g, k), aWe(a1, e), 0)
        @table(gNZ(g), bNU(gb), gU0(g), aNW(a1))
        def hVZ(k: Nat, u: Nat, w: Nat, e: Nat) -> Real:
            return JP(gb, 1, u, w, gZ(g, k), aWe(a1, e), cD(c))
        @table(gNX(g), bNU(gb), bNU(gb), aNW(a))
        def hHX0(k: Nat, u: Nat, w: Nat, e: Nat) -> Real:
            return JP(gb, 0, u, w, gX(g, k), aWe(a, e), gX(g, k)) if w <= u else 0
        @table(gNX(g), bNU(gb), bNU(gb), aNW(a))
        def hHX(k: Nat, u: Nat, w: Nat, e: Nat) -> Real:
            return hHX0(k, u, w, e) if w <= u else hHX0(k, w, u, e)
        @table(gNZ(g), bNU(gb), bNU(gb), aNW(a))
        def hHZ0(k: Nat, u: Nat, w: Nat, e: Nat) -> Real:
            return JP(gb, 1, u, w, gZ(g, k), aWe(a, e), gZ(g, k)) if w <= u else 0
        @table(gNZ(g), bNU(gb), bNU(gb), aNW(a))
        def hHZ(k: Nat, u: Nat, w: Nat, e: Nat) -> Real:
            return hHZ0(k, u, w, e) if w <= u else hHZ0(k, w, u, e)
        @table(gNX(g), gU1(g), gU1(g), aNM(a), 2, 2)
        def hMX0(k: Nat, u: Nat, w: Nat, e: Nat, f: Nat, f2: Nat) -> Real:
            return JF(gb, 0, u, w, gX(g, k), aMe(a, e), gX(g, k), f, f2) if w <= u else 0
        @table(gNX(g), gU1(g), gU1(g), aNM(a), 2, 2)
        def hMX(k: Nat, u: Nat, w: Nat, e: Nat, f: Nat, f2: Nat) -> Real:
            return hMX0(k, u, w, e, f, f2) if w <= u else hMX0(k, w, u, e, f2, f)
        @table(gNZ(g), gU1(g), gU1(g), aNM(a), 2, 2)
        def hMZ0(k: Nat, u: Nat, w: Nat, e: Nat, f: Nat, f2: Nat) -> Real:
            return JF(gb, 1, u, w, gZ(g, k), aMe(a, e), gZ(g, k), f, f2) if w <= u else 0
        @table(gNZ(g), gU1(g), gU1(g), aNM(a), 2, 2)
        def hMZ(k: Nat, u: Nat, w: Nat, e: Nat, f: Nat, f2: Nat) -> Real:
            return hMZ0(k, u, w, e, f, f2) if w <= u else hMZ0(k, w, u, e, f2, f)
        def vtxOK(v: Nat) -> Nat:
            kx = vX(v)
            kz = vZ(v)
            @table(nn, nn)
            def Av(i: Nat, j: Nat) -> Real:
                return (A0(i, j) if i < n else sum(1 * mix(0, bV(gb, i), hAX(kx, bI(gb, j, 0), bI(gb, i, 0), e, 0, 0), hAX(kx, bI(gb, j, 0), bI(gb, i, 0), e, 0, 1), hAX(kx, bI(gb, j, 0), bI(gb, i, 0), e, 1, 0), hAX(kx, bI(gb, j, 0), bI(gb, i, 0), e, 1, 1), hAX(0, bI(gb, j, 1), bI(gb, i, 1), e, 0, 0), hAX(0, bI(gb, j, 1), bI(gb, i, 1), e, 0, 1), hAX(0, bI(gb, j, 1), bI(gb, i, 1), e, 1, 0), hAX(0, bI(gb, j, 1), bI(gb, i, 1), e, 1, 1), hAZ(kz, bI(gb, j, 2), bI(gb, i, 2), e, 0, 0), hAZ(kz, bI(gb, j, 2), bI(gb, i, 2), e, 0, 1), hAZ(kz, bI(gb, j, 2), bI(gb, i, 2), e, 1, 0), hAZ(kz, bI(gb, j, 2), bI(gb, i, 2), e, 1, 1)) for e in range(1)) * bV(gb, j)) if j < n else sum(1 * mix(bV(gb, i), 0, hAX(kx, bI(gb, i, 0), bI(gb, j, 0), e, 0, 0), hAX(kx, bI(gb, i, 0), bI(gb, j, 0), e, 0, 1), hAX(kx, bI(gb, i, 0), bI(gb, j, 0), e, 1, 0), hAX(kx, bI(gb, i, 0), bI(gb, j, 0), e, 1, 1), hAX(0, bI(gb, i, 1), bI(gb, j, 1), e, 0, 0), hAX(0, bI(gb, i, 1), bI(gb, j, 1), e, 0, 1), hAX(0, bI(gb, i, 1), bI(gb, j, 1), e, 1, 0), hAX(0, bI(gb, i, 1), bI(gb, j, 1), e, 1, 1), hAZ(kz, bI(gb, i, 2), bI(gb, j, 2), e, 0, 0), hAZ(kz, bI(gb, i, 2), bI(gb, j, 2), e, 0, 1), hAZ(kz, bI(gb, i, 2), bI(gb, j, 2), e, 1, 0), hAZ(kz, bI(gb, i, 2), bI(gb, j, 2), e, 1, 1)) for e in range(1)) * bV(gb, j)
            def Sv(i: Nat, j: Nat) -> Real:
                return (S0(i, j) if i < n else sum(1 * mix(bV(gb, j), bV(gb, i), hAX(kx, bI(gb, j, 0), bI(gb, i, 0), e, 0, 0), hAX(kx, bI(gb, j, 0), bI(gb, i, 0), e, 0, 1), hAX(kx, bI(gb, j, 0), bI(gb, i, 0), e, 1, 0), hAX(kx, bI(gb, j, 0), bI(gb, i, 0), e, 1, 1), hAX(0, bI(gb, j, 1), bI(gb, i, 1), e, 0, 0), hAX(0, bI(gb, j, 1), bI(gb, i, 1), e, 0, 1), hAX(0, bI(gb, j, 1), bI(gb, i, 1), e, 1, 0), hAX(0, bI(gb, j, 1), bI(gb, i, 1), e, 1, 1), hAZ(kz, bI(gb, j, 2), bI(gb, i, 2), e, 0, 0), hAZ(kz, bI(gb, j, 2), bI(gb, i, 2), e, 0, 1), hAZ(kz, bI(gb, j, 2), bI(gb, i, 2), e, 1, 0), hAZ(kz, bI(gb, j, 2), bI(gb, i, 2), e, 1, 1)) for e in range(1))) if j < n else sum(1 * mix(bV(gb, i), bV(gb, j), hAX(kx, bI(gb, i, 0), bI(gb, j, 0), e, 0, 0), hAX(kx, bI(gb, i, 0), bI(gb, j, 0), e, 0, 1), hAX(kx, bI(gb, i, 0), bI(gb, j, 0), e, 1, 0), hAX(kx, bI(gb, i, 0), bI(gb, j, 0), e, 1, 1), hAX(0, bI(gb, i, 1), bI(gb, j, 1), e, 0, 0), hAX(0, bI(gb, i, 1), bI(gb, j, 1), e, 0, 1), hAX(0, bI(gb, i, 1), bI(gb, j, 1), e, 1, 0), hAX(0, bI(gb, i, 1), bI(gb, j, 1), e, 1, 1), hAZ(kz, bI(gb, i, 2), bI(gb, j, 2), e, 0, 0), hAZ(kz, bI(gb, i, 2), bI(gb, j, 2), e, 0, 1), hAZ(kz, bI(gb, i, 2), bI(gb, j, 2), e, 1, 0), hAZ(kz, bI(gb, i, 2), bI(gb, j, 2), e, 1, 1)) for e in range(1))
            def Wv(i: Nat, j: Nat) -> Real:
                return sum(aWc(a0, e) * (hWX(kx, bI(gb, i, 0), bI(gb, j, 0), e) * hWX(0, bI(gb, i, 1), bI(gb, j, 1), e) * hWZ(kz, bI(gb, i, 2), bI(gb, j, 2), e)) for e in range(aNW(a0))) + sum(aWc(a1, e) * (hVX(kx, bI(gb, i, 0), bI(gb, j, 0), e) * hVX(0, bI(gb, i, 1), bI(gb, j, 1), e) * hVZ(kz, bI(gb, i, 2), bI(gb, j, 2), e)) for e in range(aNW(a1)))
            def Hv(i: Nat, j: Nat) -> Real:
                return sum(aWc(a, e) * (hHX(kx, bI(gb, i, 0), bI(gb, j, 0), e) * hHX(0, bI(gb, i, 1), bI(gb, j, 1), e) * hHZ(kz, bI(gb, i, 2), bI(gb, j, 2), e)) for e in range(aNW(a)))
            @table(m, m)
            def Gv(i: Nat, j: Nat) -> Real:
                return sum(aMc(a, e) * mix(bV(gb, nv + i), bV(gb, nv + j), hMX(kx, bI(gb, nv + i, 0), bI(gb, nv + j, 0), e, 0, 0), hMX(kx, bI(gb, nv + i, 0), bI(gb, nv + j, 0), e, 0, 1), hMX(kx, bI(gb, nv + i, 0), bI(gb, nv + j, 0), e, 1, 0), hMX(kx, bI(gb, nv + i, 0), bI(gb, nv + j, 0), e, 1, 1), hMX(0, bI(gb, nv + i, 1), bI(gb, nv + j, 1), e, 0, 0), hMX(0, bI(gb, nv + i, 1), bI(gb, nv + j, 1), e, 0, 1), hMX(0, bI(gb, nv + i, 1), bI(gb, nv + j, 1), e, 1, 0), hMX(0, bI(gb, nv + i, 1), bI(gb, nv + j, 1), e, 1, 1), hMZ(kz, bI(gb, nv + i, 2), bI(gb, nv + j, 2), e, 0, 0), hMZ(kz, bI(gb, nv + i, 2), bI(gb, nv + j, 2), e, 0, 1), hMZ(kz, bI(gb, nv + i, 2), bI(gb, nv + j, 2), e, 1, 0), hMZ(kz, bI(gb, nv + i, 2), bI(gb, nv + j, 2), e, 1, 1)) for e in range(aNM(a)))
            @table(m, m)
            def E0(i: Nat, j: Nat) -> Real:
                return Gv(i, j) * 1.0000001 if i == j else Gv(i, j)
            @table(m, m)
            def E1(i: Nat, j: Nat) -> Real:
                return E0(i, j) if i <= 0 else -E0(i, 0) / E0(0, 0) if j == 0 else E0(i, j) - E0(i, 0) * E0(0, j) / E0(0, 0)
            @table(m, m)
            def E2(i: Nat, j: Nat) -> Real:
                return E1(i, j) if i <= 1 else -E1(i, 1) / E1(1, 1) if j == 1 else E1(i, j) - E1(i, 1) * E1(1, j) / E1(1, 1)
            @table(m, m)
            def E3(i: Nat, j: Nat) -> Real:
                return E2(i, j) if i <= 2 else -E2(i, 2) / E2(2, 2) if j == 2 else E2(i, j) - E2(i, 2) * E2(2, j) / E2(2, 2)
            @table(m, m)
            def E4(i: Nat, j: Nat) -> Real:
                return E3(i, j) if i <= 3 else -E3(i, 3) / E3(3, 3) if j == 3 else E3(i, j) - E3(i, 3) * E3(3, j) / E3(3, 3)
            … (150 more lines like those above)
            @table(m, m)
            def FH(i: Nat, j: Nat) -> Real:
                return (E54(i, j) if j < i else 1) / sqrt(E54(i, i)) if j <= i else 0
            @table(m, m)
            def FGv(r: Nat, i: Nat) -> Real:
                return sum(Gv(i, j) * FH(r, j) for j in range(m))
            def Lv(t: Real, i: Nat, j: Nat) -> Real:
                return Av(i, j) + t * (1 - real(bV(gb, i))) if i == j else Av(i, j)
            @table(nh, n)
            def GLv(j: Nat, k: Nat) -> Real:
                return sum(Gi(k, l) * Lv(mt, l, n + j) for l in range(n))
            @table(nh, ng)
            def ULv(j: Nat, k: Nat) -> Real:
                return sum(Ug(k, l) * Lv(1, nv + l, n + j) for l in range(ng))
            @table(nn, m)
            def FL(j: Nat, r: Nat) -> Real:
                return sum(FH(r, l) * Lv(mh, nv + l, j) for l in range(m))
            @table(vNY(v) * (cNY(c) + nh))
            def yq(i: Nat) -> Real:
                return zig(yLo(vOff(v) + i) + 256 * yHi(vOff(v) + i)) * vSc(v)
            @table(vNY(v), nn)
            def Yv(r: Nat, i: Nat) -> Real:
                return sum(yq(r * (cNY(c) + nh) + k) * cY(c, k, i) for k in range(cNY(c))) if i < n else sum(yq(r * (cNY(c) + nh) + cNY(c) + k) * aCH(a, k, i - n) for k in range(nh))
            @table(nn, vNY(v))
            def YL(j: Nat, r: Nat) -> Real:
                return sum(Yv(r, l) * Lv(1, l, j) for l in range(nn))
            def Kf(i: Nat, j: Nat) -> Real:
                return aSig(a) * (bV(gb, i) * Av(i, j)) - (1 + 1 / th) * (bV(gb, i) * Hv(i, j) * bV(gb, j)) + (K0(gT(g), i, j) if j < n else sum(Lv(mt, k, i) * GLv(j - n, k) for k in range(n)) / tt + sum(Lv(1, nv + k, i) * ULv(j - n, k) for k in range(ng)) - (1 + 1 / tt) * (bV(gb, i) * Wv(i, j) * bV(gb, j))) + sum(FL(i, r) * FL(j, r) for r in range(m)) / th + sum(YL(i, r) * YL(j, r) for r in range(vNY(v)))
            @table(m, m)
            def KH(r: Nat, s: Nat) -> Real:
                return (1 if r == s else 0) - sum(FH(r, i) * FGv(s, i) for i in range(m)) if r <= s else 0
            @table(nn, nn)
            def KK(i: Nat, j: Nat) -> Real:
                return Kf(i, j) if i <= j else 0
            def ldlH(z: Nat) -> Nat:
                @table(min(16, m), m)
                def p0x0(i: Nat, j: Nat) -> Real:
                    return KH(i, j) if i <= 0 else KH(i, j) - KH(0, i) / KH(0, 0) * KH(0, j)
                @table(min(16, m), m)
                def p0x1(i: Nat, j: Nat) -> Real:
                    return p0x0(i, j) if i <= 1 else p0x0(i, j) - p0x0(1, i) / p0x0(1, 1) * p0x0(1, j)
                @table(min(16, m), m)
                def p0x2(i: Nat, j: Nat) -> Real:
                    return p0x1(i, j) if i <= 2 else p0x1(i, j) - p0x1(2, i) / p0x1(2, 2) * p0x1(2, j)
                @table(min(16, m), m)
                … (34 more lines like those above)
                    return p0x13(i, j) if i <= 14 else p0x13(i, j) - p0x13(14, i) / p0x13(14, 14) * p0x13(14, j)
                m0x = m - 16
                @table(m0x, 16)
                def l0x(i: Nat, k: Nat) -> Real:
                    return p0x14(k, i + 16) / p0x14(k, k)
                @table(m0x, m0x)
                def e0x(i: Nat, j: Nat) -> Real:
                    return KH(i + 16, j + 16) - sum(l0x(i, k) * p0x14(k, j + 16) for k in range(16)) if i <= j else 0
                @table(min(16, m0x), m0x)
                def p1x0(i: Nat, j: Nat) -> Real:
                    return e0x(i, j) if i <= 0 else e0x(i, j) - e0x(0, i) / e0x(0, 0) * e0x(0, j)
                … (152 more lines like those above)
                    return e2x(i + 16, j + 16) - sum(l3x(i, k) * p3x14(k, j + 16) for k in range(16)) if i <= j else 0
                return 1 if all(0 < p0x14(k, k) for k in range(min(16, m))) and all(0 < p1x14(k, k) for k in range(min(16, m0x))) and all(0 < p2x14(k, k) for k in range(min(16, m1x))) and all(0 < p3x14(k, k) for k in range(min(16, m2x))) and m3x == 0 else 0
            def ldlK(z: Nat) -> Nat:
                @table(min(16, nn), nn)
                def p0x0(i: Nat, j: Nat) -> Real:
                    return KK(i, j) if i <= 0 else KK(i, j) - KK(0, i) / KK(0, 0) * KK(0, j)
                @table(min(16, nn), nn)
                def p0x1(i: Nat, j: Nat) -> Real:
                    return p0x0(i, j) if i <= 1 else p0x0(i, j) - p0x0(1, i) / p0x0(1, 1) * p0x0(1, j)
                @table(min(16, nn), nn)
                def p0x2(i: Nat, j: Nat) -> Real:
                    return p0x1(i, j) if i <= 2 else p0x1(i, j) - p0x1(2, i) / p0x1(2, 2) * p0x1(2, j)
                @table(min(16, nn), nn)
                … (34 more lines like those above)
                    return p0x13(i, j) if i <= 14 else p0x13(i, j) - p0x13(14, i) / p0x13(14, 14) * p0x13(14, j)
                m0x = nn - 16
                @table(m0x, 16)
                def l0x(i: Nat, k: Nat) -> Real:
                    return p0x14(k, i + 16) / p0x14(k, k)
                @table(m0x, m0x)
                def e0x(i: Nat, j: Nat) -> Real:
                    return KK(i + 16, j + 16) - sum(l0x(i, k) * p0x14(k, j + 16) for k in range(16)) if i <= j else 0
                @table(min(16, m0x), m0x)
                def p1x0(i: Nat, j: Nat) -> Real:
                    return e0x(i, j) if i <= 0 else e0x(i, j) - e0x(0, i) / e0x(0, 0) * e0x(0, j)
                … (724 more lines like those above)
                    return e13x(i + 16, j + 16) - sum(l14x(i, k) * p14x14(k, j + 16) for k in range(16)) if i <= j else 0
                return 1 if all(0 < p0x14(k, k) for k in range(min(16, nn))) and all(0 < p1x14(k, k) for k in range(min(16, m0x))) and all(0 < p2x14(k, k) for k in range(min(16, m1x))) and all(0 < p3x14(k, k) for k in range(min(16, m2x))) and all(0 < p4x14(k, k) for k in range(min(16, m3x))) and all(0 < p5x14(k, k) for k in range(min(16, m4x))) and all(0 < p6x14(k, k) for k in range(min(16, m5x))) and all(0 < p7x14(k, k) for k in range(min(16, m6x))) and all(0 < p8x14(k, k) for k in range(min(16, m7x))) and all(0 < p9x14(k, k) for k in range(min(16, m8x))) and all(0 < p10x14(k, k) for k in range(min(16, m9x))) and all(0 < p11x14(k, k) for k in range(min(16, m10x))) and all(0 < p12x14(k, k) for k in range(min(16, m11x))) and all(0 < p13x14(k, k) for k in range(min(16, m12x))) and all(0 < p14x14(k, k) for k in range(min(16, m13x))) and m14x == 0 else 0
            return 1 if all(bV(gb, i) == bV(b, i) and sameF(gb, i, gX(g, kx), gZ(g, kz), b, i, 0, 0) == 1 for i in range(n)) and hasV(gb, n, gX(g, kx), gZ(g, kz), a, gX(g, kx), gZ(g, kz)) == 1 and 2 * sum(sum(Yv(r, i) * sum(Sv(i, j) * Yv(r, j) for j in range(nn)) for i in range(nn)) for r in range(vNY(v))) <= vC(v) and ldlH(0) == 1 and ldlK(0) == 1 else 0
        return 1 if gX(g, 0) == 0 and 0 < tt and 0 < th and (1 + tt) * (aEps(a0) + aEps(a1)) + (1 + th) * aEps(a) <= aSig(a) and all(vtxOK(gV0(g) + v) == 1 for v in range(gNV(g))) else 0
    return 1 if hasV(b, 0, 0, 0, a0, 0, 0) == 1 and hasV(b, aNV(a0), 0, 0, a1, 0, cD(c)) == 1 and aNV(a0) + aNV(a1) <= n and all(bV(b, nv + k) == 0 for k in range(ng)) and ldlF(0) == 1 and ldlF(1) == 1 and all(gC(g) != c or grpOK(g) == 1 for g in range(nG())) else 0
# ---- cells for the position of the proton
def k0(c: Nat, a: Nat) -> Real:
    return aSig(a) / 8 - aCr(cA(c, 0)) - aCr(cA(c, 1)) - aCr(a)
def barOK(c: Nat, a: Nat, d0: Real, d1: Real) -> Nat:
    return 1 if aR0(a) <= 0 or all(aW(cA(c, 0), max(d0 - aR0(a) * real(j + 1) / 128, 0) ** 2) + aW(cA(c, 1), max(d1 - aR0(a) * real(j + 1) / 128, 0) ** 2) <= wbar(a, aR0(a) * j / 128) + aSig(a) / 8 - aCr(a) for j in range(128)) else 0
def vTot(g: Nat, v: Nat) -> Real:
    return vC(gV0(g) + v) + cC(gC(g)) + 10 * max(k0(gC(g), gA(g)) - cK(gC(g)), 0)
def near(i: Nat, z: Real) -> Real:
    return sqrt(max(nR(i, 0), 0) ** 2 + max(max(nR(i, 2) - z, z - nR(i, 3)), 0) ** 2)
def cornerOK(i: Nat, g: Nat, v: Nat, x: Real, z: Real) -> Nat:
    return 1 if v < gNV(g) and gX(g, vX(gV0(g) + v)) == x and gZ(g, vZ(gV0(g) + v)) == z and vTot(g, v) + cE(gC(g)) <= aZ(cA(gC(g), 0)) * srTan(aSg(cA(gC(g), 0)) - 1.25, nR(i, 4), x ** 2 + z ** 2) + aZ(cA(gC(g), 1)) * srTan(aSg(cA(gC(g), 1)) - 1.25, nR(i, 5), x ** 2 + (z - cD(gC(g))) ** 2) else 0
def leafOK(i: Nat, g: Nat) -> Nat:
    return 1 if g < nG() and gC(g) == nCf(i) and 0 < nR(i, 4) and 0 < nR(i, 5) and (nR(i, 1) - nR(i, 0)) ** 2 + (nR(i, 3) - nR(i, 2)) ** 2 <= 2 * aH(gA(g)) ** 2 and barOK(gC(g), gA(g), near(i, 0), near(i, cD(gC(g)))) == 1 and cornerOK(i, g, nI(i, 0), nR(i, 0), nR(i, 2)) == 1 and cornerOK(i, g, nI(i, 1), nR(i, 0), nR(i, 3)) == 1 and cornerOK(i, g, nI(i, 2), nR(i, 1), nR(i, 2)) == 1 and cornerOK(i, g, nI(i, 3), nR(i, 1), nR(i, 3)) == 1 else 0
def covers(j: Nat, i: Nat, x0: Real, x1: Real, z0: Real, z1: Real) -> Nat:
    return 1 if j < i and nCf(j) == nCf(i) and nR(j, 0) <= x0 and x1 <= nR(j, 1) and nR(j, 2) <= z0 and z1 <= nR(j, 3) else 0
def nodeOK(i: Nat) -> Nat:
    return 1 if (nK(i) == 0 and covers(nI(i, 0), i, nR(i, 0), nR(i, 4), nR(i, 2), nR(i, 3)) == 1 and covers(nI(i, 1), i, nR(i, 4), nR(i, 1), nR(i, 2), nR(i, 3)) == 1) or (nK(i) == 1 and covers(nI(i, 0), i, nR(i, 0), nR(i, 1), nR(i, 2), nR(i, 4)) == 1 and covers(nI(i, 1), i, nR(i, 0), nR(i, 1), nR(i, 4), nR(i, 3)) == 1) or (nK(i) == 2 and leafOK(i, nI(i, 4)) == 1) or (nK(i) == 3 and cL(nCf(i), 0) <= near(i, 0) and cL(nCf(i), 1) <= near(i, cD(nCf(i)))) else 0
def heavyOK(a: Nat) -> Nat:
    return 1 if a < nA() and aNK(a) == 0 and aH(a) == 0 and 1.25 < aSg(a) else 0
def farOK(c: Nat, g: Nat) -> Nat:
    return 1 if g < nG() and gC(g) == c and 0 < gNV(g) and aNW(gA(g)) == 1 and barOK(c, gA(g), cL(c, 0), cL(c, 1)) == 1 and vTot(g, 0) + cE(c) <= 0 else 0
def rootOK(c: Nat, i: Nat) -> Nat:
    return 1 if i < nD() and nCf(i) == c and nR(i, 0) <= 0 and all(cL(c, s) <= nR(i, 1) and nR(i, 2) <= cZ(c, s) - cL(c, s) and cZ(c, s) + cL(c, s) <= nR(i, 3) for s in range(2)) else 0
assert all(nodeOK(i) == 1 for i in range(nD()))
assert all(heavyOK(cA(c, 0)) == 1 and heavyOK(cA(c, 1)) == 1 and farOK(c, cFar(c)) == 1 and rootOK(c, cRoot(c)) == 1 for c in range(nC()))
assert all(gC(g) < nC() and gA(g) < nA() and aZ0(gA(g)) == 1 and aSg0(gA(g)) == 100 and aSig(gA(g)) + aTh(gA(g)) + aTh(cA(gC(g), 0)) + aTh(cA(gC(g), 1)) <= 1 for g in range(nG()))
# ---- the distance of the heavy atoms
eSelf = 25 / sqrt(2 * pi * 4.425) + 9 / sqrt(2 * pi * 4.875) + 1 / sqrt(2 * pi * 1.875) + 10 / sqrt(2 * pi * 3.125)
def eAt(c: Nat) -> Real:
    return cE(c) - 10 * cK(c) + 15 * sr(9.3, cD(c) ** 2) - eSelf
def isB(a: Nat) -> Nat:
    return 1 if aZ0(a) == 5 and aSg0(a) == 151 else 0
def isL(a: Nat) -> Nat:
    return 1 if aZ0(a) == 3 and aSg0(a) == 160 else 0
assert 2 < nC() and 0 <= par(0) and 0 <= eAt(2) and all(c < 2 or (isB(cA(c, 0)) == 1 and isL(cA(c, 1)) == 1 and 0 < cD(c) and 0 <= eAt(c) + par(0)) for c in range(nC())) and all(c < 2 or (cD(c + 1) - cD(c)) * sqrt(par(0)) <= cD(c) * sqrt(eAt(c) + par(0)) + cD(c + 1) * sqrt(eAt(c + 1) + par(0)) for c in range(nC() - 1))
def tailOK(Z: Real, sg: Real, r: Real, w: Real, t: Real) -> Nat:
    return 1 if 0 < r and all((pi / 2 * real(j + 1) / 400) ** 2 * (Z * sr(sg, (r + w * j / 400) ** 2)) <= t for j in range(400)) else 0
assert isB(cA(0, 0)) == 1 and isL(cA(1, 0)) == 1 and aZ0(cA(0, 1)) == 0 and aZ0(cA(1, 1)) == 0 and cD(0) == 0 and cD(1) == 0 and cK(0) == cK(1) and 0 < par(3) and par(1) + par(3) + par(2) + 0.001 <= cD(nC() - 1) and tailOK(5, 7.55, par(1), par(3), par(4)) == 1 and tailOK(3, 8, par(2), par(3), par(5)) == 1 and -par(0) <= cE(0) + cE(1) - 10 * (cK(0) + (pi / 2 / par(3)) ** 2 / 2 + par(4) + par(5)) - eSelf
assert nC() <= 9 and all(cfgOK(8 if k == 0 else 7 if k == 1 else 6 if k == 2 else 1 if k == 3 else 2 if k == 4 else 5 if k == 5 else 3 if k == 6 else 4 if k == 7 else 0) == 1 for k in range(9))

def upM() -> Nat: ...
def upE(p: Nat) -> Real: ...
def upX(p: Nat, k: Nat) -> Real: ...
def upC(z: Nat, i: Nat, p: Nat) -> Real: ...
def upR(a: Nat, k: Nat) -> Real: ...
def upO(p: Nat, q: Nat, k: Nat) -> Real:
    return qm_overlap(upE(p), upX(p, k), 0, upE(q), upX(q, k), 0)
def upL(p: Nat, q: Nat, k: Nat) -> Real:
    return qm_slopes(upE(p), upX(p, k), 0, upE(q), upX(q, k), 0)
@table(upM(), upM())
def upS(p: Nat, q: Nat) -> Real:
    return upO(p, q, 0) * upO(p, q, 1) * upO(p, q, 2)
@table(upM(), upM())
def upK(p: Nat, q: Nat) -> Real:
    return prod(qm_product(upE(p), upX(p, k), 0, upE(q), upX(q, k), 0, 0) for k in range(3))
@table(upM(), upM(), 3)
def upP(p: Nat, q: Nat, k: Nat) -> Real:
    return (upE(p) * upX(p, k) + upE(q) * upX(q, k)) / (upE(p) + upE(q))
def upV(p: Nat, q: Nat, a: Nat) -> Real:
    return 2 * pi / (upE(p) + upE(q)) * (upK(p, q) * boys(0, (upE(p) + upE(q)) * ((upP(p, q, 0) - upR(a, 0)) ** 2 + (upP(p, q, 1) - upR(a, 1)) ** 2 + (upP(p, q, 2) - upR(a, 2)) ** 2)))
def upH(p: Nat, q: Nat) -> Real:
    return (upL(p, q, 0) * upO(p, q, 1) * upO(p, q, 2) + upO(p, q, 0) * upL(p, q, 1) * upO(p, q, 2) + upO(p, q, 0) * upO(p, q, 1) * upL(p, q, 2)) / 2 - (5 * upV(p, q, 0) + 3 * upV(p, q, 1) + upV(p, q, 2))
def upG(p: Nat, q: Nat, r: Nat, s: Nat) -> Real:
    u = upE(p) + upE(q)
    v = upE(r) + upE(s)
    return 2 * pi ** 2 * sqrt(pi / (u + v)) / (u * v) * (upK(p, q) * upK(r, s) * boys(0, u * v / (u + v) * ((upP(p, q, 0) - upP(r, s, 0)) ** 2 + (upP(p, q, 1) - upP(r, s, 1)) ** 2 + (upP(p, q, 2) - upP(r, s, 2)) ** 2)))
@table(2, 5, 5)
def upW(z: Nat, i: Nat, j: Nat) -> Real:
    return sum(upC(z, j, p) * sum(upS(p, q) * upC(z, i, q) for q in range(upM())) for p in range(upM())) - sum(upW(z, k, j) * upW(z, k, i) / upW(z, k, k) for k in range(i))
@table(2, 5, upM())
def upU(z: Nat, i: Nat, p: Nat) -> Real:
    return (upC(z, i, p) - sum(upW(z, k, i) / sqrt(upW(z, k, k)) * upU(z, k, p) for k in range(i))) / sqrt(upW(z, i, i))
@table(2, upM(), upM())
def upD(z: Nat, p: Nat, q: Nat) -> Real:
    return sum(upU(z, i, p) * upU(z, i, q) for i in range(5))
def upN(a: Nat, b: Nat) -> Real:
    return sqrt((upR(a, 0) - upR(b, 0)) ** 2 + (upR(a, 1) - upR(b, 1)) ** 2 + (upR(a, 2) - upR(b, 2)) ** 2)
assert all(0 < upE(p) for p in range(upM()))
assert all(0 < upW(z, i, i) for z in range(2) for i in range(5))
assert 0 < upN(0, 1) and 0 < upN(0, 2) and 0 < upN(1, 2)
assert 15 / upN(0, 1) + 5 / upN(0, 2) + 3 / upN(1, 2) + sum((upD(0, p, q) + upD(1, p, q)) * upH(p, q) for p in range(upM()) for q in range(upM())) + sum(((upD(0, p, q) + upD(1, p, q)) * (upD(0, r, s) + upD(1, r, s)) - upD(0, p, s) * upD(0, q, r) - upD(1, p, s) * upD(1, q, r)) * upG(p, q, r, s) for p in range(upM()) for q in range(upM()) for r in range(upM()) for s in range(upM())) / 2 < -32.5352

assert par(0) <= 38.2946
```

## Proof

Comments that start with `-->` or `/->` are Lean's own output: what is new in the first goal and its hypotheses before the next tactic, apart from very long entries. In them, … is a subterm that hasn't changed since that goal or hypothesis was last shown.

```lean
-- Left out here: 1260 repetitive declarations (Config, unit, unitOf, …, mul).
section
noncomputable section
namespace LB
open QM Numerics Real Finset
section
variable {α : Type} [MeasureSpace α] {f g : α → ℝ} {u v : ℝ}
theorem HI.cg (h : HI f u) (e : ∀ x, f x = g x) (e2 : u = v) : HI g v := by
  rwa [← funext e, ← e2]
theorem HI.sum {ι : Type} (s : Finset ι) {f : ι → α → ℝ} {u : ι → ℝ} (h : ∀ i, HI (f i) (u i)) :
    HI (fun x => ∑ i ∈ s, f i x) (∑ i ∈ s, u i) := …  -- left out, as it's much like another proof
end
theorem HI.shift {f : ℝ → ℝ} {u : ℝ} (h : HI f u) (c : ℝ) : HI (fun x => f (x - c)) u :=
  ⟨h.1.comp_sub_right c, by rw [integral_sub_right_eq_self f c, h.2]⟩

theorem int_poly {p : ℝ} (hp : 0 < p) (q : Polynomial ℝ) : Integrable fun x : ℝ => q.eval x * exp (-p * x ^ 2) := by
  induction q using Polynomial.induction_on' with
  | add a b h k => simp only [Polynomial.eval_add, add_mul]; exact h.add k
  | monomial n a =>
    have := (integrable_rpow_mul_exp_neg_mul_sq hp (s := n) (by linarith [Nat.cast_nonneg (α := ℝ) n])).const_mul a
    simpa [mul_assoc] using this

theorem mom_unique (M : ℕ → ℕ → ℝ) (A B s K : ℝ) (h0 : M 0 0 = K)
    (h1 : ∀ o r, M (o + 1) r = A * M o r + s * (o * M (o - 1) r + r * M o (r - 1)))
    (h2 : ∀ o r, M o (r + 1) = B * M o r + s * (o * M (o - 1) r + r * M o (r - 1))) (o r : ℕ) :
    M o r = K * mom o r A B s := by
  have a0 : ∀ o < 4, ∀ r < 4, M o r = K * mom0 o r A B s := by
    intro o ho r hr
    --> ho : o < 4;  hr : r < 4
    interval_cases o <;> interval_cases r <;> simp [mom0, h1, h2 0, h0] <;> ring
  have a1 : ∀ r, ∀ o < 4, M o r = K * mom1 r o A B s := by
    intro r
    --> ⊢ ∀ o < 4, M o r = K * mom1 r o A B s
    induction r using Nat.strong_induction_on with | _ r ih =>
    --> ih : ∀ m < r, ∀ o < 4, M o m = K * mom1 m o A B s
    intro o ho
    --> ho : o < 4
    rw [mom1]
    --> ⊢ M o r = K * if r < 4 then mom0 o r A B s else B * mom1 (r - 1) o A B s + s * (↑(r - 1) * mom1 (r - 2) o A B s + if o = 0 then 0 else ↑o * mom1 (r - 1) (o - 1) A B s)
    by_cases hr : r < 4
    --> hr : r < 4
    · rw [if_pos hr, a0 o ho r hr]
    --> hr : ¬r < 4
    obtain ⟨k, rfl⟩ : ∃ k, r = k + 1 := ⟨r - 1, by omega⟩
    --> ⊢ M o (k + 1) = K * if k + 1 < 4 then mom0 o (k + 1) A B s else B * mom1 (k + 1 - 1) o A B s + s * (↑(k + 1 - 1) * mom1 (k + 1 - 2) o A B s + if o = 0 then 0 else ↑o * mom1 (k + 1 - 1) (o - 1) A B s)
    rw [if_neg hr, h2, ih k (by omega) o ho, ih k (by omega) (o - 1) (by omega), ih (k - 1) (by omega) o ho]
    --> ⊢ B * (K * mom1 k o A B s) + s * (↑o * (K * mom1 k (o - 1) A B s) + ↑k * (K * mom1 (k - 1) o A B s)) = K * (B * mom1 (k + 1 - 1) o A B s + …)
    split_ifs with h <;> simp [h] <;> ring
  induction o using Nat.strong_induction_on generalizing r with | _ o ih =>
  --> ih : ∀ m < o, ∀ (r : ℕ), M m r = K * mom m r A B s
  rw [mom]
  --> ⊢ M o r = K * if o < 4 then mom1 r o A B s else A * mom (o - 1) r A B s + s * (↑(o - 1) * mom (o - 2) r A B s + if r = 0 then 0 else ↑r * mom (o - 1) (r - 1) A B s)
  by_cases ho : o < 4
  --> ho : o < 4
  · rw [if_pos ho, a1 r o ho]
  --> ho : ¬o < 4
  obtain ⟨k, rfl⟩ : ∃ k, o = k + 1 := ⟨o - 1, by omega⟩
  --> ⊢ M (k + 1) r = K * if k + 1 < 4 then mom1 r (k + 1) A B s else A * mom (k + 1 - 1) r A B s + s * (↑(k + 1 - 1) * mom (k + 1 - 2) r A B s + if r = 0 then 0 else ↑r * mom (k + 1 - 1) (r - 1) A B s)
  rw [if_neg ho, h1, ih k (by omega), ih k (by omega), ih (k - 1) (by omega)]
  --> ⊢ A * (K * mom k r A B s) + s * (↑k * (K * mom (k - 1) r A B s) + ↑r * (K * mom k (r - 1) A B s)) = K * (A * mom (k + 1 - 1) r A B s + …)
  split_ifs with h <;> simp [h] <;> ring

theorem hi_mom {p : ℝ} (hp : 0 < p) (o r : ℕ) (A B : ℝ) :
    HI (fun x : ℝ => (x + A) ^ o * (x + B) ^ r * exp (-p * x ^ 2)) (√(π / p) * mom o r A B (1 / p * 0.5)) := by
  let M := fun o r : ℕ => ∫ x : ℝ, (x + A) ^ o * (x + B) ^ r * exp (-p * x ^ 2)
  have I : ∀ o r, HI (fun x : ℝ => (x + A) ^ o * (x + B) ^ r * exp (-p * x ^ 2)) (M o r) := fun o r =>
    ⟨by simpa using int_poly hp ((.X + .C A) ^ o * (.X + .C B) ^ r), rfl⟩
  have h1 : ∀ o r, M (o + 1) r = A * M o r + 1 / p * 0.5 * (o * M (o - 1) r + r * M o (r - 1)) := by
    intro o r
    have J := (((I (o - 1) r).mul o).add ((I o (r - 1)).mul r)).sub (((I (o + 1) r).sub ((I o r).mul A)).mul (2 * p))
    --> J : HI (fun x => ↑o * ((x + A) ^ (o - 1) * (x + B) ^ r * rexp (-p * x ^ 2)) + ↑r * ((x + A) ^ o * (x + B) ^ (r - 1) * rexp (-p * x ^ 2)) - 2 * p * ((x + A) ^ (o + 1) * (x + B) ^ r * rexp (-p * x ^ 2) - A * ((x + A) ^ o * (x + B) ^ r * rexp (-p * x ^ 2)))) (↑o * M (o - 1) r + ↑r * M o (r - 1) - 2 * p * (M (o + 1) r - A * M o r))
    have := integral_eq_zero_of_hasDerivAt_of_integrable (fun x => ?_) J.1 (I o r).1
    --> this : ∫ (x : ℝ), ↑o * ((x + A) ^ (o - 1) * (x + B) ^ r * rexp (-p * x ^ 2)) + ↑r * ((x + A) ^ o * (x + B) ^ (r - 1) * rexp (-p * x ^ 2)) - 2 * p * ((x + A) ^ (o + 1) * (x + B) ^ r * rexp (-p * x ^ 2) - A * ((x + A) ^ o * (x + B) ^ r * rexp (-p * x ^ 2))) = 0
    · rw [J.2] at this; field_simp; /-> this : ↑o * M (o - 1) r + ↑r * M o (r - 1) - 2 * p * (M (o + 1) r - A * M o r) = 0  ⊢ M (o + 1) r * p = A * M o r * p + 0.5 * (↑o * M (o - 1) r + ↑r * M o (r - 1)) -/ linarith
    --> x : ℝ
    --> ⊢ HasDerivAt (fun x => (x + A) ^ o * (x + B) ^ r * rexp (-p * x ^ 2)) (↑o * ((x + A) ^ (o - 1) * (x + B) ^ r * rexp (-p * x ^ 2)) + ↑r * ((x + A) ^ o * (x + B) ^ (r - 1) * rexp (-p * x ^ 2)) - 2 * p * ((x + A) ^ (o + 1) * (x + B) ^ r * rexp (-p * x ^ 2) - A * ((x + A) ^ o * (x + B) ^ r * rexp (-p * x ^ 2)))) x
    refine (((((hasDerivAt_id' x).add_const A).fun_pow o).fun_mul (((hasDerivAt_id' x).add_const B).fun_pow r)).fun_mul
      ((hasDerivAt_pow 2 x).const_mul (-p)).exp).congr_deriv ?_
    --> ⊢ (↑o * (x + A) ^ (o - 1) * 1 * (x + B) ^ r + (x + A) ^ o * (↑r * (x + B) ^ (r - 1) * 1)) * rexp (-p * x ^ 2) + (x + A) ^ o * (x + B) ^ r * (rexp (-p * x ^ 2) * (-p * (↑2 * x ^ (2 - 1)))) = … - …
    simp; ring
  refine (I o r).cg (fun _ => rfl) (mom_unique M A B _ _ ?_ h1 (fun o r => ?_) o r)
  --> ⊢ M 0 0 = √(π / p)
  · simpa [M] using integral_gaussian p
  --> ⊢ M o (r + 1) = B * M o r + 1 / p * 0.5 * (↑o * M (o - 1) r + ↑r * M o (r - 1))
  · have : M o (r + 1) = _ := (((I (o + 1) r).add ((I o r).mul (B - A))).cg (fun x => by ring) rfl).2
    --> this : M o (r + 1) = M (o + 1) r + (B - A) * M o r
    rw [this, h1]; /-> ⊢ A * M o r + … + (B - A) * M o r = B * M o r + 1 / p * 0.5 * (↑o * M (o - 1) r + ↑r * M o (r - 1)) -/ ring

def g1 (e P : ℝ) (o : ℕ) (x : ℝ) : ℝ := (x - P) ^ o * exp (-e * (x - P) ^ 2)
def g1a (f : ℕ) (e P : ℝ) (o : ℕ) (x : ℝ) : ℝ := if f = 0 then g1 e P o x else
  (ka3 + e * (2 * o + 1 : ℕ)) * g1 e P o x - 2 * e * e * g1 e P (o + 2) x - (o * (o - 1) : ℕ) / 2 * g1 e P (o - 2) x
theorem ite2 (r : ℕ) (x : ℝ) : (if r < 2 then 0 else (r * (r - 1) : ℕ) / 2 * x) = (r * (r - 1) : ℕ) / 2 * x := by
  split_ifs with h
  --> h : r < 2  ⊢ 0 = ↑(r * (r - 1)) / 2 * x
  · interval_cases r <;> simp
  --> h : ¬r < 2  ⊢ ↑(r * (r - 1)) / 2 * x = ↑(r * (r - 1)) / 2 * x
  · rfl
theorem hi_J1 {a e b : ℝ} (hp : 0 < a + e + b) (P Q C : ℝ) (o r f f2 : ℕ) :
    HI (fun x => exp (-b * (x - C) ^ 2) * (g1a f a P o x * g1a f2 e Q r x)) (J1 a P o e Q r b C f f2) := by
  unfold J1; extract_lets ip U V A
  --> ip U V A : ℝ
  --> ⊢ HI … (√(π * ip) * rexp (e * U * (A - U) + b * V * (A - V)) * momF f f2 a e o r A (A - U) (ip * 0.5))
  generalize hK : √(π * ip) * exp (e * U * (A - U) + b * V * (A - V)) = K
  --> K : ℝ;  hK : √(π * ip) * rexp (e * U * (A - U) + b * V * (A - V)) = K
  --> ⊢ HI (fun x => rexp (-b * (x - C) ^ 2) * (g1a f a P o x * g1a f2 e Q r x)) (K * momF f f2 a e o r A (A - U) (ip * 0.5))
  have h0 : ∀ o r, HI (fun x => exp (-b * (x - C) ^ 2) * (g1 a P o x * g1 e Q r x)) (K * mom o r A (A - U) (ip * 0.5)) := by
    intro o r
    refine (((hi_mom hp o r A (A - U)).shift (P + A)).mul (exp (e * U * (A - U) + b * V * (A - V)))).cg (fun x => ?_) ?_
    --> x : ℝ
    --> ⊢ rexp (e * U * (A - U) + b * V * (A - V)) * ((x - (P + A) + A) ^ o * (x - (P + A) + (A - U)) ^ r * rexp (-(a + e + b) * (x - (P + A)) ^ 2)) = …
    · have : exp (e * U * (A - U) + b * V * (A - V)) * exp (-(a + e + b) * (x - (P + A)) ^ 2) =
          exp (-b * (x - C) ^ 2) * exp (-a * (x - P) ^ 2) * exp (-e * (x - Q) ^ 2) := by
        simp only [← exp_add]; congr 1; simp only [A, U, V, ip]; field_simp; /-> ⊢ e * (Q - P) * (e * (Q - P) + b * (C - P) - (Q - P) * (a + e + b)) + b * (C - P) * (e * (Q - P) + b * (C - P) - (C - P) * (a + e + b)) + -((a + e + b) * x - (P * (a + e + b) + (e * (Q - P) + b * (C - P)))) ^ 2 = (a + e + b) * (-(b * (x - C) ^ 2) + -(a * (x - P) ^ 2) + -(e * (x - Q) ^ 2)) -/ ring
      rw [show x - (P + A) + A = x - P by ring, show x - (P + A) + (A - U) = x - Q by simp only [U]; /-> ⊢ x - (P + A) + (A - (Q - P)) = x - Q -/ ring]
      --> ⊢ … * ((x - P) ^ o * (x - Q) ^ r * …) = …
      unfold g1; /-> ⊢ … = rexp (-b * (x - C) ^ 2) * ((x - P) ^ o * rexp (-a * (x - P) ^ 2) * ((x - Q) ^ r * rexp (-e * (x - Q) ^ 2))) -/ linear_combination (x - P) ^ o * (x - Q) ^ r * this
    --> ⊢ rexp (e * U * (A - U) + b * V * (A - V)) * (√(π / (a + e + b)) * mom o r A (A - U) (1 / (a + e + b) * 0.5)) = K * mom o r A (A - U) (ip * 0.5)
    · rw [← hK]; simp only [ip, mul_one_div]; /-> ⊢ … = √(π / (a + e + b)) * rexp (e * U * (A - U) + b * V * (A - V)) * mom o r A (A - U) (1 / (a + e + b) * 0.5) -/ ring
  have h1 : ∀ o, HI (fun x => exp (-b * (x - C) ^ 2) * (g1 a P o x * g1a f2 e Q r x)) (K * momR f2 e o r A (A - U) (ip * 0.5)) := by
    intro o; simp only [momR, g1a, ite2]; split_ifs
    --> h✝ : f2 = 0
    --> ⊢ HI (fun x => rexp (-b * (x - C) ^ 2) * (g1 a P o x * g1 e Q r x)) (K * mom o r A (A - U) (ip * 0.5))
    · exact h0 o r
    --> h✝ : ¬f2 = 0
    --> ⊢ HI (fun x => rexp (-b * (x - C) ^ 2) * (g1 a P o x * ((ka3 + e * ↑(2 * r + 1)) * g1 e Q r x - 2 * e * e * g1 e Q (r + 2) x - ↑(r * (r - 1)) / 2 * g1 e Q (r - 2) x))) (K * ((ka3 + e * ↑(2 * r + 1)) * mom o r A (A - U) (ip * 0.5) - 2 * e * e * mom o (r + 2) A (A - U) (ip * 0.5) - ↑(r * (r - 1)) / 2 * mom o (r - 2) A (A - U) (ip * 0.5)))
    exact ((((h0 o r).mul (ka3 + e * (2 * r + 1 : ℕ))).sub ((h0 o (r + 2)).mul (2 * e * e))).sub
      ((h0 o (r - 2)).mul ((r * (r - 1) : ℕ) / 2))).cg (fun x => by ring) (by ring)
  simp only [momF, g1a.eq_1 f, ite2]; split_ifs
  --> h✝ : f = 0
  --> ⊢ HI (fun x => rexp (-b * (x - C) ^ 2) * (g1 a P o x * g1a f2 e Q r x)) (K * momR f2 e o r A (A - U) (ip * 0.5))
  · exact h1 o
  --> h✝ : ¬f = 0
  --> ⊢ HI (fun x => rexp (-b * (x - C) ^ 2) * (((ka3 + a * ↑(2 * o + 1)) * g1 a P o x - 2 * a * a * g1 a P (o + 2) x - ↑(o * (o - 1)) / 2 * g1 a P (o - 2) x) * g1a f2 e Q r x)) (K * ((ka3 + a * ↑(2 * o + 1)) * momR f2 e o r A (A - U) (ip * 0.5) - 2 * a * a * momR f2 e (o + 2) r A (A - U) (ip * 0.5) - ↑(o * (o - 1)) / 2 * momR f2 e (o - 2) r A (A - U) (ip * 0.5)))
  exact ((((h1 o).mul (ka3 + a * (2 * o + 1 : ℕ))).sub ((h1 (o + 2)).mul (2 * a * a))).sub
      ((h1 (o - 2)).mul ((o * (o - 1) : ℕ) / 2))).cg (fun x => by ring) (by ring)

def t3 (u v w : ℝ → ℝ) (y : Space) : ℝ := u (y 0) * v (y 1) * w (y 2)
theorem hi_pi {α : Type} [MeasureSpace α] [SigmaFinite (volume : Measure α)] {u v w : α → ℝ} {a b c : ℝ}
    (h : HI u a) (k : HI v b) (l : HI w c) : HI (fun y : Fin 3 → α => u (y 0) * v (y 1) * w (y 2)) (a * b * c) := by
  constructor
  · have := Integrable.fintype_prod (f := ![u, v, w]) (μ := fun _ => volume) (by intro i; fin_cases i; exacts [h.1, k.1, l.1])
    simpa [Fin.prod_univ_three, volume_pi] using this
  · simpa [Fin.prod_univ_three, h.2, k.2, l.2] using integral_fintype_prod_volume_eq_prod ![u, v, w]
theorem HI.comp {α β : Type} [MeasureSpace α] [MeasureSpace β] {f : β → ℝ} {u : ℝ} (h : HI f u) {g : α → β}
    (hg : MeasurePreserving g) : HI (fun x => f (g x)) u :=
  ⟨hg.integrable_comp_of_integrable h.1, by
    rw [← h.2, ← hg.map_eq, integral_map hg.aemeasurable]; rw [hg.map_eq]; exact h.1.1⟩
theorem hi_t3 {u v w : ℝ → ℝ} {a b c : ℝ} (h : HI u a) (k : HI v b) (l : HI w c) : HI (t3 u v w) (a * b * c) :=
  (hi_pi h k l).comp (PiLp.volume_preserving_ofLp (Fin 3))
theorem trial_t3 {u v w : ℝ → ℝ} (h : Trial u) (k : Trial v) (l : Trial w) : Trial (t3 u v w) := by
  have : Trial fun y : Fin 3 → ℝ => ∏ i, ![u, v, w] i (y i) := Trial.prod (by intro i; fin_cases i; exacts [h, k, l])
  have := this.comp (A := EuclideanSpace.equiv (Fin 3) ℝ) (by fun_prop)
  unfold t3; simpa [Fin.prod_univ_three] using this
theorem trial_g1 {e : ℝ} (he : 0 < e) (P : ℝ) (o : ℕ) : Trial (g1 e P o) := by
  have : Trial fun x : ℝ => (x - P) ^ o * exp (-e * ‖x - P‖ ^ 2) := by fun_prop (disch := positivity)
  unfold g1; simpa using this
theorem pd_t3 {u v w u' v' w' : ℝ → ℝ} (h : ∀ x, HasDerivAt u (u' x) x) (k : ∀ x, HasDerivAt v (v' x) x)
    (l : ∀ x, HasDerivAt w (w' x) x) : pd (unit 0) (t3 u v w) = t3 u' v w ∧ pd (unit 1) (t3 u v w) = t3 u v' w ∧
      pd (unit 2) (t3 u v w) = t3 u v w' := by
  have p := fun (i : Fin 3) (y : Space) => (EuclideanSpace.proj (𝕜 := ℝ) i).hasFDerivAt (x := y)
  have := fun y : Space => (show HasFDerivAt (t3 u v w) _ y from
    (((h _).comp_hasFDerivAt y (p 0 y)).mul ((k _).comp_hasFDerivAt y (p 1 y))).mul ((l _).comp_hasFDerivAt y (p 2 y))).fderiv
  refine ⟨?_, ?_, ?_⟩ <;> ext y <;> rw [pd, this] <;> simp [t3, unit] <;> ring
def dg1 (e P : ℝ) (o : ℕ) (x : ℝ) := o * g1 e P (o - 1) x - 2 * e * g1 e P (o + 1) x
def dg2 (e P : ℝ) (o : ℕ) (x : ℝ) := o * dg1 e P (o - 1) x - 2 * e * dg1 e P (o + 1) x
theorem hd1 (e P o x) : HasDerivAt (g1 e P o) (dg1 e P o x) x := by
  have h := (hasDerivAt_id' x).sub_const P
  refine ((h.fun_pow o).fun_mul ((h.fun_pow 2).const_mul (-e)).exp).congr_deriv ?_
  simp [dg1, g1]; ring
theorem hd2 (e P o x) : HasDerivAt (dg1 e P o) (dg2 e P o x) x :=
  ((hd1 ..).const_mul _).sub ((hd1 ..).const_mul _)
theorem g1a_one (e P o x) : g1a 1 e P o x = g1 e P o x / 24 - dg2 e P o x / 2 := by
  rcases o with _ | _ | o <;> simp [g1a, dg2, dg1, ka3] <;> ring
theorem g1a_zero (e P o x) : g1a 0 e P o x = g1 e P o x := rfl

def aop (f : Space → ℝ) (y : Space) : ℝ := f y / 8 - lap f y / 2
def ap (v : ℕ) (f : Space → ℝ) : Space → ℝ := if v = 0 then f else aop f
@[simp] theorem ap_zero (f) : ap 0 f = f := rfl
@[simp] theorem ap_one (f) : ap 1 f = aop f := rfl
def ip (w f g : Space → ℝ) : ℝ := ∫ y, w y * (f y * g y)
def ip1 (f g : Space → ℝ) : ℝ := ∫ y, f y * g y
def af (f g : Space → ℝ) : ℝ := form₁ (fun _ => 1 / 8) f g
structure Nice (f : Space → ℝ) : Prop where
  t0 : Trial f
  t1 : ∀ k, Trial (pd (unit k) f)
  t2 : ∀ k, Trial (pd (unit k) (pd (unit k) f))
theorem Nice.taop {f} (h : Nice f) : Trial (aop f) := by
  have := h.t0; have := h.t2; unfold aop lap; /-> this✝ : Trial f;  this : ∀ (k : Fin 3), Trial (pd (unit k) (pd (unit k) f))  ⊢ Trial fun y => f y / 8 - (∑ k, pd (unit k) (pd (unit k) f) y) / 2 -/ fun_prop
theorem Nice.tap {f} (h : Nice f) (v) : Trial (ap v f) := by
  unfold ap; split_ifs; /-> h✝ : v = 0  ⊢ Trial f -/ exacts [h.t0, h.taop]
theorem hi_rapid {f : Space → ℝ} (h : Rapid f) : HI f (∫ x, f x) := ⟨h.integrable, rfl⟩
theorem Nice.parts {f g} (h : Nice f) (hg : Trial g) : ip1 (aop f) g = af f g := by
  have h0 := h.t0
  --> h0 : Trial f
  have a : ∀ k, HI (fun x => pd (unit k) f x * pd (unit k) g x) _ := fun k => hi_rapid (by fun_prop)
  --> a : ∀ (k : Fin 3), HI (fun x => pd (unit k) f x * pd (unit k) g x) (∫ (x : Space), pd (unit k) f x * pd (unit k) g x)
  have b : ∀ k, HI (fun x => pd (unit k) (pd (unit k) f) x * g x) _ := fun k => hi_rapid (by have := h.t1 k; /-> k : Fin 3;  this : Trial (pd (unit k) f)  ⊢ Rapid fun x => pd (unit k) (pd (unit k) f) x * g x -/ fun_prop)
  --> b : ∀ (k : Fin 3), HI (fun x => pd (unit k) (pd (unit k) f) x * g x) (∫ (x : Space), pd (unit k) (pd (unit k) f) x * g x)
  have c : HI (fun x => f x * g x) _ := hi_rapid (by fun_prop)
  --> c : HI (fun x => f x * g x) (∫ (x : Space), f x * g x)
  refine (((c.mul (1 / 8)).sub ((HI.sum univ b).mul (1 / 2))).cg (fun x => ?_) rfl).2.trans
    (((c.mul (1 / 8)).add ((HI.sum univ a).mul (1 / 2))).cg (fun x => ?_) ?_).2.symm
  --> x : Space  ⊢ 1 / 8 * (f x * g x) - 1 / 2 * ∑ i, pd (unit i) (pd (unit i) f) x * g x = aop f x * g x
  · simp only [aop, lap, Fin.sum_univ_three]; /-> ⊢ 1 / 8 * (f x * g x) - 1 / 2 * (pd (unit 0) (pd (unit 0) f) x * g x + pd (unit 1) (pd (unit 1) f) x * g x + pd (unit 2) (pd (unit 2) f) x * g x) = (f x / 8 - (pd (unit 0) (pd (unit 0) f) x + pd (unit 1) (pd (unit 1) f) x + pd (unit 2) (pd (unit 2) f) x) / 2) * g x -/ ring
  --> x : Space
  --> ⊢ 1 / 8 * (f x * g x) + 1 / 2 * ∑ i, pd (unit i) f x * pd (unit i) g x = ∑ k, pd (unit k) f x * pd (unit k) g x / 2 + (fun x => 1 / 8) x * (f x * g x)
  · simp only [Fin.sum_univ_three]; /-> ⊢ 1 / 8 * (f x * g x) + 1 / 2 * (pd (unit 0) f x * pd (unit 0) g x + pd (unit 1) f x * pd (unit 1) g x + pd (unit 2) f x * pd (unit 2) g x) = pd (unit 0) f x * pd (unit 0) g x / 2 + pd (unit 1) f x * pd (unit 1) g x / 2 + pd (unit 2) f x * pd (unit 2) g x / 2 + 1 / 8 * (f x * g x) -/ ring
  --> ⊢ (1 / 8 * ∫ (x : Space), f x * g x) + 1 / 2 * ∑ i, ∫ (x : Space), pd (unit i) f x * pd (unit i) g x = (1 / 8 * ∫ (x : Space), f x * g x) - 1 / 2 * ∑ i, ∫ (x : Space), pd (unit i) (pd (unit i) f) x * g x
  · simp only [by_parts (h.t1 _).tempered hg, Fin.sum_univ_three]; ring
def G3 (e P : ℕ → ℝ) (o : ℕ → ℕ) := t3 (g1 (e 0) (P 0) (o 0)) (g1 (e 1) (P 1) (o 1)) (g1 (e 2) (P 2) (o 2))
theorem G3_facts (e P o) (he : ∀ k, 0 < e k) : Nice (G3 e P o) ∧ ∀ y, aop (G3 e P o) y =
    let u := fun f k => g1a f (e k) (P k) (o k)
    t3 (u 1 0) (u 0 1) (u 0 2) y + t3 (u 0 0) (u 1 1) (u 0 2) y + t3 (u 0 0) (u 0 1) (u 1 2) y := by
  have a := fun k => hd1 (e k) (P k) (o k)
  --> a : ∀ (k : ℕ) (x : ℝ), HasDerivAt (g1 (e k) (P k) (o k)) (dg1 (e k) (P k) (o k) x) x
  have b := fun k => hd2 (e k) (P k) (o k)
  --> b : ∀ (k : ℕ) (x : ℝ), HasDerivAt (dg1 (e k) (P k) (o k)) (dg2 (e k) (P k) (o k) x) x
  obtain ⟨p0, p1, p2⟩ := pd_t3 (a 0) (a 1) (a 2)
  --> p0 : pd (unit 0) (t3 (g1 (e 0) (P 0) (o 0)) (g1 (e 1) (P 1) (o 1)) (g1 (e 2) (P 2) (o 2))) = t3 (dg1 (e 0) (P 0) (o 0)) (g1 (e 1) (P 1) (o 1)) (g1 (e 2) (P 2) (o 2))
  --> p1 : pd (unit 1) (t3 (g1 (e 0) (P 0) (o 0)) (g1 (e 1) (P 1) (o 1)) (g1 (e 2) (P 2) (o 2))) = t3 (g1 (e 0) (P 0) (o 0)) (dg1 (e 1) (P 1) (o 1)) (g1 (e 2) (P 2) (o 2))
  --> p2 : pd (unit 2) (t3 (g1 (e 0) (P 0) (o 0)) (g1 (e 1) (P 1) (o 1)) (g1 (e 2) (P 2) (o 2))) = t3 (g1 (e 0) (P 0) (o 0)) (g1 (e 1) (P 1) (o 1)) (dg1 (e 2) (P 2) (o 2))
  have q0 := (pd_t3 (b 0) (a 1) (a 2)).1
  --> q0 : pd (unit 0) (t3 (dg1 (e 0) (P 0) (o 0)) (g1 (e 1) (P 1) (o 1)) (g1 (e 2) (P 2) (o 2))) = t3 (dg2 (e 0) (P 0) (o 0)) (g1 (e 1) (P 1) (o 1)) (g1 (e 2) (P 2) (o 2))
  have q1 := (pd_t3 (a 0) (b 1) (a 2)).2.1
  --> q1 : pd (unit 1) (t3 (g1 (e 0) (P 0) (o 0)) (dg1 (e 1) (P 1) (o 1)) (g1 (e 2) (P 2) (o 2))) = t3 (g1 (e 0) (P 0) (o 0)) (dg2 (e 1) (P 1) (o 1)) (g1 (e 2) (P 2) (o 2))
  have q2 := (pd_t3 (a 0) (a 1) (b 2)).2.2
  --> q2 : pd (unit 2) (t3 (g1 (e 0) (P 0) (o 0)) (g1 (e 1) (P 1) (o 1)) (dg1 (e 2) (P 2) (o 2))) = t3 (g1 (e 0) (P 0) (o 0)) (g1 (e 1) (P 1) (o 1)) (dg2 (e 2) (P 2) (o 2))
  have s0 := fun k o => trial_g1 (he k) (P k) o
  --> s0 : ∀ (k o : ℕ), Trial (g1 (e k) (P k) o)
  have s1 : ∀ k o, Trial (dg1 (e k) (P k) o) := fun k o => by unfold dg1; fun_prop
  have s2 : ∀ k o, Trial (dg2 (e k) (P k) o) := fun k o => by unfold dg2; fun_prop
  unfold G3
  --> ⊢ Nice (t3 (g1 (e 0) (P 0) (o 0)) (g1 (e 1) (P 1) (o 1)) (g1 (e 2) (P 2) (o 2))) ∧ ∀ (y : Space), aop (t3 (g1 (e 0) (P 0) (o 0)) (g1 (e 1) (P 1) (o 1)) (g1 (e 2) (P 2) (o 2))) y = …
  refine ⟨⟨?_, fun k => ?_, fun k => ?_⟩, fun y => ?_⟩
  --> ⊢ Trial (t3 (g1 (e 0) (P 0) (o 0)) (g1 (e 1) (P 1) (o 1)) (g1 (e 2) (P 2) (o 2)))
  · apply trial_t3 <;> apply s0
  --> k : Fin 3
  --> ⊢ Trial (pd (unit k) (t3 (g1 (e 0) (P 0) (o 0)) (g1 (e 1) (P 1) (o 1)) (g1 (e 2) (P 2) (o 2))))
  · fin_cases k <;> simp [p0, p1, p2] <;> apply trial_t3 <;> simp only [s0, s1]
  --> k : Fin 3
  --> ⊢ Trial (pd (unit k) (pd (unit k) (t3 (g1 (e 0) (P 0) (o 0)) (g1 (e 1) (P 1) (o 1)) (g1 (e 2) (P 2) (o 2)))))
  · fin_cases k <;> simp [p0, p1, p2, q0, q1, q2] <;> apply trial_t3 <;> simp only [s0, s2]
  --> y : Space
  simp only [aop, lap, Fin.sum_univ_three, p0, p1, p2, q0, q1, q2]
  simp only [t3, g1a_one, g1a_zero]; ring

def P3 (x z : ℝ) : Space := !₂[x, 0, z]
theorem nsq (y : Space) : ‖y‖ ^ 2 = y 0 ^ 2 + y 1 ^ 2 + y 2 ^ 2 := by
  simp [EuclideanSpace.norm_sq_eq, Fin.sum_univ_three]
@[simp] theorem P3_zero : P3 0 0 = 0 := by ext i; fin_cases i <;> rfl
def fn (b : ℕ) (x z : ℝ) (i : ℕ) : Space → ℝ := G3 (fun k => bE b (k / 2) (bI b i k))
  (fun k => bC b (k / 2) (bI b i k) (pt x z k)) (fun k => bO b (k / 2) (bI b i k))
theorem bE_pos (b k u) : 0 < bE b k u := lt_max_of_lt_right (by norm_num)
theorem nice_fn (b x z i) : Nice (fn b x z i) := (G3_facts _ _ _ fun _ => bE_pos ..).1
@[fun_prop] theorem trial_fn (b x z i) : Trial (fn b x z i) := (nice_fn ..).t0
theorem hi_JF {e : ℝ} (he : 0 ≤ e) (b k u w x C f f2) : HI (fun y => exp (-e * (y - C) ^ 2) *
    (g1a f (bE b k u) (bC b k u x) (bO b k u) y * g1a f2 (bE b k w) (bC b k w x) (bO b k w) y)) (JF b k u w x e C f f2) :=
  hi_J1 (by linarith [bE_pos b k u, bE_pos b k w]) ..
theorem symJF {e : ℝ} (he : 0 ≤ e) (b k u w x C f f2) : (if w ≤ u then (if w ≤ u then JF b k u w x e C f f2 else 0) else
    (if u ≤ w then JF b k w u x e C f2 f else 0)) = JF b k u w x e C f f2 := by
  split_ifs
  --> h✝ : w ≤ u  ⊢ JF b k u w x e C f f2 = JF b k u w x e C f f2
  · rfl
  --> h✝¹ : ¬w ≤ u;  h✝ : u ≤ w  ⊢ JF b k w u x e C f2 f = JF b k u w x e C f f2
  · rw [← (hi_JF he ..).2, ← (hi_JF he ..).2]; congr 1; ext y; /-> y : ℝ  ⊢ (fun y => rexp (-e * (y - C) ^ 2) * (g1a f2 (bE b k w) (bC b k w x) (bO b k w) y * g1a f (bE b k u) (bC b k u x) (bO b k u) y)) y = (fun y => rexp (-e * (y - C) ^ 2) * (g1a f (bE b k u) (bC b k u x) (bO b k u) y * g1a f2 (bE b k w) (bC b k w x) (bO b k w) y)) y -/ ring
  --> h✝¹ : ¬w ≤ u;  h✝ : ¬u ≤ w  ⊢ 0 = JF b k u w x e C f f2
  · omega
theorem symJP {e : ℝ} (he : 0 ≤ e) (b k u w x C) : (if w ≤ u then (if w ≤ u then JP b k u w x e C else 0) else
    (if u ≤ w then JP b k w u x e C else 0)) = JP b k u w x e C := symJF he ..
theorem hi_mix {e : ℝ} (he : 0 ≤ e) (b i j x z cx cz f g) :
    let X := JF b 0 (bI b i 0) (bI b j 0) x e cx
    let Y := JF b 0 (bI b i 1) (bI b j 1) 0 e 0
    let Z := JF b 1 (bI b i 2) (bI b j 2) z e cz
    HI (fun y => exp (-e * ‖y - P3 cx cz‖ ^ 2) * (ap f (fn b x z i) y * ap g (fn b x z j) y))
     (mix f g (X 0 0) (X 0 1) (X 1 0) (X 1 1) (Y 0 0) (Y 0 1) (Y 1 0) (Y 1 1) (Z 0 0) (Z 0 1) (Z 1 0) (Z 1 1)) := by
  have H := fun f1 f2 f3 g1 g2 g3 => hi_t3 (hi_JF he b 0 (bI b i 0) (bI b j 0) x cx f1 g1)
    (hi_JF he b 0 (bI b i 1) (bI b j 1) 0 0 f2 g2) (hi_JF he b 1 (bI b i 2) (bI b j 2) z cz f3 g3)
  have K := fun f1 f2 f3 => ((H f1 f2 f3 1 0 0).add (H f1 f2 f3 0 1 0)).add (H f1 f2 f3 0 0 1)
  have E : ∀ y : Space, exp (-e * ‖y - P3 cx cz‖ ^ 2) = exp (-e * (y 0 - cx) ^ 2) * exp (-e * (y 1 - 0) ^ 2) * exp (-e * (y 2 - cz) ^ 2) := by
    intro y; simp only [← exp_add, nsq]; simp [P3]; /-> y : Space  ⊢ -(e * ((y.ofLp 0 - cx) ^ 2 + y.ofLp 1 ^ 2 + (y.ofLp 2 - cz) ^ 2)) = -(e * (y.ofLp 0 - cx) ^ 2) + -(e * y.ofLp 1 ^ 2) + -(e * (y.ofLp 2 - cz) ^ 2) -/ ring
  have A := fun i P o => (G3_facts (fun k => bE b (k / 2) (bI b i k)) P o fun _ => bE_pos ..).2
  --> A : ∀ (i : ℕ) (P : ℕ → ℝ) (o : ℕ → ℕ) (y : Space), aop (G3 (fun k => bE b (k / 2) (bI b i k)) P o) y = have u := fun f k => g1a f (bE b (k / 2) (bI b i k)) (P k) (o k); t3 (u 1 0) (u 0 1) (u 0 2) y + t3 (u 0 0) (u 1 1) (u 0 2) y + t3 (u 0 0) (u 0 1) (u 1 2) y
  have p : pt x z 0 = x ∧ pt x z 1 = 0 ∧ pt x z 2 = z := by simp [pt]
  simp only [mix, ap, E]
  split_ifs
  --> h✝¹ : f = 0;  h✝ : g = 0
  --> ⊢ HI (fun y => rexp (-e * (y.ofLp 0 - cx) ^ 2) * rexp (-e * (y.ofLp 1 - 0) ^ 2) * rexp (-e * (y.ofLp 2 - cz) ^ 2) * (fn b x z i y * fn b x z j y)) (JF b 0 (bI b i 0) (bI b j 0) x e cx 0 0 * JF b 0 (bI b i 1) (bI b j 1) 0 e 0 0 0 * JF b 1 (bI b i 2) (bI b j 2) z e cz 0 0)
  on_goal 1 => refine (H 0 0 0 0 0 0).cg (fun y => ?_) (by ring)
  on_goal 2 => refine (K 0 0 0).cg (fun y => ?_) (by ring)
  on_goal 3 => refine (((H 1 0 0 0 0 0).add (H 0 1 0 0 0 0)).add (H 0 0 1 0 0 0)).cg (fun y => ?_) (by ring)
  on_goal 4 => refine (((K 1 0 0).add (K 0 1 0)).add (K 0 0 1)).cg (fun y => ?_) (by ring)
  --> y : Space  ⊢ (long)
  all_goals
    simp only [fn, A]
    simp only [G3, t3, p, Nat.reduceDiv]
    generalize exp (-e * (y 0 - cx) ^ 2) = a
    generalize exp (-e * (y 2 - cz) ^ 2) = b
    try simp only [show ∀ e P o, g1a 0 e P o = g1 e P o from fun _ _ _ => rfl]
    ring

def gs (n : ℕ) (c e : ℕ → ℝ) (C y : Space) : ℝ := ∑ k ∈ range n, c k * exp (-e k * ‖y - C‖ ^ 2)
def Wp (a : ℕ) := gs (aNW a) (aWc a) (aWe a)
def Mp (a : ℕ) := gs (aNM a) (aMc a) (aMe a)
theorem Wp_eq (a C y) : Wp a C y = aW a (‖y - C‖ ^ 2) := rfl
theorem aWe_nn (a j) : 0 ≤ aWe a j := by unfold aWe; /-> ⊢ 0 ≤ if j = 0 then 0 else |aWe0 a j| -/ split_ifs <;> simp
theorem aMe_nn (a j) : 0 ≤ aMe a j := by unfold aMe; /-> ⊢ 0 ≤ if j = 0 then 0 else |aMe0 a j| -/ split_ifs <;> simp
theorem wE_nn (j) : 0 ≤ wE j := by unfold wE; /-> ⊢ 0 ≤ if j = 0 then 0 else |wb j| -/ split_ifs <;> simp
theorem temp_gs {e : ℕ → ℝ} (he : ∀ k, 0 ≤ e k) (n c C) : Tempered (gs n c e C) := by
  have : ∀ k, Tempered fun y : Space => exp (-e k * ‖y - C‖ ^ 2) := fun k => Tempered.gaussian (by fun_prop) (he k)
  unfold gs; /-> ⊢ Tempered fun y => ∑ k ∈ range n, c k * rexp (-e k * ‖y - C‖ ^ 2) -/ fun_prop (disch := exact he _)
@[fun_prop] theorem temp_Wp (a C) : Tempered (Wp a C) := temp_gs (aWe_nn a) ..
@[fun_prop] theorem temp_Mp (a C) : Tempered (Mp a C) := temp_gs (aMe_nn a) ..
theorem sum_mix {e : ℕ → ℝ} (he : ∀ k, 0 ≤ e k) (n) (c : ℕ → ℝ) (b i j x z cx cz f g) :
    ip (gs n c e (P3 cx cz)) (ap f (fn b x z i)) (ap g (fn b x z j)) = ∑ k ∈ range n, c k *
    let X := JF b 0 (bI b i 0) (bI b j 0) x (e k) cx
    let Y := JF b 0 (bI b i 1) (bI b j 1) 0 (e k) 0
    let Z := JF b 1 (bI b i 2) (bI b j 2) z (e k) cz
    mix f g (X 0 0) (X 0 1) (X 1 0) (X 1 1) (Y 0 0) (Y 0 1) (Y 1 0) (Y 1 1) (Z 0 0) (Z 0 1) (Z 1 0) (Z 1 1) :=
  ((HI.sum (range n) fun k => (hi_mix (he k) b i j x z cx cz f g).mul (c k)).cg
    (fun y => by simp only [gs, sum_mul, mul_assoc]) rfl).2
theorem ipW (a b i j x z cx cz) : ip (Wp a (P3 cx cz)) (fn b x z i) (fn b x z j) = ∑ k ∈ range (aNW a), aWc a k *
    (JP b 0 (bI b i 0) (bI b j 0) x (aWe a k) cx * JP b 0 (bI b i 1) (bI b j 1) 0 (aWe a k) 0 *
      JP b 1 (bI b i 2) (bI b j 2) z (aWe a k) cz) := sum_mix (aWe_nn a) _ _ b i j x z cx cz 0 0
theorem ipM (a b i j x z cx cz f g) : ip (Mp a (P3 cx cz)) (ap f (fn b x z i)) (ap g (fn b x z j)) = ∑ k ∈ range (aNM a), aMc a k *
    let X := JF b 0 (bI b i 0) (bI b j 0) x (aMe a k) cx
    let Y := JF b 0 (bI b i 1) (bI b j 1) 0 (aMe a k) 0
    let Z := JF b 1 (bI b i 2) (bI b j 2) z (aMe a k) cz
    mix f g (X 0 0) (X 0 1) (X 1 0) (X 1 1) (Y 0 0) (Y 0 1) (Y 1 0) (Y 1 1) (Z 0 0) (Z 0 1) (Z 1 0) (Z 1 1) :=
  sum_mix (aMe_nn a) ..
theorem ipA (b i j x z f g) : ip1 (ap f (fn b x z i)) (ap g (fn b x z j)) = ∑ _k ∈ range 1, 1 *
    let X := JF b 0 (bI b i 0) (bI b j 0) x 0 0
    let Y := JF b 0 (bI b i 1) (bI b j 1) 0 0 0
    let Z := JF b 1 (bI b i 2) (bI b j 2) z 0 0
    mix f g (X 0 0) (X 0 1) (X 1 0) (X 1 1) (Y 0 0) (Y 0 1) (Y 1 0) (Y 1 1) (Z 0 0) (Z 0 1) (Z 1 0) (Z 1 1) := by
  simpa [ip1] using (hi_mix le_rfl b i j x z 0 0 f g).2
@[simp] theorem ite10 {p : Prop} [Decidable p] : (if p then 1 else 0 : ℕ) = 1 ↔ p := by split_ifs <;> simp [*]
theorem sameF_fn {b i x z b2 j dx dz} (h : sameF b i x z b2 j dx dz = 1) :
    fn b x z i = fun y => fn b2 0 0 j (y - P3 dx dz) := by
  rw [sameF, ite10] at h
  --> h : ∀ ax < 3, bE b (ax / 2) (bI b i ax) = bE b2 (ax / 2) (bI b2 j ax) ∧ bO b (ax / 2) (bI b i ax) = bO b2 (ax / 2) (bI b2 j ax) ∧ bC b (ax / 2) (bI b i ax) (pt x z ax) = bC b2 (ax / 2) (bI b2 j ax) 0 + pt dx dz ax
  ext y
  --> y : Space  ⊢ fn b x z i y = fn b2 0 0 j (y - P3 dx dz)
  simp only [fn, G3, h 0 (by omega), h 1 (by omega), h 2 (by omega)]
  simp [t3, g1, pt, P3, sub_add_eq_sub_sub_swap]

/-! two electrons -/
theorem hi_shear {f g : ℝ → ℝ} {u v : ℝ} (h : HI f u) (k : HI g v) (a b : ℝ) :
    HI (fun z : ℝ × ℝ => f z.1 * g (z.2 - (a * z.1 + b))) (u * v) := by
  have : HI (fun z : ℝ × ℝ => f z.1 * g z.2) (u * v) := ⟨h.1.mul_prod k.1, by rw [← h.2, ← k.2]; /-> ⊢ ∫ (x : ℝ × ℝ), (fun z => f z.1 * g z.2) x = (∫ (x : ℝ), f x) * ∫ (x : ℝ), g x -/ exact integral_prod_mul f g⟩
  exact this.comp (g := fun z : ℝ × ℝ => (z.1, z.2 - (a * z.1 + b)))
    ((MeasurePreserving.id volume).skew_product (g := fun x y : ℝ => y - (a * x + b)) (by fun_prop)
    (.of_forall fun x => (measurePreserving_sub_right volume _).map_eq))
theorem hi_gmom {p : ℝ} (hp : 0 < p) (n : ℕ) : HI (fun x : ℝ => x ^ n * exp (-p * x ^ 2)) (√(π / p) * gmom n (1 / p * 0.5)) :=
  (hi_mom hp n 0 0 0).cg (by simp) rfl
theorem two_pos' {a e b : ℝ} (ha : 0.3584 < a) (he : 0.3584 < e) (hb : b ≤ 0.1792) : 0 < e - b ∧ 0 < a - b - b * b / (e - b) := by
  have h : 0 < e - b := by linarith
  refine ⟨h, ?_⟩
  --> ⊢ 0 < a - b - b * b / (e - b)
  rw [sub_pos, div_lt_iff₀ h]
  --> ⊢ b * b < (a - b) * (e - b)
  nlinarith [mul_pos (show 0 < a by linarith) (show 0 < e - 2 * b by linarith), mul_pos (show 0 < e by linarith) (show 0 < a - 2 * b by linarith)]
theorem hi_twoX {a e b : ℝ} (ha : 0.3584 < a) (he : 0.3584 < e) (hb : b ≤ 0.1792) (m n : ℕ) :
    HI (fun z : ℝ × ℝ => exp (b * (z.1 - z.2) ^ 2) * (g1 a 0 m z.1 * g1 e 0 n z.2)) (twoX a e b m n) := by
  obtain ⟨h1, h2⟩ := two_pos' ha he hb
  --> h1 : 0 < e - b;  h2 : 0 < a - b - b * b / (e - b)
  refine (HI.sum (range (n + 1)) fun j => (hi_shear (hi_gmom h2 (m + j)) (hi_gmom h1 (n - j)) (-b / (e - b)) 0).mul
    (n.choose j * (-b / (e - b)) ^ j)).cg (fun ⟨x, y⟩ => ?_) ?_
  --> x✝ : ℝ × ℝ;  x y : ℝ
  --> ⊢ ∑ i ∈ range (n + 1), ↑(n.choose i) * (-b / (e - b)) ^ i * ((x, y).1 ^ (m + i) * rexp (-(a - b - b * b / (e - b)) * (x, y).1 ^ 2) * (((x, y).2 - (-b / (e - b) * (x, y).1 + 0)) ^ (n - i) * rexp (-(e - b) * ((x, y).2 - (-b / (e - b) * (x, y).1 + 0)) ^ 2))) = rexp (b * ((x, y).1 - (x, y).2) ^ 2) * (g1 a 0 m (x, y).1 * g1 e 0 n (x, y).2)
  · have : exp (b * (x - y) ^ 2) * (g1 a 0 m x * g1 e 0 n y) = (-b / (e - b) * x + (y - (-b / (e - b) * x + 0))) ^ n * (x ^ m *
        (exp (-(a - b - b * b / (e - b)) * x ^ 2) * exp (-(e - b) * (y - (-b / (e - b) * x + 0)) ^ 2))) := by
      rw [← exp_add, show -(a - b - b * b / (e - b)) * x ^ 2 + -(e - b) * (y - (-b / (e - b) * x + 0)) ^ 2 =
        b * (x - y) ^ 2 + -a * x ^ 2 + -e * y ^ 2 by field_simp; /-> ⊢ -(((a - b) * (e - b) - b ^ 2) * x ^ 2) + -((e - b) * y - (-(b * x) + (e - b) * 0)) ^ 2 = (e - b) * (b * (x - y) ^ 2 + -(a * x ^ 2) + -(e * y ^ 2)) -/ ring]
      --> ⊢ … = … * (x ^ m * rexp (b * (x - y) ^ 2 + -a * x ^ 2 + -e * y ^ 2))
      simp [g1, exp_add]; /-> ⊢ rexp (b * (x - y) ^ 2) * (x ^ m * rexp (-(a * x ^ 2)) * (y ^ n * rexp (-(e * y ^ 2)))) = y ^ n * (x ^ m * (rexp (b * (x - y) ^ 2) * rexp (-(a * x ^ 2)) * rexp (-(e * y ^ 2)))) -/ ring
    dsimp only; rw [this, add_pow, sum_mul]
    refine sum_congr rfl fun j _ => ?_
    --> j : ℕ;  x✝ : j ∈ range (n + 1)
    --> ⊢ ↑(n.choose j) * (-b / (e - b)) ^ j * (x ^ (m + j) * rexp (-(a - b - b * b / (e - b)) * x ^ 2) * ((y - (-b / (e - b) * x + 0)) ^ (n - j) * rexp (-(e - b) * (y - (-b / (e - b) * x + 0)) ^ 2))) = (-b / (e - b) * x) ^ j * (y - (-b / (e - b) * x + 0)) ^ (n - j) * ↑(n.choose j) * (x ^ m * (rexp (-(a - b - b * b / (e - b)) * x ^ 2) * rexp (-(e - b) * (y - (-b / (e - b) * x + 0)) ^ 2)))
    rw [mul_pow, pow_add]; /-> ⊢ ↑(n.choose j) * (-b / (e - b)) ^ j * (x ^ m * x ^ j * … * …) = (-b / (e - b)) ^ j * x ^ j * … * ↑(n.choose j) * … -/ ac_rfl
  --> ⊢ ∑ i ∈ range (n + 1), ↑(n.choose i) * (-b / (e - b)) ^ i * (√(π / (a - b - b * b / (e - b))) * gmom (m + i) (1 / (a - b - b * b / (e - b)) * 0.5) * (√(π / (e - b)) * gmom (n - i) (1 / (e - b) * 0.5))) = twoX a e b m n
  · simp only [twoX, mul_sum]; /-> ⊢ … = ∑ i ∈ range (n + 1), √(π / (e - b)) * √(π / (a - b - b * b / (e - b))) * (↑(n.choose i) * (-b / (e - b)) ^ i * gmom (n - i) (1 / (e - b) * 0.5) * gmom (m + i) (1 / (a - b - b * b / (e - b)) * 0.5)) -/ exact sum_congr rfl fun j _ => by ac_rfl
theorem twoX_odd {a e b : ℝ} (ha : 0.3584 < a) (he : 0.3584 < e) (hb : b ≤ 0.1792) {m n : ℕ} (h : ¬(m + n) % 2 = 0) :
    twoX a e b m n = 0 := by
  have H := hi_twoX ha he hb m n
  --> H : HI (fun z => rexp (b * (z.1 - z.2) ^ 2) * (g1 a 0 m z.1 * g1 e 0 n z.2)) (twoX a e b m n)
  have o : (-1 : ℝ) ^ m * (-1) ^ n = -1 := by rw [← pow_add]; /-> ⊢ (-1) ^ (m + n) = -1 -/ exact Odd.neg_one_pow (Nat.odd_iff.2 (by omega))
  have := ((H.comp (g := Prod.map Neg.neg Neg.neg) ((Measure.measurePreserving_neg volume).prod (Measure.measurePreserving_neg volume))).cg
    (fun z => ?_) rfl).2.symm.trans (H.mul (-1)).2
  --> this : twoX a e b m n = -1 * twoX a e b m n
  · linarith
  --> z : ℝ × ℝ
  --> ⊢ rexp (b * ((Prod.map Neg.neg Neg.neg z).1 - (Prod.map Neg.neg Neg.neg z).2) ^ 2) * (g1 a 0 m (Prod.map Neg.neg Neg.neg z).1 * g1 e 0 n (Prod.map Neg.neg Neg.neg z).2) = -1 * (rexp (b * (z.1 - z.2) ^ 2) * (g1 a 0 m z.1 * g1 e 0 n z.2))
  rw [← o]; simp only [g1, Prod.map, sub_zero, neg_sq, neg_sub_neg, neg_pow z.1 m, neg_pow z.2 n]; /-> ⊢ rexp (b * (z.2 - z.1) ^ 2) * ((-1) ^ m * z.1 ^ m * rexp (-a * z.1 ^ 2) * ((-1) ^ n * z.2 ^ n * rexp (-e * z.2 ^ 2))) = (-1) ^ m * (-1) ^ n * (rexp (b * (z.1 - z.2) ^ 2) * (z.1 ^ m * rexp (-a * z.1 ^ 2) * (z.2 ^ n * rexp (-e * z.2 ^ 2)))) -/ ring_nf
theorem hi_twoZ {a e b : ℝ} (ha : 0.3584 < a) (he : 0.3584 < e) (hb : b ≤ 0.1792) (P Q : ℝ) :
    HI (fun z : ℝ × ℝ => exp (b * (z.1 - z.2) ^ 2) * (g1 a P 0 z.1 * g1 e Q 0 z.2)) (twoZ a P e Q b) := by
  obtain ⟨h1, h2⟩ := two_pos' ha he hb
  --> h1 : 0 < e - b;  h2 : 0 < a - b - b * b / (e - b)
  unfold twoZ; extract_lets p
  --> p : ℝ  ⊢ HI … (√(π / (e - b)) * √(π / p) * rexp (b * a * e / (p * (e - b)) * (P - Q) ^ 2))
  have hp : 0 < p := h2
  have ea : a = p + b + b * b / (e - b) := by simp only [p]; /-> ⊢ a = a - b - b * b / (e - b) + b + b * b / (e - b) -/ ring
  clear_value p
  have G : ∀ p, 0 < p → HI (fun x : ℝ => exp (-p * x ^ 2)) √(π / p) := fun p h => ⟨integrable_exp_neg_mul_sq h, integral_gaussian p⟩
  refine ((hi_shear ((G p hp).shift ((a * P - b * e * Q / (e - b)) / p)) (G _ h1) (-b / (e - b)) (e * Q / (e - b))).mul
    (exp (b * a * e / (p * (e - b)) * (P - Q) ^ 2))).cg (fun z => ?_) (by ring)
  --> z : ℝ × ℝ
  --> ⊢ … * (rexp (-p * (z.1 - (a * P - b * e * Q / (e - b)) / p) ^ 2) * rexp (-(e - b) * (z.2 - (-b / (e - b) * z.1 + e * Q / (e - b))) ^ 2)) = rexp (b * (z.1 - z.2) ^ 2) * (g1 a P 0 z.1 * g1 e Q 0 z.2)
  simp only [g1, pow_zero, one_mul, ← exp_add]; congr 1; rw [ea]; field_simp; /-> ⊢ b * e * ((p + b) * (e - b) + b ^ 2) * (P - Q) ^ 2 + (-(p * (e - b) * z.1 - (((p + b) * (e - b) + b ^ 2) * P - b * e * Q)) ^ 2 + -(p * (e - b) * ((e - b) * z.2 - (-(b * z.1) + e * Q)) ^ 2)) = p * (e - b) * (b * (e - b) * (z.1 - z.2) ^ 2 + (-(((p + b) * (e - b) + b ^ 2) * (z.1 - P) ^ 2) + -(e * (e - b) * (z.2 - Q) ^ 2))) -/ ring
def Mfun (s : ℝ) : ℝ := ∑ j ∈ range wN, wc j * exp ((0.1792 - wE j) * s)
def gf (c k : ℕ) := fn (cB c) 0 0 (cNV c + k)
def GOK (c k : ℕ) : Prop := oP c k 0 = 0 ∧ oP c k 1 = 0 ∧ oO c k 2 = 0 ∧ ∀ ax < 3, 0.1792 < oE c k ax
theorem gf_mul {c p r} (hp : GOK c p) (hr : GOK c r) (y : Space) : gf c p y * gf c r y = oK c p r *
    t3 (g1 (oE c p 0 + oE c r 0) 0 (oO c p 0 + oO c r 0)) (g1 (oE c p 1 + oE c r 1) 0 (oO c p 1 + oO c r 1))
      (g1 (oE c p 2 + oE c r 2) (oZ c p r) 0) y := by
  have e : ∀ p, gf c p = G3 (oE c p) (oP c p) (oO c p) := fun p => by simp [gf, fn, G3, oE, oP, oO, pt]
  have m : ∀ a b m n x, g1 (a + b) 0 (m + n) x = g1 a 0 m x * g1 b 0 n x := by
    intros; simp only [g1, neg_add, add_mul, exp_add]; /-> a✝ b✝ x✝ : ℝ  ⊢ (x✝ - 0) ^ (m✝ + n✝) * (rexp (-a✝ * (x✝ - 0) ^ 2) * rexp (-b✝ * (x✝ - 0) ^ 2)) = (x✝ - 0) ^ m✝ * rexp (-a✝ * (x✝ - 0) ^ 2) * ((x✝ - 0) ^ n✝ * rexp (-b✝ * (x✝ - 0) ^ 2)) -/ ring
  have : 0 < oE c p 2 + oE c r 2 := add_pos (bE_pos ..) (bE_pos ..)
  have z : oK c p r * g1 (oE c p 2 + oE c r 2) (oZ c p r) 0 (y 2) = g1 (oE c p 2) (oP c p 2) 0 (y 2) * g1 (oE c r 2) (oP c r 2) 0 (y 2) := by
    simp only [oK, oZ, g1, pow_zero, one_mul, ← exp_add]; congr 1; field_simp; /-> ⊢ -(oE c p 2 * oE c r 2 * (oP c p 2 - oP c r 2) ^ 2) + -((oE c p 2 + oE c r 2) * y.ofLp 2 - (oE c p 2 * oP c p 2 + oE c r 2 * oP c r 2)) ^ 2 = (oE c p 2 + oE c r 2) * (-(oE c p 2 * (y.ofLp 2 - oP c p 2) ^ 2) + -(oE c r 2 * (y.ofLp 2 - oP c r 2) ^ 2)) -/ ring
  simp only [e, G3, t3, hp.1, hp.2.1, hp.2.2.1, hr.1, hr.2.1, hr.2.2.1]
  rw [mul_left_comm (oK c p r), z, m, m]; ring
theorem hi_oM {c p q r s} (hp : GOK c p) (hq : GOK c q) (hr : GOK c r) (hs : GOK c s) :
    HI (fun z : Space × Space => Mfun (‖z.1 - z.2‖ ^ 2) * (gf c p z.1 * gf c r z.1 * (gf c q z.2 * gf c s z.2))) (oM c p q r s) := by
  have A : ∀ ax < 3, 0.3584 < oE c p ax + oE c r ax := fun ax h => by linarith [hp.2.2.2 ax h, hr.2.2.2 ax h]
  have B : ∀ ax < 3, 0.3584 < oE c q ax + oE c s ax := fun ax h => by linarith [hq.2.2.2 ax h, hs.2.2.2 ax h]
  have C : ∀ j, 0.1792 - wE j ≤ 0.1792 := fun j => by linarith [wE_nn j]
  have X := fun ax h j => hi_twoX (A ax h) (B ax h) (C j) (oO c p ax + oO c r ax) (oO c q ax + oO c s ax)
  --> X : ∀ ax < 3, ∀ (j : ℕ), HI (fun z => rexp ((0.1792 - wE j) * (z.1 - z.2) ^ 2) * (g1 (oE c p ax + oE c r ax) 0 (oO c p ax + oO c r ax) z.1 * g1 (oE c q ax + oE c s ax) 0 (oO c q ax + oO c s ax) z.2)) (twoX (oE c p ax + oE c r ax) (oE c q ax + oE c s ax) (0.1792 - wE j) (oO c p ax + oO c r ax) (oO c q ax + oO c s ax))
  have mp : MeasurePreserving (fun (z : Space × Space) (i : Fin 3) => (z.1 i, z.2 i)) :=
    (volume_measurePreserving_arrowProdEquivProdArrow ℝ ℝ (Fin 3)).symm.comp
      ((PiLp.volume_preserving_ofLp (Fin 3)).prod (PiLp.volume_preserving_ofLp (Fin 3)))
  refine ((HI.sum (range wN) fun j => ((hi_pi (X 0 (by omega) j) (X 1 (by omega) j)
    (hi_twoZ (A 2 (by omega)) (B 2 (by omega)) (C j) (oZ c p r) (oZ c q s))).comp mp).mul (wc j)).mul (oK c p r * oK c q s)).cg (fun z => ?_) ?_
  --> z : Space × Space  ⊢ (long)
  · rw [gf_mul hp hr, gf_mul hq hs, Mfun, sum_mul, mul_sum]
    refine sum_congr rfl fun j _ => ?_
    --> j : ℕ;  x✝ : j ∈ range wN  ⊢ (long)
    simp only [nsq, mul_add, exp_add, t3, PiLp.sub_apply]; ac_rfl
  --> ⊢ oK c p r * oK c q s * ∑ i ∈ range wN, wc i * (twoX (oE c p 0 + oE c r 0) (oE c q 0 + oE c s 0) (0.1792 - wE i) (oO c p 0 + oO c r 0) (oO c q 0 + oO c s 0) * twoX (oE c p 1 + oE c r 1) (oE c q 1 + oE c s 1) (0.1792 - wE i) (oO c p 1 + oO c r 1) (oO c q 1 + oO c s 1) * twoZ (oE c p 2 + oE c r 2) (oZ c p r) (oE c q 2 + oE c s 2) (oZ c q s) (0.1792 - wE i)) = oM c p q r s
  unfold oM; split_ifs with h
  --> h : oEven c p q r s 0 = 1 ∧ oEven c p q r s 1 = 1
  --> ⊢ … = oK c p r * oK c q s * ∑ j ∈ range wN, wc j * (oX c p q r s 0 (0.1792 - wE j) * oX c p q r s 1 (0.1792 - wE j) * twoZ (oE c p 2 + oE c r 2) (oZ c p r) (oE c q 2 + oE c s 2) (oZ c q s) (0.1792 - wE j))
  · rfl
  --> h : ¬(oEven c p q r s 0 = 1 ∧ oEven c p q r s 1 = 1)
  --> ⊢ oK c p r * oK c q s * ∑ i ∈ range wN, wc i * (twoX (oE c p 0 + oE c r 0) (oE c q 0 + oE c s 0) (0.1792 - wE i) (oO c p 0 + oO c r 0) (oO c q 0 + oO c s 0) * twoX (oE c p 1 + oE c r 1) (oE c q 1 + oE c s 1) (0.1792 - wE i) (oO c p 1 + oO c r 1) (oO c q 1 + oO c s 1) * twoZ (oE c p 2 + oE c r 2) (oZ c p r) (oE c q 2 + oE c s 2) (oZ c q s) (0.1792 - wE i)) = 0
  simp only [oEven, ite10, not_and_or] at h
  --> h : ¬(oO c p 0 + oO c r 0 + (oO c q 0 + oO c s 0)) % 2 = 0 ∨ ¬(oO c p 1 + oO c r 1 + (oO c q 1 + oO c s 1)) % 2 = 0
  rcases h with h | h
  --> h : ¬(oO c p 0 + oO c r 0 + (oO c q 0 + oO c s 0)) % 2 = 0
  · simp [twoX_odd (A 0 (by omega)) (B 0 (by omega)) (C _) h]
  --> h : ¬(oO c p 1 + oO c r 1 + (oO c q 1 + oO c s 1)) % 2 = 0
  · simp [twoX_odd (A 1 (by omega)) (B 1 (by omega)) (C _) h]
theorem oS_eq (c p r) : oS c p r = ip1 (gf c p) (gf c r) := by
  refine Eq.trans ?_ (ipA _ _ _ 0 0 0 0).symm
  --> ⊢ oS c p r = ∑ _k ∈ range 1, 1 * have X := JF (cB c) 0 (bI (cB c) (cNV c + p) 0) (bI (cB c) (cNV c + r) 0) 0 0 0; have Y := JF (cB c) 0 (bI (cB c) (cNV c + p) 1) (bI (cB c) (cNV c + r) 1) 0 0 0; have Z := JF (cB c) 1 (bI (cB c) (cNV c + p) 2) (bI (cB c) (cNV c + r) 2) 0 0 0; mix 0 0 (X 0 0) (X 0 1) (X 1 0) (X 1 1) (Y 0 0) (Y 0 1) (Y 1 0) (Y 1 1) (Z 0 0) (Z 0 1) (Z 1 0) (Z 1 1)
  simp [oS, prod_range_succ, mix, JP]
end LB
end
end

-- Module Ldl
section
noncomputable section
namespace LB
open QM Numerics Real Finset
def QF (m : ℕ) (K : ℕ → ℕ → ℝ) (x : ℕ → ℝ) : ℝ := ∑ i ∈ range m, ∑ j ∈ range m, x i * K i j * x j
def Rep (m : ℕ) (x : ℕ → ℝ) (K : ℕ → ℕ → ℝ) (v : ℝ) : Prop := (∀ i j, K i j = K j i) ∧ QF m K x = v
section
variable {m : ℕ} {x : ℕ → ℝ} {K L : ℕ → ℕ → ℝ} {u v : ℝ}
theorem Rep.add (h : Rep m x K u) (k : Rep m x L v) : Rep m x (fun i j => K i j + L i j) (u + v) :=
  ⟨fun i j => by simp only [h.1 i j, k.1 i j], by simp only [← h.2, ← k.2, QF, mul_add, add_mul, sum_add_distrib]⟩
theorem Rep.sub (h : Rep m x K u) (k : Rep m x L v) : Rep m x (fun i j => K i j - L i j) (u - v) :=
  ⟨fun i j => by simp only [h.1 i j, k.1 i j], by simp only [← h.2, ← k.2, QF, mul_sub, sub_mul, sum_sub_distrib]⟩
theorem Rep.mul (h : Rep m x K u) (c : ℝ) : Rep m x (fun i j => c * K i j) (c * u) :=
  ⟨fun i j => by simp only [h.1 i j], by simp only [← h.2, QF, mul_sum]; congr! 2; /-> a✝¹ : x✝¹ ∈ range m;  a✝ : x✝ ∈ range m  ⊢ x x✝¹ * (c * K x✝¹ x✝) * x x✝ = c * (x x✝¹ * K x✝¹ x✝ * x x✝) -/ ring⟩
theorem Rep.div (h : Rep m x K u) (c : ℝ) : Rep m x (fun i j => K i j / c) (u / c) := by
  simpa only [div_eq_inv_mul] using h.mul c⁻¹
theorem Rep.cg (h : Rep m x K u) (e : ∀ i j, K i j = L i j) (e2 : u = v) : Rep m x L v := by
  rwa [← funext₂ e, ← e2]
theorem Rep.sum {K : ℕ → ℕ → ℕ → ℝ} {u : ℕ → ℝ} (h : ∀ r, Rep m x (K r) (u r)) (n : ℕ) :
    Rep m x (fun i j => ∑ r ∈ range n, K r i j) (∑ r ∈ range n, u r) := by
  induction n with
  --> ⊢ Rep m x (fun i j => ∑ r ∈ range 0, K r i j) (∑ r ∈ range 0, u r)
  | zero => simp [Rep, QF]
  --> ih : Rep m x (fun i j => ∑ r ∈ range n, K r i j) (∑ r ∈ range n, u r)
  --> ⊢ Rep m x (fun i j => ∑ r ∈ range (n + 1), K r i j) (∑ r ∈ range (n + 1), u r)
  | succ n ih => simpa only [sum_range_succ] using ih.add (h n)
end
theorem rep_sq (m x) (B : ℕ → ℝ) : Rep m x (fun i j => B i * B j) ((∑ j ∈ range m, B j * x j) ^ 2) :=
  ⟨fun i j => mul_comm .., by rw [sq, sum_mul_sum, QF]; congr! 2; /-> a✝¹ : x✝¹ ∈ range m;  a✝ : x✝ ∈ range m  ⊢ x x✝¹ * (B x✝¹ * B x✝) * x x✝ = B x✝¹ * x x✝¹ * (B x✝ * x x✝) -/ ring⟩
theorem rep_id (m x) : Rep m x (fun i j => if i = j then 1 else 0) (∑ j ∈ range m, x j ^ 2) :=
  ⟨fun i j => by simp only [eq_comm], sum_congr rfl fun i hi => by simp [mem_range.1 hi, sq]⟩
theorem rep_con (m x n) (L G : ℕ → ℕ → ℝ) (hG : ∀ i j, G i j = G j i) :
    Rep m x (fun i j => ∑ k ∈ range n, L k i * ∑ l ∈ range n, G k l * L l j) (QF n G fun k => ∑ j ∈ range m, L k j * x j) := by
  refine ⟨fun i j => ?_, ?_⟩
  --> i j : ℕ  ⊢ … i j = (fun i j => ∑ k ∈ range n, L k i * ∑ l ∈ range n, G k l * L l j) j i
  · simp only [mul_sum]; rw [sum_comm]; congr! 2 with k _ l; rw [hG]; /-> k : ℕ;  a✝¹ : k ∈ range n;  l : ℕ;  a✝ : l ∈ range n  ⊢ L l i * (G k l * L k j) = L k j * (G k l * L l i) -/ ring
  --> ⊢ QF m … x = QF n G fun k => ∑ j ∈ range m, L k j * x j
  simp only [QF, sum_mul]; simp only [mul_sum]; simp only [sum_mul]
  --> ⊢ ∑ x_1 ∈ range m, ∑ x_2 ∈ range m, ∑ x_3 ∈ range n, ∑ i ∈ range n, x x_1 * (L x_3 x_1 * (G x_3 i * L i x_2)) * x x_2 = ∑ x_1 ∈ range n, ∑ x_2 ∈ range n, ∑ x_3 ∈ range m, ∑ i ∈ range m, L x_1 x_3 * x x_3 * G x_1 x_2 * (L x_2 i * x i)
  rw [← sum_product', sum_comm]; congr! 1; rw [sum_comm]; congr! 1; rw [sum_product]; congr! 2; /-> a✝³ : x✝³ ∈ range n;  a✝² : x✝² ∈ range n;  a✝¹ : x✝¹ ∈ range m;  a✝ : x✝ ∈ range m  ⊢ x (x✝¹, x✝).1 * (L x✝³ (x✝¹, x✝).1 * (G x✝³ x✝² * L x✝² (x✝¹, x✝).2)) * x (x✝¹, x✝).2 = L x✝³ x✝¹ * x x✝¹ * G x✝³ x✝² * (L x✝² x✝ * x x✝) -/ ring
theorem QF_congr {n G} {x y : ℕ → ℝ} (h : ∀ i < n, x i = y i) : QF n G x = QF n G y :=
  sum_congr rfl fun i hi => sum_congr rfl fun j hj => by rw [h i (mem_range.1 hi), h j (mem_range.1 hj)]
def PSDu (m : ℕ) (E : ℕ → ℕ → ℝ) : Prop := ∀ x K v, Rep m x K v → (∀ i j, i ≤ j → j < m → K i j = E i j) → 0 ≤ v
def Sw (E : ℕ → ℕ → ℝ) (k : ℕ) (P : ℕ → ℕ → ℝ) : Prop := ∀ i j, P i j = E i j - ∑ l ∈ range (min i k), P l i / P l l * P l j
theorem sw0 (E) : Sw E 0 E := by simp [Sw]
theorem Sw.step {E k P} (h : Sw E k P) (Q : ℕ → ℕ → ℝ) (k' : ℕ) (hk : k' = k + 1)
    (e : Q = fun i j => if i ≤ k then P i j else P i j - P k i / P k k * P k j) : Sw E k' Q := by
  intro i j
  --> i j : ℕ  ⊢ Q i j = E i j - ∑ l ∈ range (min i k'), Q l i / Q l l * Q l j
  rw [sum_congr rfl (g := fun l => P l i / P l l * P l j) fun l hl => by
    --> l : ℕ;  hl : l ∈ range (min i k')  ⊢ Q l i / Q l l * Q l j = P l i / P l l * P l j
    have : l ≤ k := by have := mem_range.1 hl; /-> this : l < min i k' -/ omega
    simp [e, this], e]
  --> ⊢ (fun i j => if i ≤ k then P i j else P i j - P k i / P k k * P k j) i j = E i j - ∑ l ∈ range (min i k'), P l i / P l l * P l j
  dsimp only; split_ifs with hi
  --> hi : i ≤ k  ⊢ P i j = E i j - ∑ l ∈ range (min i k'), P l i / P l l * P l j
  · rw [h i j, show min i k' = min i k by omega]
  --> hi : ¬i ≤ k  ⊢ P i j - P k i / P k k * P k j = E i j - ∑ l ∈ range (min i k'), P l i / P l l * P l j
  · rw [h i j, show min i k' = k + 1 by omega, show min i k = k by omega, sum_range_succ]; /-> ⊢ E i j - ∑ l ∈ range k, P l i / P l l * P l j - P k i / P k k * P k j = E i j - (∑ x ∈ range k, P x i / P x x * P x j + P k i / P k k * P k j) -/ ring
theorem Sw.block {E P m} (h : Sw E 15 P) (hp : ∀ k < min 16 m, 0 < P k k) (N : ℕ → ℕ → ℝ)
    (e : N = fun i j => if i ≤ j then E (i + 16) (j + 16) - ∑ k ∈ range 16, P k (i + 16) / P k k * P k (j + 16) else 0)
    (m' : ℕ) (hm : m' = m - 16) (hN : PSDu m' N) : PSDu m E := by
  intro x K v hK hE
  --> x : ℕ → ℝ;  K : ℕ → ℕ → ℝ;  v : ℝ;  hK : Rep m x K v;  hE : ∀ (i j : ℕ), i ≤ j → j < m → K i j = E i j
  --> ⊢ 0 ≤ v
  subst hm
  --> hN : PSDu (m - 16) N
  have R := hK.sub (Rep.sum (fun l => (rep_sq m x fun j => if l ≤ j then P l j else 0).div (P l l)) 16)
  --> R : Rep m x (fun i j => K i j - ∑ r ∈ range 16, ((if r ≤ i then P r i else 0) * if r ≤ j then P r j else 0) / P r r) (v - ∑ r ∈ range 16, (∑ j ∈ range m, (if r ≤ j then P r j else 0) * x j) ^ 2 / P r r)
  generalize hL : (fun i j => K i j - _) = L at R
  --> L : ℕ → ℕ → ℝ
  --> hL : (fun i j => K i j - ∑ r ∈ range 16, ((if r ≤ i then P r i else 0) * if r ≤ j then P r j else 0) / P r r) = L
  --> R : Rep m x L (v - ∑ r ∈ range 16, (∑ j ∈ range m, (if r ≤ j then P r j else 0) * x j) ^ 2 / P r r)
  have z : ∀ i j, i ≤ j → j < m → i < 16 → L i j = 0 := by
    intro i j ij hj hi
    --> i j : ℕ;  ij : i ≤ j;  hj : j < m;  hi : i < 16
    rw [← hL]; dsimp only
    --> ⊢ K i j - ∑ r ∈ range 16, ((if r ≤ i then P r i else 0) * if r ≤ j then P r j else 0) / P r r = 0
    rw [← sum_subset (range_subset_range.2 (show i + 1 ≤ 16 from hi)) (fun l _ hl => by
      --> l : ℕ;  x✝ : l ∈ range 16;  hl : l ∉ range (i + 1)
      --> ⊢ ((if l ≤ i then P l i else 0) * if l ≤ j then P l j else 0) / P l l = 0
      have : ¬l ≤ i := by rw [mem_range] at hl; /-> hl : ¬l < i + 1 -/ omega
      simp [this]), sum_congr rfl (g := fun l => P l i / P l l * P l j) fun l hl => by
      --> l : ℕ;  hl : l ∈ range (i + 1)
      --> ⊢ ((if l ≤ i then P l i else 0) * if l ≤ j then P l j else 0) / P l l = P l i / P l l * P l j
      have : l ≤ i := by rw [mem_range] at hl; /-> hl : l < i + 1 -/ omega
      rw [if_pos this, if_pos (this.trans ij)]; ring, sum_range_succ, div_self (hp i (by omega)).ne', hE i j ij hj, h i j,
      show min i 15 = i by omega]
    --> ⊢ E i j - (∑ x ∈ range i, P x i / P x x * P x j + 1 * (E i j - ∑ l ∈ range i, P l i / P l l * P l j)) = 0
    ring
  have z1 : ∀ i j, i < m → j < m → i < 16 ∨ j < 16 → L i j = 0 := fun i j _ _ _ => by
    --> i j : ℕ;  x✝² : i < m;  x✝¹ : j < m;  x✝ : i < 16 ∨ j < 16  ⊢ L i j = 0
    rcases le_total i j with h | h
    --> h : i ≤ j
    · exact z i j h ‹_› (by omega)
    --> h : j ≤ i
    · rw [R.1]; /-> ⊢ L j i = 0 -/ exact z j i h ‹_› (by omega)
  have a : 0 ≤ QF m L x := by
    rcases le_total m 16 with hm | hm
    --> hm : m ≤ 16
    · refine sum_nonneg fun i hi => sum_nonneg fun j hj => ?_
      --> i : ℕ;  hi : i ∈ range m;  j : ℕ;  hj : j ∈ range m  ⊢ 0 ≤ x i * L i j * x j
      rw [mem_range] at hi hj; /-> hi : i < m;  hj : j < m -/ simp [z1 i j hi hj (by omega)]
    --> hm : 16 ≤ m
    obtain ⟨n, rfl⟩ := Nat.exists_eq_add_of_le hm
    --> n : ℕ;  hp : ∀ k < min 16 (16 + n), 0 < P k k;  hK : Rep (16 + n) x K v
    --> hE : ∀ (i j : ℕ), i ≤ j → j < 16 + n → K i j = E i j;  hN : PSDu (16 + n - 16) N
    --> R : Rep (16 + n) x L (v - ∑ r ∈ range 16, (∑ j ∈ range (16 + n), (if r ≤ j then P r j else 0) * x j) ^ 2 / P r r)
    --> z : ∀ (i j : ℕ), i ≤ j → j < 16 + n → i < 16 → L i j = 0
    --> z1 : ∀ (i j : ℕ), i < 16 + n → j < 16 + n → i < 16 ∨ j < 16 → L i j = 0;  hm : 16 ≤ 16 + n
    --> ⊢ 0 ≤ QF (16 + n) L x
    refine hN (fun i => x (16 + i)) (fun i j => L (16 + i) (16 + j)) _ ⟨fun _ _ => R.1 _ _, ?_⟩ fun i j ij hj => ?_
    --> ⊢ (QF (16 + n - 16) (fun i j => L (16 + i) (16 + j)) fun i => x (16 + i)) = QF (16 + n) L x
    · rw [QF, QF, sum_range_add, sum_eq_zero (s := range 16), zero_add, Nat.add_sub_cancel_left]
      --> ⊢ ∑ i ∈ range n, ∑ j ∈ range n, x (16 + i) * L (16 + i) (16 + j) * x (16 + j) = ∑ x_1 ∈ range n, ∑ j ∈ range (16 + n), x (16 + x_1) * L (16 + x_1) j * x j
      · refine sum_congr rfl fun i hi => ?_
        --> i : ℕ;  hi : i ∈ range n  ⊢ … = ∑ j ∈ range (16 + n), x (16 + i) * L (16 + i) j * x j
        rw [sum_range_add, sum_eq_zero (s := range 16), zero_add]
        --> ⊢ ∀ x_1 ∈ range 16, x (16 + i) * L (16 + i) x_1 * x x_1 = 0
        intro j hj; rw [mem_range] at hi hj; /-> hi : i < n;  j : ℕ;  hj : j < 16  ⊢ x (16 + i) * L (16 + i) j * x j = 0 -/ rw [z1] <;> first | omega | simp
      --> ⊢ ∀ x_1 ∈ range 16, ∑ j ∈ range (16 + n), x x_1 * L x_1 j * x j = 0
      intro i hi; refine sum_eq_zero fun j hj => ?_
      --> i : ℕ;  hi : i ∈ range 16;  j : ℕ;  hj : j ∈ range (16 + n)  ⊢ x i * L i j * x j = 0
      rw [mem_range] at hi hj; /-> hi : i < 16;  hj : j < 16 + n -/ rw [z1] <;> first | omega | simp
    --> i j : ℕ;  ij : i ≤ j;  hj : j < 16 + n - 16  ⊢ L (16 + i) (16 + j) = N i j
    rw [← hL, e]; dsimp only
    --> ⊢ K (16 + i) (16 + j) - ∑ r ∈ range 16, ((if r ≤ 16 + i then P r (16 + i) else 0) * if r ≤ 16 + j then P r (16 + j) else 0) / P r r = if i ≤ j then E (i + 16) (j + 16) - ∑ k ∈ range 16, P k (i + 16) / P k k * P k (j + 16) else 0
    rw [if_pos ij, hE _ _ (by omega) (by omega), add_comm 16, add_comm 16]; congr! 2 with l hl
    --> l : ℕ;  hl : l ∈ range 16
    --> ⊢ ((if l ≤ i + 16 then P l (i + 16) else 0) * if l ≤ j + 16 then P l (j + 16) else 0) / P l l = P l (i + 16) / P l l * P l (j + 16)
    rw [mem_range] at hl; rw [if_pos (by omega), if_pos (by omega)]; /-> hl : l < 16  ⊢ P l (i + 16) * P l (j + 16) / P l l = P l (i + 16) / P l l * P l (j + 16) -/ ring
  rw [R.2, sub_nonneg] at a
  --> a : ∑ r ∈ range 16, (∑ j ∈ range m, (if r ≤ j then P r j else 0) * x j) ^ 2 / P r r ≤ v
  refine le_trans (sum_nonneg fun l hl => ?_) a
  --> l : ℕ;  hl : l ∈ range 16  ⊢ 0 ≤ (∑ j ∈ range m, (if l ≤ j then P l j else 0) * x j) ^ 2 / P l l
  rw [mem_range] at hl
  --> hl : l < 16
  by_cases hm : l < m
  --> hm : l < m
  · exact div_nonneg (sq_nonneg _) (hp l (by omega)).le
  --> hm : ¬l < m
  rw [sum_eq_zero fun j hj => by rw [mem_range] at hj; rw [if_neg (by omega), zero_mul]]; /-> ⊢ 0 ≤ 0 ^ 2 / P l l -/ simp
theorem psdu0 {m E} (h : m = 0) : PSDu m E := fun x K v hK _ => by simp [← hK.2, QF, h]
set_option maxRecDepth 100000
theorem ldl4 (m : ℕ) (E : ℕ → ℕ → ℝ) (h : (
    let p0x0 (i j : ℕ) : ℝ := if i ≤ 0 then E i j else E i j - E 0 i / E 0 0 * E 0 j
    let p0x1 (i j : ℕ) : ℝ := if i ≤ 1 then p0x0 i j else p0x0 i j - p0x0 1 i / p0x0 1 1 * p0x0 1 j
    let p0x2 (i j : ℕ) : ℝ := if i ≤ 2 then p0x1 i j else p0x1 i j - p0x1 2 i / p0x1 2 2 * p0x1 2 j
    let p0x3 (i j : ℕ) : ℝ := if i ≤ 3 then p0x2 i j else p0x2 i j - p0x2 3 i / p0x2 3 3 * p0x2 3 j
    let p0x4 (i j : ℕ) : ℝ := if i ≤ 4 then p0x3 i j else p0x3 i j - p0x3 4 i / p0x3 4 4 * p0x3 4 j
    let p0x5 (i j : ℕ) : ℝ := if i ≤ 5 then p0x4 i j else p0x4 i j - p0x4 5 i / p0x4 5 5 * p0x4 5 j
    let p0x6 (i j : ℕ) : ℝ := if i ≤ 6 then p0x5 i j else p0x5 i j - p0x5 6 i / p0x5 6 6 * p0x5 6 j
    let p0x7 (i j : ℕ) : ℝ := if i ≤ 7 then p0x6 i j else p0x6 i j - p0x6 7 i / p0x6 7 7 * p0x6 7 j
    let p0x8 (i j : ℕ) : ℝ := if i ≤ 8 then p0x7 i j else p0x7 i j - p0x7 8 i / p0x7 8 8 * p0x7 8 j
    let p0x9 (i j : ℕ) : ℝ := if i ≤ 9 then p0x8 i j else p0x8 i j - p0x8 9 i / p0x8 9 9 * p0x8 9 j
    let p0x10 (i j : ℕ) : ℝ := if i ≤ 10 then p0x9 i j else p0x9 i j - p0x9 10 i / p0x9 10 10 * p0x9 10 j
    let p0x11 (i j : ℕ) : ℝ := if i ≤ 11 then p0x10 i j else p0x10 i j - p0x10 11 i / p0x10 11 11 * p0x10 11 j
    let p0x12 (i j : ℕ) : ℝ := if i ≤ 12 then p0x11 i j else p0x11 i j - p0x11 12 i / p0x11 12 12 * p0x11 12 j
    let p0x13 (i j : ℕ) : ℝ := if i ≤ 13 then p0x12 i j else p0x12 i j - p0x12 13 i / p0x12 13 13 * p0x12 13 j
    let p0x14 (i j : ℕ) : ℝ := if i ≤ 14 then p0x13 i j else p0x13 i j - p0x13 14 i / p0x13 14 14 * p0x13 14 j
    let m0x : ℕ := m - 16
    let l0x (i k : ℕ) : ℝ := p0x14 k (i + 16) / p0x14 k k
    let e0x (i j : ℕ) : ℝ := if i ≤ j then E (i + 16) (j + 16) - ∑ k ∈ range 16, l0x i k * p0x14 k (j + 16) else 0
    let p1x0 (i j : ℕ) : ℝ := if i ≤ 0 then e0x i j else e0x i j - e0x 0 i / e0x 0 0 * e0x 0 j
    let p1x1 (i j : ℕ) : ℝ := if i ≤ 1 then p1x0 i j else p1x0 i j - p1x0 1 i / p1x0 1 1 * p1x0 1 j
    let p1x2 (i j : ℕ) : ℝ := if i ≤ 2 then p1x1 i j else p1x1 i j - p1x1 2 i / p1x1 2 2 * p1x1 2 j
    let p1x3 (i j : ℕ) : ℝ := if i ≤ 3 then p1x2 i j else p1x2 i j - p1x2 3 i / p1x2 3 3 * p1x2 3 j
    let p1x4 (i j : ℕ) : ℝ := if i ≤ 4 then p1x3 i j else p1x3 i j - p1x3 4 i / p1x3 4 4 * p1x3 4 j
    let p1x5 (i j : ℕ) : ℝ := if i ≤ 5 then p1x4 i j else p1x4 i j - p1x4 5 i / p1x4 5 5 * p1x4 5 j
    let p1x6 (i j : ℕ) : ℝ := if i ≤ 6 then p1x5 i j else p1x5 i j - p1x5 6 i / p1x5 6 6 * p1x5 6 j
    let p1x7 (i j : ℕ) : ℝ := if i ≤ 7 then p1x6 i j else p1x6 i j - p1x6 7 i / p1x6 7 7 * p1x6 7 j
    let p1x8 (i j : ℕ) : ℝ := if i ≤ 8 then p1x7 i j else p1x7 i j - p1x7 8 i / p1x7 8 8 * p1x7 8 j
    let p1x9 (i j : ℕ) : ℝ := if i ≤ 9 then p1x8 i j else p1x8 i j - p1x8 9 i / p1x8 9 9 * p1x8 9 j
    let p1x10 (i j : ℕ) : ℝ := if i ≤ 10 then p1x9 i j else p1x9 i j - p1x9 10 i / p1x9 10 10 * p1x9 10 j
    let p1x11 (i j : ℕ) : ℝ := if i ≤ 11 then p1x10 i j else p1x10 i j - p1x10 11 i / p1x10 11 11 * p1x10 11 j
    let p1x12 (i j : ℕ) : ℝ := if i ≤ 12 then p1x11 i j else p1x11 i j - p1x11 12 i / p1x11 12 12 * p1x11 12 j
    let p1x13 (i j : ℕ) : ℝ := if i ≤ 13 then p1x12 i j else p1x12 i j - p1x12 13 i / p1x12 13 13 * p1x12 13 j
    let p1x14 (i j : ℕ) : ℝ := if i ≤ 14 then p1x13 i j else p1x13 i j - p1x13 14 i / p1x13 14 14 * p1x13 14 j
    let m1x : ℕ := m0x - 16
    let l1x (i k : ℕ) : ℝ := p1x14 k (i + 16) / p1x14 k k
    let e1x (i j : ℕ) : ℝ := if i ≤ j then e0x (i + 16) (j + 16) - ∑ k ∈ range 16, l1x i k * p1x14 k (j + 16) else 0
    let p2x0 (i j : ℕ) : ℝ := if i ≤ 0 then e1x i j else e1x i j - e1x 0 i / e1x 0 0 * e1x 0 j
    let p2x1 (i j : ℕ) : ℝ := if i ≤ 1 then p2x0 i j else p2x0 i j - p2x0 1 i / p2x0 1 1 * p2x0 1 j
    let p2x2 (i j : ℕ) : ℝ := if i ≤ 2 then p2x1 i j else p2x1 i j - p2x1 2 i / p2x1 2 2 * p2x1 2 j
    let p2x3 (i j : ℕ) : ℝ := if i ≤ 3 then p2x2 i j else p2x2 i j - p2x2 3 i / p2x2 3 3 * p2x2 3 j
    let p2x4 (i j : ℕ) : ℝ := if i ≤ 4 then p2x3 i j else p2x3 i j - p2x3 4 i / p2x3 4 4 * p2x3 4 j
    let p2x5 (i j : ℕ) : ℝ := if i ≤ 5 then p2x4 i j else p2x4 i j - p2x4 5 i / p2x4 5 5 * p2x4 5 j
    let p2x6 (i j : ℕ) : ℝ := if i ≤ 6 then p2x5 i j else p2x5 i j - p2x5 6 i / p2x5 6 6 * p2x5 6 j
    let p2x7 (i j : ℕ) : ℝ := if i ≤ 7 then p2x6 i j else p2x6 i j - p2x6 7 i / p2x6 7 7 * p2x6 7 j
    let p2x8 (i j : ℕ) : ℝ := if i ≤ 8 then p2x7 i j else p2x7 i j - p2x7 8 i / p2x7 8 8 * p2x7 8 j
    let p2x9 (i j : ℕ) : ℝ := if i ≤ 9 then p2x8 i j else p2x8 i j - p2x8 9 i / p2x8 9 9 * p2x8 9 j
    let p2x10 (i j : ℕ) : ℝ := if i ≤ 10 then p2x9 i j else p2x9 i j - p2x9 10 i / p2x9 10 10 * p2x9 10 j
    let p2x11 (i j : ℕ) : ℝ := if i ≤ 11 then p2x10 i j else p2x10 i j - p2x10 11 i / p2x10 11 11 * p2x10 11 j
    let p2x12 (i j : ℕ) : ℝ := if i ≤ 12 then p2x11 i j else p2x11 i j - p2x11 12 i / p2x11 12 12 * p2x11 12 j
    let p2x13 (i j : ℕ) : ℝ := if i ≤ 13 then p2x12 i j else p2x12 i j - p2x12 13 i / p2x12 13 13 * p2x12 13 j
    let p2x14 (i j : ℕ) : ℝ := if i ≤ 14 then p2x13 i j else p2x13 i j - p2x13 14 i / p2x13 14 14 * p2x13 14 j
    let m2x : ℕ := m1x - 16
    let l2x (i k : ℕ) : ℝ := p2x14 k (i + 16) / p2x14 k k
    let e2x (i j : ℕ) : ℝ := if i ≤ j then e1x (i + 16) (j + 16) - ∑ k ∈ range 16, l2x i k * p2x14 k (j + 16) else 0
    let p3x0 (i j : ℕ) : ℝ := if i ≤ 0 then e2x i j else e2x i j - e2x 0 i / e2x 0 0 * e2x 0 j
    let p3x1 (i j : ℕ) : ℝ := if i ≤ 1 then p3x0 i j else p3x0 i j - p3x0 1 i / p3x0 1 1 * p3x0 1 j
    let p3x2 (i j : ℕ) : ℝ := if i ≤ 2 then p3x1 i j else p3x1 i j - p3x1 2 i / p3x1 2 2 * p3x1 2 j
    let p3x3 (i j : ℕ) : ℝ := if i ≤ 3 then p3x2 i j else p3x2 i j - p3x2 3 i / p3x2 3 3 * p3x2 3 j
    let p3x4 (i j : ℕ) : ℝ := if i ≤ 4 then p3x3 i j else p3x3 i j - p3x3 4 i / p3x3 4 4 * p3x3 4 j
    let p3x5 (i j : ℕ) : ℝ := if i ≤ 5 then p3x4 i j else p3x4 i j - p3x4 5 i / p3x4 5 5 * p3x4 5 j
    let p3x6 (i j : ℕ) : ℝ := if i ≤ 6 then p3x5 i j else p3x5 i j - p3x5 6 i / p3x5 6 6 * p3x5 6 j
    let p3x7 (i j : ℕ) : ℝ := if i ≤ 7 then p3x6 i j else p3x6 i j - p3x6 7 i / p3x6 7 7 * p3x6 7 j
    let p3x8 (i j : ℕ) : ℝ := if i ≤ 8 then p3x7 i j else p3x7 i j - p3x7 8 i / p3x7 8 8 * p3x7 8 j
    let p3x9 (i j : ℕ) : ℝ := if i ≤ 9 then p3x8 i j else p3x8 i j - p3x8 9 i / p3x8 9 9 * p3x8 9 j
    let p3x10 (i j : ℕ) : ℝ := if i ≤ 10 then p3x9 i j else p3x9 i j - p3x9 10 i / p3x9 10 10 * p3x9 10 j
    let p3x11 (i j : ℕ) : ℝ := if i ≤ 11 then p3x10 i j else p3x10 i j - p3x10 11 i / p3x10 11 11 * p3x10 11 j
    let p3x12 (i j : ℕ) : ℝ := if i ≤ 12 then p3x11 i j else p3x11 i j - p3x11 12 i / p3x11 12 12 * p3x11 12 j
    let p3x13 (i j : ℕ) : ℝ := if i ≤ 13 then p3x12 i j else p3x12 i j - p3x12 13 i / p3x12 13 13 * p3x12 13 j
    let p3x14 (i j : ℕ) : ℝ := if i ≤ 14 then p3x13 i j else p3x13 i j - p3x13 14 i / p3x13 14 14 * p3x13 14 j
    let m3x : ℕ := m2x - 16
    let l3x (i k : ℕ) : ℝ := p3x14 k (i + 16) / p3x14 k k
    let e3x (i j : ℕ) : ℝ := if i ≤ j then e2x (i + 16) (j + 16) - ∑ k ∈ range 16, l3x i k * p3x14 k (j + 16) else 0
    if (∀ k : ℕ, k < min 16 m → 0 < p0x14 k k) ∧ (∀ k : ℕ, k < min 16 m0x → 0 < p1x14 k k) ∧ (∀ k : ℕ, k < min 16 m1x → 0 < p2x14 k k) ∧ (∀ k : ℕ, k < min 16 m2x → 0 < p3x14 k k) ∧ m3x = 0 then 1 else 0 : ℕ) = 1) : PSDu m E := by
  extract_lets -merge p0x0 p0x1 p0x2 p0x3 p0x4 p0x5 p0x6 p0x7 p0x8 p0x9 p0x10 p0x11 p0x12 p0x13 p0x14 m0x l0x e0x p1x0 p1x1 p1x2 p1x3 p1x4 p1x5 p1x6 p1x7 p1x8 p1x9 p1x10 p1x11 p1x12 p1x13 p1x14 m1x l1x e1x p2x0 p2x1 p2x2 p2x3 p2x4 p2x5 p2x6 p2x7 p2x8 p2x9 p2x10 p2x11 p2x12 p2x13 p2x14 m2x l2x e2x p3x0 p3x1 p3x2 p3x3 p3x4 p3x5 p3x6 p3x7 p3x8 p3x9 p3x10 p3x11 p3x12 p3x13 p3x14 m3x l3x e3x at h
  --> p0x0 p0x1 p0x2 p0x3 p0x4 p0x5 p0x6 p0x7 p0x8 p0x9 p0x10 p0x11 p0x12 p0x13 p0x14 : ℕ → ℕ → ℝ;  m0x : ℕ
  --> l0x e0x p1x0 p1x1 p1x2 p1x3 p1x4 p1x5 p1x6 p1x7 p1x8 p1x9 p1x10 p1x11 p1x12 p1x13 p1x14 : ℕ → ℕ → ℝ
  --> m1x : ℕ
  --> l1x e1x p2x0 p2x1 p2x2 p2x3 p2x4 p2x5 p2x6 p2x7 p2x8 p2x9 p2x10 p2x11 p2x12 p2x13 p2x14 : ℕ → ℕ → ℝ
  --> m2x : ℕ
  --> l2x e2x p3x0 p3x1 p3x2 p3x3 p3x4 p3x5 p3x6 p3x7 p3x8 p3x9 p3x10 p3x11 p3x12 p3x13 p3x14 : ℕ → ℕ → ℝ
  --> m3x : ℕ;  l3x e3x : ℕ → ℕ → ℝ
  --> h : (if (∀ k < min 16 m, 0 < p0x14 k k) ∧ (∀ k < min 16 m0x, 0 < p1x14 k k) ∧ (∀ k < min 16 m1x, 0 < p2x14 k k) ∧ (∀ k < min 16 m2x, 0 < p3x14 k k) ∧ m3x = 0 then 1 else 0) = 1
  replace h := ite10.1 h
  --> h : (∀ k < min 16 m, 0 < p0x14 k k) ∧ (∀ k < min 16 m0x, 0 < p1x14 k k) ∧ (∀ k < min 16 m1x, 0 < p2x14 k k) ∧ (∀ k < min 16 m2x, 0 < p3x14 k k) ∧ m3x = 0
  refine ((((((((((((((((sw0 E).step p0x0 1 rfl rfl).step p0x1 2 rfl rfl).step p0x2 3 rfl rfl).step p0x3 4 rfl rfl).step p0x4 5 rfl rfl).step p0x5 6 rfl rfl).step p0x6 7 rfl rfl).step p0x7 8 rfl rfl).step p0x8 9 rfl rfl).step p0x9 10 rfl rfl).step p0x10 11 rfl rfl).step p0x11 12 rfl rfl).step p0x12 13 rfl rfl).step p0x13 14 rfl rfl).step p0x14 15 rfl rfl).block h.1 e0x rfl m0x rfl ?_
  --> ⊢ PSDu m0x e0x
  replace h := h.2
  --> h : (∀ k < min 16 m0x, 0 < p1x14 k k) ∧ (∀ k < min 16 m1x, 0 < p2x14 k k) ∧ (∀ k < min 16 m2x, 0 < p3x14 k k) ∧ m3x = 0
  refine ((((((((((((((((sw0 e0x).step p1x0 1 rfl rfl).step p1x1 2 rfl rfl).step p1x2 3 rfl rfl).step p1x3 4 rfl rfl).step p1x4 5 rfl rfl).step p1x5 6 rfl rfl).step p1x6 7 rfl rfl).step p1x7 8 rfl rfl).step p1x8 9 rfl rfl).step p1x9 10 rfl rfl).step p1x10 11 rfl rfl).step p1x11 12 rfl rfl).step p1x12 13 rfl rfl).step p1x13 14 rfl rfl).step p1x14 15 rfl rfl).block h.1 e1x rfl m1x rfl ?_
  --> ⊢ PSDu m1x e1x
  replace h := h.2
  --> h : (∀ k < min 16 m1x, 0 < p2x14 k k) ∧ (∀ k < min 16 m2x, 0 < p3x14 k k) ∧ m3x = 0
  refine ((((((((((((((((sw0 e1x).step p2x0 1 rfl rfl).step p2x1 2 rfl rfl).step p2x2 3 rfl rfl).step p2x3 4 rfl rfl).step p2x4 5 rfl rfl).step p2x5 6 rfl rfl).step p2x6 7 rfl rfl).step p2x7 8 rfl rfl).step p2x8 9 rfl rfl).step p2x9 10 rfl rfl).step p2x10 11 rfl rfl).step p2x11 12 rfl rfl).step p2x12 13 rfl rfl).step p2x13 14 rfl rfl).step p2x14 15 rfl rfl).block h.1 e2x rfl m2x rfl ?_
  --> ⊢ PSDu m2x e2x
  replace h := h.2
  --> h : (∀ k < min 16 m2x, 0 < p3x14 k k) ∧ m3x = 0
  refine ((((((((((((((((sw0 e2x).step p3x0 1 rfl rfl).step p3x1 2 rfl rfl).step p3x2 3 rfl rfl).step p3x3 4 rfl rfl).step p3x4 5 rfl rfl).step p3x5 6 rfl rfl).step p3x6 7 rfl rfl).step p3x7 8 rfl rfl).step p3x8 9 rfl rfl).step p3x9 10 rfl rfl).step p3x10 11 rfl rfl).step p3x11 12 rfl rfl).step p3x12 13 rfl rfl).step p3x13 14 rfl rfl).step p3x14 15 rfl rfl).block h.1 e3x rfl m3x rfl ?_
  --> ⊢ PSDu m3x e3x
  replace h := h.2
  --> h : m3x = 0
  exact psdu0 h
theorem ldl6 (m : ℕ) (E : ℕ → ℕ → ℝ) (h : (
    let p0x0 (i j : ℕ) : ℝ := if i ≤ 0 then E i j else E i j - E 0 i / E 0 0 * E 0 j
    let p0x1 (i j : ℕ) : ℝ := if i ≤ 1 then p0x0 i j else p0x0 i j - p0x0 1 i / p0x0 1 1 * p0x0 1 j
    let p0x2 (i j : ℕ) : ℝ := if i ≤ 2 then p0x1 i j else p0x1 i j - p0x1 2 i / p0x1 2 2 * p0x1 2 j
    let p0x3 (i j : ℕ) : ℝ := if i ≤ 3 then p0x2 i j else p0x2 i j - p0x2 3 i / p0x2 3 3 * p0x2 3 j
    let p0x4 (i j : ℕ) : ℝ := if i ≤ 4 then p0x3 i j else p0x3 i j - p0x3 4 i / p0x3 4 4 * p0x3 4 j
    let p0x5 (i j : ℕ) : ℝ := if i ≤ 5 then p0x4 i j else p0x4 i j - p0x4 5 i / p0x4 5 5 * p0x4 5 j
    let p0x6 (i j : ℕ) : ℝ := if i ≤ 6 then p0x5 i j else p0x5 i j - p0x5 6 i / p0x5 6 6 * p0x5 6 j
    let p0x7 (i j : ℕ) : ℝ := if i ≤ 7 then p0x6 i j else p0x6 i j - p0x6 7 i / p0x6 7 7 * p0x6 7 j
    let p0x8 (i j : ℕ) : ℝ := if i ≤ 8 then p0x7 i j else p0x7 i j - p0x7 8 i / p0x7 8 8 * p0x7 8 j
    let p0x9 (i j : ℕ) : ℝ := if i ≤ 9 then p0x8 i j else p0x8 i j - p0x8 9 i / p0x8 9 9 * p0x8 9 j
    let p0x10 (i j : ℕ) : ℝ := if i ≤ 10 then p0x9 i j else p0x9 i j - p0x9 10 i / p0x9 10 10 * p0x9 10 j
    let p0x11 (i j : ℕ) : ℝ := if i ≤ 11 then p0x10 i j else p0x10 i j - p0x10 11 i / p0x10 11 11 * p0x10 11 j
    let p0x12 (i j : ℕ) : ℝ := if i ≤ 12 then p0x11 i j else p0x11 i j - p0x11 12 i / p0x11 12 12 * p0x11 12 j
    let p0x13 (i j : ℕ) : ℝ := if i ≤ 13 then p0x12 i j else p0x12 i j - p0x12 13 i / p0x12 13 13 * p0x12 13 j
    let p0x14 (i j : ℕ) : ℝ := if i ≤ 14 then p0x13 i j else p0x13 i j - p0x13 14 i / p0x13 14 14 * p0x13 14 j
    let m0x : ℕ := m - 16
    let l0x (i k : ℕ) : ℝ := p0x14 k (i + 16) / p0x14 k k
    let e0x (i j : ℕ) : ℝ := if i ≤ j then E (i + 16) (j + 16) - ∑ k ∈ range 16, l0x i k * p0x14 k (j + 16) else 0
    let p1x0 (i j : ℕ) : ℝ := if i ≤ 0 then e0x i j else e0x i j - e0x 0 i / e0x 0 0 * e0x 0 j
    let p1x1 (i j : ℕ) : ℝ := if i ≤ 1 then p1x0 i j else p1x0 i j - p1x0 1 i / p1x0 1 1 * p1x0 1 j
    let p1x2 (i j : ℕ) : ℝ := if i ≤ 2 then p1x1 i j else p1x1 i j - p1x1 2 i / p1x1 2 2 * p1x1 2 j
    let p1x3 (i j : ℕ) : ℝ := if i ≤ 3 then p1x2 i j else p1x2 i j - p1x2 3 i / p1x2 3 3 * p1x2 3 j
    let p1x4 (i j : ℕ) : ℝ := if i ≤ 4 then p1x3 i j else p1x3 i j - p1x3 4 i / p1x3 4 4 * p1x3 4 j
    let p1x5 (i j : ℕ) : ℝ := if i ≤ 5 then p1x4 i j else p1x4 i j - p1x4 5 i / p1x4 5 5 * p1x4 5 j
    let p1x6 (i j : ℕ) : ℝ := if i ≤ 6 then p1x5 i j else p1x5 i j - p1x5 6 i / p1x5 6 6 * p1x5 6 j
    let p1x7 (i j : ℕ) : ℝ := if i ≤ 7 then p1x6 i j else p1x6 i j - p1x6 7 i / p1x6 7 7 * p1x6 7 j
    let p1x8 (i j : ℕ) : ℝ := if i ≤ 8 then p1x7 i j else p1x7 i j - p1x7 8 i / p1x7 8 8 * p1x7 8 j
    let p1x9 (i j : ℕ) : ℝ := if i ≤ 9 then p1x8 i j else p1x8 i j - p1x8 9 i / p1x8 9 9 * p1x8 9 j
    let p1x10 (i j : ℕ) : ℝ := if i ≤ 10 then p1x9 i j else p1x9 i j - p1x9 10 i / p1x9 10 10 * p1x9 10 j
    let p1x11 (i j : ℕ) : ℝ := if i ≤ 11 then p1x10 i j else p1x10 i j - p1x10 11 i / p1x10 11 11 * p1x10 11 j
    let p1x12 (i j : ℕ) : ℝ := if i ≤ 12 then p1x11 i j else p1x11 i j - p1x11 12 i / p1x11 12 12 * p1x11 12 j
    let p1x13 (i j : ℕ) : ℝ := if i ≤ 13 then p1x12 i j else p1x12 i j - p1x12 13 i / p1x12 13 13 * p1x12 13 j
    let p1x14 (i j : ℕ) : ℝ := if i ≤ 14 then p1x13 i j else p1x13 i j - p1x13 14 i / p1x13 14 14 * p1x13 14 j
    let m1x : ℕ := m0x - 16
    let l1x (i k : ℕ) : ℝ := p1x14 k (i + 16) / p1x14 k k
    let e1x (i j : ℕ) : ℝ := if i ≤ j then e0x (i + 16) (j + 16) - ∑ k ∈ range 16, l1x i k * p1x14 k (j + 16) else 0
    let p2x0 (i j : ℕ) : ℝ := if i ≤ 0 then e1x i j else e1x i j - e1x 0 i / e1x 0 0 * e1x 0 j
    let p2x1 (i j : ℕ) : ℝ := if i ≤ 1 then p2x0 i j else p2x0 i j - p2x0 1 i / p2x0 1 1 * p2x0 1 j
    let p2x2 (i j : ℕ) : ℝ := if i ≤ 2 then p2x1 i j else p2x1 i j - p2x1 2 i / p2x1 2 2 * p2x1 2 j
    let p2x3 (i j : ℕ) : ℝ := if i ≤ 3 then p2x2 i j else p2x2 i j - p2x2 3 i / p2x2 3 3 * p2x2 3 j
    let p2x4 (i j : ℕ) : ℝ := if i ≤ 4 then p2x3 i j else p2x3 i j - p2x3 4 i / p2x3 4 4 * p2x3 4 j
    let p2x5 (i j : ℕ) : ℝ := if i ≤ 5 then p2x4 i j else p2x4 i j - p2x4 5 i / p2x4 5 5 * p2x4 5 j
    let p2x6 (i j : ℕ) : ℝ := if i ≤ 6 then p2x5 i j else p2x5 i j - p2x5 6 i / p2x5 6 6 * p2x5 6 j
    let p2x7 (i j : ℕ) : ℝ := if i ≤ 7 then p2x6 i j else p2x6 i j - p2x6 7 i / p2x6 7 7 * p2x6 7 j
    let p2x8 (i j : ℕ) : ℝ := if i ≤ 8 then p2x7 i j else p2x7 i j - p2x7 8 i / p2x7 8 8 * p2x7 8 j
    let p2x9 (i j : ℕ) : ℝ := if i ≤ 9 then p2x8 i j else p2x8 i j - p2x8 9 i / p2x8 9 9 * p2x8 9 j
    let p2x10 (i j : ℕ) : ℝ := if i ≤ 10 then p2x9 i j else p2x9 i j - p2x9 10 i / p2x9 10 10 * p2x9 10 j
    let p2x11 (i j : ℕ) : ℝ := if i ≤ 11 then p2x10 i j else p2x10 i j - p2x10 11 i / p2x10 11 11 * p2x10 11 j
    let p2x12 (i j : ℕ) : ℝ := if i ≤ 12 then p2x11 i j else p2x11 i j - p2x11 12 i / p2x11 12 12 * p2x11 12 j
    let p2x13 (i j : ℕ) : ℝ := if i ≤ 13 then p2x12 i j else p2x12 i j - p2x12 13 i / p2x12 13 13 * p2x12 13 j
    let p2x14 (i j : ℕ) : ℝ := if i ≤ 14 then p2x13 i j else p2x13 i j - p2x13 14 i / p2x13 14 14 * p2x13 14 j
    let m2x : ℕ := m1x - 16
    let l2x (i k : ℕ) : ℝ := p2x14 k (i + 16) / p2x14 k k
    let e2x (i j : ℕ) : ℝ := if i ≤ j then e1x (i + 16) (j + 16) - ∑ k ∈ range 16, l2x i k * p2x14 k (j + 16) else 0
    let p3x0 (i j : ℕ) : ℝ := if i ≤ 0 then e2x i j else e2x i j - e2x 0 i / e2x 0 0 * e2x 0 j
    let p3x1 (i j : ℕ) : ℝ := if i ≤ 1 then p3x0 i j else p3x0 i j - p3x0 1 i / p3x0 1 1 * p3x0 1 j
    let p3x2 (i j : ℕ) : ℝ := if i ≤ 2 then p3x1 i j else p3x1 i j - p3x1 2 i / p3x1 2 2 * p3x1 2 j
    let p3x3 (i j : ℕ) : ℝ := if i ≤ 3 then p3x2 i j else p3x2 i j - p3x2 3 i / p3x2 3 3 * p3x2 3 j
    let p3x4 (i j : ℕ) : ℝ := if i ≤ 4 then p3x3 i j else p3x3 i j - p3x3 4 i / p3x3 4 4 * p3x3 4 j
    let p3x5 (i j : ℕ) : ℝ := if i ≤ 5 then p3x4 i j else p3x4 i j - p3x4 5 i / p3x4 5 5 * p3x4 5 j
    let p3x6 (i j : ℕ) : ℝ := if i ≤ 6 then p3x5 i j else p3x5 i j - p3x5 6 i / p3x5 6 6 * p3x5 6 j
    let p3x7 (i j : ℕ) : ℝ := if i ≤ 7 then p3x6 i j else p3x6 i j - p3x6 7 i / p3x6 7 7 * p3x6 7 j
    let p3x8 (i j : ℕ) : ℝ := if i ≤ 8 then p3x7 i j else p3x7 i j - p3x7 8 i / p3x7 8 8 * p3x7 8 j
    let p3x9 (i j : ℕ) : ℝ := if i ≤ 9 then p3x8 i j else p3x8 i j - p3x8 9 i / p3x8 9 9 * p3x8 9 j
    let p3x10 (i j : ℕ) : ℝ := if i ≤ 10 then p3x9 i j else p3x9 i j - p3x9 10 i / p3x9 10 10 * p3x9 10 j
    let p3x11 (i j : ℕ) : ℝ := if i ≤ 11 then p3x10 i j else p3x10 i j - p3x10 11 i / p3x10 11 11 * p3x10 11 j
    let p3x12 (i j : ℕ) : ℝ := if i ≤ 12 then p3x11 i j else p3x11 i j - p3x11 12 i / p3x11 12 12 * p3x11 12 j
    let p3x13 (i j : ℕ) : ℝ := if i ≤ 13 then p3x12 i j else p3x12 i j - p3x12 13 i / p3x12 13 13 * p3x12 13 j
    let p3x14 (i j : ℕ) : ℝ := if i ≤ 14 then p3x13 i j else p3x13 i j - p3x13 14 i / p3x13 14 14 * p3x13 14 j
    let m3x : ℕ := m2x - 16
    let l3x (i k : ℕ) : ℝ := p3x14 k (i + 16) / p3x14 k k
    let e3x (i j : ℕ) : ℝ := if i ≤ j then e2x (i + 16) (j + 16) - ∑ k ∈ range 16, l3x i k * p3x14 k (j + 16) else 0
    let p4x0 (i j : ℕ) : ℝ := if i ≤ 0 then e3x i j else e3x i j - e3x 0 i / e3x 0 0 * e3x 0 j
    let p4x1 (i j : ℕ) : ℝ := if i ≤ 1 then p4x0 i j else p4x0 i j - p4x0 1 i / p4x0 1 1 * p4x0 1 j
    let p4x2 (i j : ℕ) : ℝ := if i ≤ 2 then p4x1 i j else p4x1 i j - p4x1 2 i / p4x1 2 2 * p4x1 2 j
    … (32 more lines like those above)
    let e5x (i j : ℕ) : ℝ := if i ≤ j then e4x (i + 16) (j + 16) - ∑ k ∈ range 16, l5x i k * p5x14 k (j + 16) else 0
    if (∀ k : ℕ, k < min 16 m → 0 < p0x14 k k) ∧ (∀ k : ℕ, k < min 16 m0x → 0 < p1x14 k k) ∧ (∀ k : ℕ, k < min 16 m1x → 0 < p2x14 k k) ∧ (∀ k : ℕ, k < min 16 m2x → 0 < p3x14 k k) ∧ (∀ k : ℕ, k < min 16 m3x → 0 < p4x14 k k) ∧ (∀ k : ℕ, k < min 16 m4x → 0 < p5x14 k k) ∧ m5x = 0 then 1 else 0 : ℕ) = 1) : PSDu m E := …  -- left out, as it's much like another proof
theorem ldl15 (m : ℕ) (E : ℕ → ℕ → ℝ) (h : (
    let p0x0 (i j : ℕ) : ℝ := if i ≤ 0 then E i j else E i j - E 0 i / E 0 0 * E 0 j
    let p0x1 (i j : ℕ) : ℝ := if i ≤ 1 then p0x0 i j else p0x0 i j - p0x0 1 i / p0x0 1 1 * p0x0 1 j
    let p0x2 (i j : ℕ) : ℝ := if i ≤ 2 then p0x1 i j else p0x1 i j - p0x1 2 i / p0x1 2 2 * p0x1 2 j
    let p0x3 (i j : ℕ) : ℝ := if i ≤ 3 then p0x2 i j else p0x2 i j - p0x2 3 i / p0x2 3 3 * p0x2 3 j
    let p0x4 (i j : ℕ) : ℝ := if i ≤ 4 then p0x3 i j else p0x3 i j - p0x3 4 i / p0x3 4 4 * p0x3 4 j
    let p0x5 (i j : ℕ) : ℝ := if i ≤ 5 then p0x4 i j else p0x4 i j - p0x4 5 i / p0x4 5 5 * p0x4 5 j
    let p0x6 (i j : ℕ) : ℝ := if i ≤ 6 then p0x5 i j else p0x5 i j - p0x5 6 i / p0x5 6 6 * p0x5 6 j
    let p0x7 (i j : ℕ) : ℝ := if i ≤ 7 then p0x6 i j else p0x6 i j - p0x6 7 i / p0x6 7 7 * p0x6 7 j
    let p0x8 (i j : ℕ) : ℝ := if i ≤ 8 then p0x7 i j else p0x7 i j - p0x7 8 i / p0x7 8 8 * p0x7 8 j
    let p0x9 (i j : ℕ) : ℝ := if i ≤ 9 then p0x8 i j else p0x8 i j - p0x8 9 i / p0x8 9 9 * p0x8 9 j
    let p0x10 (i j : ℕ) : ℝ := if i ≤ 10 then p0x9 i j else p0x9 i j - p0x9 10 i / p0x9 10 10 * p0x9 10 j
    let p0x11 (i j : ℕ) : ℝ := if i ≤ 11 then p0x10 i j else p0x10 i j - p0x10 11 i / p0x10 11 11 * p0x10 11 j
    let p0x12 (i j : ℕ) : ℝ := if i ≤ 12 then p0x11 i j else p0x11 i j - p0x11 12 i / p0x11 12 12 * p0x11 12 j
    let p0x13 (i j : ℕ) : ℝ := if i ≤ 13 then p0x12 i j else p0x12 i j - p0x12 13 i / p0x12 13 13 * p0x12 13 j
    let p0x14 (i j : ℕ) : ℝ := if i ≤ 14 then p0x13 i j else p0x13 i j - p0x13 14 i / p0x13 14 14 * p0x13 14 j
    let m0x : ℕ := m - 16
    let l0x (i k : ℕ) : ℝ := p0x14 k (i + 16) / p0x14 k k
    let e0x (i j : ℕ) : ℝ := if i ≤ j then E (i + 16) (j + 16) - ∑ k ∈ range 16, l0x i k * p0x14 k (j + 16) else 0
    let p1x0 (i j : ℕ) : ℝ := if i ≤ 0 then e0x i j else e0x i j - e0x 0 i / e0x 0 0 * e0x 0 j
    let p1x1 (i j : ℕ) : ℝ := if i ≤ 1 then p1x0 i j else p1x0 i j - p1x0 1 i / p1x0 1 1 * p1x0 1 j
    let p1x2 (i j : ℕ) : ℝ := if i ≤ 2 then p1x1 i j else p1x1 i j - p1x1 2 i / p1x1 2 2 * p1x1 2 j
    let p1x3 (i j : ℕ) : ℝ := if i ≤ 3 then p1x2 i j else p1x2 i j - p1x2 3 i / p1x2 3 3 * p1x2 3 j
    let p1x4 (i j : ℕ) : ℝ := if i ≤ 4 then p1x3 i j else p1x3 i j - p1x3 4 i / p1x3 4 4 * p1x3 4 j
    let p1x5 (i j : ℕ) : ℝ := if i ≤ 5 then p1x4 i j else p1x4 i j - p1x4 5 i / p1x4 5 5 * p1x4 5 j
    let p1x6 (i j : ℕ) : ℝ := if i ≤ 6 then p1x5 i j else p1x5 i j - p1x5 6 i / p1x5 6 6 * p1x5 6 j
    let p1x7 (i j : ℕ) : ℝ := if i ≤ 7 then p1x6 i j else p1x6 i j - p1x6 7 i / p1x6 7 7 * p1x6 7 j
    let p1x8 (i j : ℕ) : ℝ := if i ≤ 8 then p1x7 i j else p1x7 i j - p1x7 8 i / p1x7 8 8 * p1x7 8 j
    let p1x9 (i j : ℕ) : ℝ := if i ≤ 9 then p1x8 i j else p1x8 i j - p1x8 9 i / p1x8 9 9 * p1x8 9 j
    let p1x10 (i j : ℕ) : ℝ := if i ≤ 10 then p1x9 i j else p1x9 i j - p1x9 10 i / p1x9 10 10 * p1x9 10 j
    let p1x11 (i j : ℕ) : ℝ := if i ≤ 11 then p1x10 i j else p1x10 i j - p1x10 11 i / p1x10 11 11 * p1x10 11 j
    let p1x12 (i j : ℕ) : ℝ := if i ≤ 12 then p1x11 i j else p1x11 i j - p1x11 12 i / p1x11 12 12 * p1x11 12 j
    let p1x13 (i j : ℕ) : ℝ := if i ≤ 13 then p1x12 i j else p1x12 i j - p1x12 13 i / p1x12 13 13 * p1x12 13 j
    let p1x14 (i j : ℕ) : ℝ := if i ≤ 14 then p1x13 i j else p1x13 i j - p1x13 14 i / p1x13 14 14 * p1x13 14 j
    let m1x : ℕ := m0x - 16
    let l1x (i k : ℕ) : ℝ := p1x14 k (i + 16) / p1x14 k k
    let e1x (i j : ℕ) : ℝ := if i ≤ j then e0x (i + 16) (j + 16) - ∑ k ∈ range 16, l1x i k * p1x14 k (j + 16) else 0
    let p2x0 (i j : ℕ) : ℝ := if i ≤ 0 then e1x i j else e1x i j - e1x 0 i / e1x 0 0 * e1x 0 j
    let p2x1 (i j : ℕ) : ℝ := if i ≤ 1 then p2x0 i j else p2x0 i j - p2x0 1 i / p2x0 1 1 * p2x0 1 j
    let p2x2 (i j : ℕ) : ℝ := if i ≤ 2 then p2x1 i j else p2x1 i j - p2x1 2 i / p2x1 2 2 * p2x1 2 j
    let p2x3 (i j : ℕ) : ℝ := if i ≤ 3 then p2x2 i j else p2x2 i j - p2x2 3 i / p2x2 3 3 * p2x2 3 j
    let p2x4 (i j : ℕ) : ℝ := if i ≤ 4 then p2x3 i j else p2x3 i j - p2x3 4 i / p2x3 4 4 * p2x3 4 j
    let p2x5 (i j : ℕ) : ℝ := if i ≤ 5 then p2x4 i j else p2x4 i j - p2x4 5 i / p2x4 5 5 * p2x4 5 j
    let p2x6 (i j : ℕ) : ℝ := if i ≤ 6 then p2x5 i j else p2x5 i j - p2x5 6 i / p2x5 6 6 * p2x5 6 j
    let p2x7 (i j : ℕ) : ℝ := if i ≤ 7 then p2x6 i j else p2x6 i j - p2x6 7 i / p2x6 7 7 * p2x6 7 j
    let p2x8 (i j : ℕ) : ℝ := if i ≤ 8 then p2x7 i j else p2x7 i j - p2x7 8 i / p2x7 8 8 * p2x7 8 j
    let p2x9 (i j : ℕ) : ℝ := if i ≤ 9 then p2x8 i j else p2x8 i j - p2x8 9 i / p2x8 9 9 * p2x8 9 j
    let p2x10 (i j : ℕ) : ℝ := if i ≤ 10 then p2x9 i j else p2x9 i j - p2x9 10 i / p2x9 10 10 * p2x9 10 j
    let p2x11 (i j : ℕ) : ℝ := if i ≤ 11 then p2x10 i j else p2x10 i j - p2x10 11 i / p2x10 11 11 * p2x10 11 j
    let p2x12 (i j : ℕ) : ℝ := if i ≤ 12 then p2x11 i j else p2x11 i j - p2x11 12 i / p2x11 12 12 * p2x11 12 j
    let p2x13 (i j : ℕ) : ℝ := if i ≤ 13 then p2x12 i j else p2x12 i j - p2x12 13 i / p2x12 13 13 * p2x12 13 j
    let p2x14 (i j : ℕ) : ℝ := if i ≤ 14 then p2x13 i j else p2x13 i j - p2x13 14 i / p2x13 14 14 * p2x13 14 j
    let m2x : ℕ := m1x - 16
    let l2x (i k : ℕ) : ℝ := p2x14 k (i + 16) / p2x14 k k
    let e2x (i j : ℕ) : ℝ := if i ≤ j then e1x (i + 16) (j + 16) - ∑ k ∈ range 16, l2x i k * p2x14 k (j + 16) else 0
    let p3x0 (i j : ℕ) : ℝ := if i ≤ 0 then e2x i j else e2x i j - e2x 0 i / e2x 0 0 * e2x 0 j
    let p3x1 (i j : ℕ) : ℝ := if i ≤ 1 then p3x0 i j else p3x0 i j - p3x0 1 i / p3x0 1 1 * p3x0 1 j
    let p3x2 (i j : ℕ) : ℝ := if i ≤ 2 then p3x1 i j else p3x1 i j - p3x1 2 i / p3x1 2 2 * p3x1 2 j
    let p3x3 (i j : ℕ) : ℝ := if i ≤ 3 then p3x2 i j else p3x2 i j - p3x2 3 i / p3x2 3 3 * p3x2 3 j
    let p3x4 (i j : ℕ) : ℝ := if i ≤ 4 then p3x3 i j else p3x3 i j - p3x3 4 i / p3x3 4 4 * p3x3 4 j
    let p3x5 (i j : ℕ) : ℝ := if i ≤ 5 then p3x4 i j else p3x4 i j - p3x4 5 i / p3x4 5 5 * p3x4 5 j
    let p3x6 (i j : ℕ) : ℝ := if i ≤ 6 then p3x5 i j else p3x5 i j - p3x5 6 i / p3x5 6 6 * p3x5 6 j
    let p3x7 (i j : ℕ) : ℝ := if i ≤ 7 then p3x6 i j else p3x6 i j - p3x6 7 i / p3x6 7 7 * p3x6 7 j
    let p3x8 (i j : ℕ) : ℝ := if i ≤ 8 then p3x7 i j else p3x7 i j - p3x7 8 i / p3x7 8 8 * p3x7 8 j
    let p3x9 (i j : ℕ) : ℝ := if i ≤ 9 then p3x8 i j else p3x8 i j - p3x8 9 i / p3x8 9 9 * p3x8 9 j
    let p3x10 (i j : ℕ) : ℝ := if i ≤ 10 then p3x9 i j else p3x9 i j - p3x9 10 i / p3x9 10 10 * p3x9 10 j
    let p3x11 (i j : ℕ) : ℝ := if i ≤ 11 then p3x10 i j else p3x10 i j - p3x10 11 i / p3x10 11 11 * p3x10 11 j
    let p3x12 (i j : ℕ) : ℝ := if i ≤ 12 then p3x11 i j else p3x11 i j - p3x11 12 i / p3x11 12 12 * p3x11 12 j
    let p3x13 (i j : ℕ) : ℝ := if i ≤ 13 then p3x12 i j else p3x12 i j - p3x12 13 i / p3x12 13 13 * p3x12 13 j
    let p3x14 (i j : ℕ) : ℝ := if i ≤ 14 then p3x13 i j else p3x13 i j - p3x13 14 i / p3x13 14 14 * p3x13 14 j
    let m3x : ℕ := m2x - 16
    let l3x (i k : ℕ) : ℝ := p3x14 k (i + 16) / p3x14 k k
    let e3x (i j : ℕ) : ℝ := if i ≤ j then e2x (i + 16) (j + 16) - ∑ k ∈ range 16, l3x i k * p3x14 k (j + 16) else 0
    let p4x0 (i j : ℕ) : ℝ := if i ≤ 0 then e3x i j else e3x i j - e3x 0 i / e3x 0 0 * e3x 0 j
    let p4x1 (i j : ℕ) : ℝ := if i ≤ 1 then p4x0 i j else p4x0 i j - p4x0 1 i / p4x0 1 1 * p4x0 1 j
    let p4x2 (i j : ℕ) : ℝ := if i ≤ 2 then p4x1 i j else p4x1 i j - p4x1 2 i / p4x1 2 2 * p4x1 2 j
    … (194 more lines like those above)
    let e14x (i j : ℕ) : ℝ := if i ≤ j then e13x (i + 16) (j + 16) - ∑ k ∈ range 16, l14x i k * p14x14 k (j + 16) else 0
    if (∀ k : ℕ, k < min 16 m → 0 < p0x14 k k) ∧ (∀ k : ℕ, k < min 16 m0x → 0 < p1x14 k k) ∧ (∀ k : ℕ, k < min 16 m1x → 0 < p2x14 k k) ∧ (∀ k : ℕ, k < min 16 m2x → 0 < p3x14 k k) ∧ (∀ k : ℕ, k < min 16 m3x → 0 < p4x14 k k) ∧ (∀ k : ℕ, k < min 16 m4x → 0 < p5x14 k k) ∧ (∀ k : ℕ, k < min 16 m5x → 0 < p6x14 k k) ∧ (∀ k : ℕ, k < min 16 m6x → 0 < p7x14 k k) ∧ (∀ k : ℕ, k < min 16 m7x → 0 < p8x14 k k) ∧ (∀ k : ℕ, k < min 16 m8x → 0 < p9x14 k k) ∧ (∀ k : ℕ, k < min 16 m9x → 0 < p10x14 k k) ∧ (∀ k : ℕ, k < min 16 m10x → 0 < p11x14 k k) ∧ (∀ k : ℕ, k < min 16 m11x → 0 < p12x14 k k) ∧ (∀ k : ℕ, k < min 16 m12x → 0 < p13x14 k k) ∧ (∀ k : ℕ, k < min 16 m13x → 0 < p14x14 k k) ∧ m14x = 0 then 1 else 0 : ℕ) = 1) : PSDu m E := …  -- left out, as it's much like another proof

def lc (n : ℕ) (c : ℕ → ℝ) (f : ℕ → Space → ℝ) (y : Space) : ℝ := ∑ i ∈ range n, c i * f i y
def ax (f : Space → ℝ) (t : ℝ) (g : Space → ℝ) (y : Space) : ℝ := f y + t * g y
theorem trial_lc {f : ℕ → Space → ℝ} (h : ∀ i, Trial (f i)) (n c) : Trial (lc n c f) := by unfold lc; fun_prop
theorem trial_ax {f g : Space → ℝ} (h : Trial f) (t) (k : Trial g) : Trial (ax f t g) := by unfold ax; /-> ⊢ Trial fun y => f y + t * g y -/ fun_prop
theorem lc_succ (n c f) : lc (n + 1) c f = ax (lc n c f) (c n) (f n) := by ext; /-> x✝ : Space  ⊢ lc (n + 1) c f x✝ = ax (lc n c f) (c n) (f n) x✝ -/ simp [lc, ax, sum_range_succ]
structure Bil (B : (Space → ℝ) → (Space → ℝ) → ℝ) : Prop where
  symm : ∀ f g, B f g = B g f
  l : ∀ {f g h}, Trial f → Trial g → Trial h → ∀ t, B (ax f t g) h = B f h + t * B g h
section
variable {B} (b : Bil B) {f g h : Space → ℝ} {F G : ℕ → Space → ℝ}
include b
theorem Bil.r (hf : Trial f) (hg : Trial g) (hh : Trial h) (t) : B h (ax f t g) = B h f + t * B h g := by
  simp only [b.symm h, b.l hf hg hh]
theorem Bil.sq (hf : Trial f) (hg : Trial g) (t) : B (ax f t g) (ax f t g) = B f f + 2 * t * B f g + t ^ 2 * B g g := by
  rw [b.l hf hg (trial_ax hf t hg), b.r hf hg hf, b.r hf hg hg, b.symm g f]; /-> ⊢ B f f + t * B f g + t * (B f g + t * B g g) = B f f + 2 * t * B f g + t ^ 2 * B g g -/ ring
theorem Bil.ll (hF : ∀ i, Trial (F i)) (hh : Trial h) (n c) : B (lc n c F) h = ∑ i ∈ range n, c i * B (F i) h := by
  induction n with
  --> ⊢ B (lc 0 c F) h = ∑ i ∈ range 0, c i * B (F i) h
  | zero => rw [show lc 0 c F = ax h (-1) h by ext; simp [lc, ax], b.l hh hh hh]; /-> ⊢ B h h + -1 * B h h = ∑ i ∈ range 0, c i * B (F i) h -/ simp
  --> ih : B (lc n c F) h = ∑ i ∈ range n, c i * B (F i) h
  --> ⊢ B (lc (n + 1) c F) h = ∑ i ∈ range (n + 1), c i * B (F i) h
  | succ n ih => rw [lc_succ, b.l (trial_lc hF ..) (hF n) hh, ih, sum_range_succ]
theorem Bil.lr (hF : ∀ i, Trial (F i)) (hh : Trial h) (n c) : B h (lc n c F) = ∑ i ∈ range n, B h (F i) * c i := by
  simp only [b.symm h, b.ll hF hh, mul_comm]
theorem Bil.lb (hF : ∀ i, Trial (F i)) (hG : ∀ i, Trial (G i)) (n c d) :
    B (lc n c F) (lc n d G) = ∑ i ∈ range n, c i * ∑ j ∈ range n, B (F i) (G j) * d j := by
  simp only [b.ll hF (trial_lc hG ..), b.lr hG (hF _)]
theorem Bil.rep (hF : ∀ i, Trial (F i)) (n x) : Rep n x (fun i j => B (F i) (F j)) (B (lc n x F) (lc n x F)) :=
  ⟨fun _ _ => b.symm .., by simp only [b.lb hF hF, QF, mul_sum, mul_assoc]⟩
theorem Bil.repv (hF : ∀ i, Trial (F i)) (n x) (v : ℕ → ℝ) :
    Rep n x (fun i j => v i * B (F i) (F j) * v j) (B (lc n (fun i => x i * v i) F) (lc n (fun i => x i * v i) F)) :=
  ⟨fun i j => by dsimp only; rw [b.symm]; ring, by simp only [b.lb hF hF, QF, mul_sum]; congr! 2; /-> a✝¹ : x✝¹ ∈ range n;  a✝ : x✝ ∈ range n  ⊢ x x✝¹ * (v x✝¹ * B (F x✝¹) (F x✝) * v x✝) * x x✝ = x x✝¹ * v x✝¹ * (B (F x✝¹) (F x✝) * (x x✝ * v x✝)) -/ ring⟩
theorem Bil.proj (p : ∀ f, 0 ≤ B f f) (hF : ∀ i, Trial (F i)) (n) (hh : Trial h) :
    ∃ c, ∀ i < n, B (F i) (ax h (-1) (lc n c F)) = 0 := by
  induction n generalizing h with
  --> ⊢ ∃ c, ∀ i < 0, B (F i) (ax h (-1) (lc 0 c F)) = 0
  | zero => simp
  | succ n ih =>
    --> ih : ∀ {h : Space → ℝ}, Trial h → ∃ c, ∀ i < n, B (F i) (ax h (-1) (lc n c F)) = 0
    --> ⊢ ∃ c, ∀ i < n + 1, B (F i) (ax h (-1) (lc (n + 1) c F)) = 0
    obtain ⟨c, hc⟩ := ih hh
    --> c : ℕ → ℝ;  hc : ∀ i < n, B (F i) (ax h (-1) (lc n c F)) = 0
    obtain ⟨d, hd⟩ := ih (hF n)
    --> d : ℕ → ℝ;  hd : ∀ i < n, B (F i) (ax (F n) (-1) (lc n d F)) = 0
    have tq := trial_ax hh (-1) (trial_lc hF n c)
    --> tq : Trial (ax h (-1) (lc n c F))
    have te := trial_ax (hF n) (-1) (trial_lc hF n d)
    --> te : Trial (ax (F n) (-1) (lc n d F))
    set q := ax h (-1) (lc n c F)
    set e := ax (F n) (-1) (lc n d F)
    obtain ⟨s, hs⟩ : ∃ s, B e (ax q s e) = 0 := by
      simp only [b.r tq te te]
      --> ⊢ ∃ s, B e q + s * B e e = 0
      by_cases z : B e e = 0
      --> z : B e e = 0
      · use 0; by_contra hn
        --> hn : ¬B e q + 0 * B e e = 0  ⊢ False
        have := p (ax q (-(B q q + 1) / 2 / B e q) e)
        --> this : 0 ≤ B (ax q (-(B q q + 1) / 2 / B e q) e) (ax q (-(B q q + 1) / 2 / B e q) e)
        rw [b.sq tq te, z, b.symm q e, mul_assoc, div_mul_cancel₀ _ (by simpa using hn)] at this; /-> this : 0 ≤ B q q + 2 * (-(B q q + 1) / 2) + (-(B q q + 1) / 2 / B e q) ^ 2 * 0 -/ linarith
      --> z : ¬B e e = 0
      · use -B e q / B e e; field_simp; /-> ⊢ B e q * (1 + -1) = 0 -/ ring
    have o : ∀ i < n, B (F i) (ax q s e) = 0 := fun i hi => by simp [b.r tq te (hF i), hc i hi, hd i hi]
    use fun i => if i < n then c i + s * d i else -s
    --> ⊢ ∀ i < n + 1, B (F i) (ax h (-1) (lc (n + 1) (fun i => if i < n then c i + s * d i else -s) F)) = 0
    rw [show ax h (-1) (lc (n + 1) (fun i => if i < n then c i + s * d i else -s) F) = ax q s e by
      ext y; simp only [q, e, ax, lc, sum_range_succ, lt_irrefl, if_false]
      --> y : Space
      --> ⊢ h y + -1 * (∑ x ∈ range n, (if x < n then c x + s * d x else -s) * F x y + -s * F n y) = h y + -1 * ∑ i ∈ range n, c i * F i y + s * (F n y + -1 * ∑ i ∈ range n, d i * F i y)
      rw [sum_congr rfl fun i hi => by rw [if_pos (mem_range.1 hi)]]
      --> ⊢ h y + -1 * (∑ i ∈ range n, (c i + s * d i) * F i y + -s * F n y) = …
      simp only [add_mul, sum_add_distrib, mul_assoc, ← mul_sum]; /-> ⊢ h y + -1 * (∑ x ∈ range n, c x * F x y + s * ∑ i ∈ range n, d i * F i y + -s * F n y) = h y + -1 * ∑ x ∈ range n, c x * F x y + … -/ ring]
    --> ⊢ ∀ i < n + 1, B (F i) (ax q s e) = 0
    refine Nat.forall_lt_succ_right.2 ⟨o, ?_⟩
    --> ⊢ B (F n) (ax q s e) = 0
    have t := trial_ax tq s te
    --> t : Trial (ax q s e)
    rwa [b.l (hF n) (trial_lc hF ..) t, b.ll hF t, sum_eq_zero fun i hi => by rw [o i (mem_range.1 hi), mul_zero], mul_zero, add_zero] at hs
end
theorem hi_ip {w f g : Space → ℝ} (hw : Tempered w) (hf : Trial f) (hg : Trial g) : HI (fun y => w y * (f y * g y)) (ip w f g) :=
  hi_rapid (by fun_prop)
theorem hi_ip1 {f g : Space → ℝ} (hf : Trial f) (hg : Trial g) : HI (fun y => f y * g y) (ip1 f g) := hi_rapid (by fun_prop)
theorem hi_af {f g : Space → ℝ} (hf : Trial f) (hg : Trial g) :
    HI (fun x => ∑ k, pd (unit k) f x * pd (unit k) g x / 2 + 1 / 8 * (f x * g x)) (af f g) := hi_rapid (by fun_prop)
theorem bil_ip {w} (hw : Tempered w) : Bil (ip w) := ⟨fun f g => by simp only [ip, mul_comm], fun hf hg hh t =>
  (((hi_ip hw hf hh).add ((hi_ip hw hg hh).mul t)).cg (fun y => by simp only [ax]; ring) rfl).2⟩
theorem bil_ip1 : Bil ip1 := ⟨fun f g => by simp only [ip1, mul_comm], fun hf hg hh t =>
  (((hi_ip1 hf hh).add ((hi_ip1 hg hh).mul t)).cg (fun y => by simp only [ax]; ring) rfl).2⟩
theorem bil_af : Bil af := ⟨fun f g => by simp only [af, form₁, mul_comm], @fun f g h hf hg hh t =>
  by
  --> ⊢ af (ax f t g) h = af f h + t * af g h
  unfold af ax; /-> ⊢ form₁ (fun x => 1 / 8) (fun y => f y + t * g y) h = form₁ (fun x => 1 / 8) f h + t * form₁ (fun x => 1 / 8) g h -/ rw [form₁_add (by fun_prop) hf (by fun_prop) hh, form₁_const_mul]⟩
theorem af_nn (f) : 0 ≤ af f f := integral_nonneg fun y => by simp only [← sq]; /-> ⊢ 0 y ≤ ∑ x, pd (unit x) f y ^ 2 / 2 + 1 / 8 * f y ^ 2 -/ positivity
theorem HI.le {α : Type} [MeasureSpace α] {f g : α → ℝ} {u v} (h : HI f u) (k : HI g v) (l : ∀ x, f x ≤ g x) : u ≤ v :=
  h.2 ▸ k.2 ▸ integral_mono h.1 k.1 l
def Maj (a : ℕ) : Prop := ∀ C y, 0 < Wp a C y ∧ 1 ≤ Wp a C y * Mp a C y
theorem Maj.le {a} (h : Maj a) (C) {u f} (hu : Trial u) (hf : Trial f) : 2 * ip1 u f ≤ ip (Mp a C) u u + ip (Wp a C) f f :=
  ((hi_ip1 hu hf).mul 2).le ((hi_ip (temp_Mp a C) hu hu).add (hi_ip (temp_Wp a C) hf hf)) fun y =>
    le_of_mul_le_mul_left (by nlinarith [sq_nonneg (u y - Wp a C y * f y), mul_le_mul_of_nonneg_right (h C y).2 (sq_nonneg (u y))]) (h C y).1
def EpsB (a : ℕ) : Prop := ∀ C q, Trial q → (∀ i < aNV a, af (fun y => fn a 0 0 i (y - C)) q = 0) → ip (Wp a C) q q ≤ aEps a * af q q
end LB
end
end

-- Module Vtx
section
noncomputable section
namespace LB
open QM Numerics Real Finset
theorem bess {a} (h : Maj a) (C) {τ : ℕ → Space → ℝ} (hτ : ∀ i, Trial (τ i)) {n E} (F : ℕ → ℕ → ℝ) (hE : PSDu n E)
    (e : ∀ r s, r ≤ s → E r s = (if r = s then 1 else 0) - ∑ i ∈ range n, F r i * ∑ j ∈ range n, ip (Mp a C) (τ i) (τ j) * F s j)
    {f} (hf : Trial f) : ∑ r ∈ range n, (∑ i ∈ range n, F r i * ip1 (τ i) f) ^ 2 ≤ ip (Wp a C) f f := by
  have tu := fun r => trial_lc hτ n (F r)
  --> tu : ∀ (r : ℕ), Trial (lc n (F r) τ)
  simp only [← bil_ip1.ll hτ hf]
  --> ⊢ ∑ x ∈ range n, ip1 (lc n (F x) τ) f ^ 2 ≤ ip (Wp a C) f f
  let z := fun r => ip1 (lc n (F r) τ) f
  have h1 := hE z _ _ ((rep_id n z).sub ((bil_ip (temp_Mp a C)).rep tu n z)) fun r s rs _ => by
    --> r s : ℕ;  rs : r ≤ s;  x✝ : s < n
    --> ⊢ (if r = s then 1 else 0) - ip (Mp a C) (lc n (F r) τ) (lc n (F s) τ) = E r s
    rw [e r s rs, (bil_ip (temp_Mp a C)).lb hτ hτ]
  --> h1 : 0 ≤ ∑ j ∈ range n, z j ^ 2 - ip (Mp a C) (lc n z fun i => lc n (F i) τ) (lc n z fun i => lc n (F i) τ)
  have h2 := h.le C (trial_lc tu n z) hf
  --> h2 : 2 * ip1 (lc n z fun i => lc n (F i) τ) f ≤ ip (Mp a C) (lc n z fun i => lc n (F i) τ) (lc n z fun i => lc n (F i) τ) + ip (Wp a C) f f
  rw [bil_ip1.ll tu hf] at h2; simp only [sq] at h1 ⊢; /-> h2 : 2 * ∑ i ∈ range n, z i * ip1 (lc n (F i) τ) f ≤ …;  h1 : 0 ≤ ∑ x ∈ range n, z x * z x - ip (Mp a C) (lc n z fun i => lc n (F i) τ) (lc n z fun i => lc n (F i) τ)  ⊢ ∑ x ∈ range n, ip1 (lc n (F x) τ) f * ip1 (lc n (F x) τ) f ≤ ip (Wp a C) f f -/ linarith
theorem split3 {B} (b : Bil B) {p q} (hp : Trial p) (hq : Trial q) {t u e : ℝ} (ht : 0 < t) (h1 : u ≤ B (ax p (-t) q) (ax p (-t) q))
    (h2 : B q q ≤ e) : B (ax p 1 q) (ax p 1 q) + u / t ≤ (1 + 1 / t) * B p p + (1 + t) * e := by
  grw [h1, ← h2]; rw [b.sq hp hq, b.sq hp hq]; apply le_of_eq; field_simp; /-> ⊢ (B p p + 2 * B p q + B q q) * t + (B p p + -(2 * B p q * t) + B q q * t ^ 2) = B p p * (t + 1) + B q q * t * (1 + t) -/ ring
theorem decomp {f : ℕ → Space → ℝ} (hf : ∀ i, Nice (f i)) {v : ℕ → ℕ} (hv : ∀ i, v i = 0 ∨ v i = 1) (n : ℕ) {φ} (hφ : Trial φ) :
    ∃ (x : ℕ → ℝ) (p q : Space → ℝ), lc n (fun i => x i * v i) f = p ∧ Trial q ∧ ax p 1 q = φ ∧ (∀ i < n, v i = 1 → af (f i) q = 0) ∧ af p q = 0 ∧
      ∀ t, ∀ i < n, ∑ j ∈ range n, (if i = j then ip1 (ap (v i) (f i)) (f j) * v j + t * (1 - v i) else
        ip1 (ap (v i) (f i)) (f j) * v j) * x j = ip1 (ap (v i) (f i)) (ax p t q) := by
  have tf := fun i => (hf i).t0
  --> tf : ∀ (i : ℕ), Trial (f i)
  obtain ⟨c, hc⟩ := bil_af.proj af_nn (F := fun i y => v i * f i y) (fun i => by fun_prop) n hφ
  --> c : ℕ → ℝ
  --> hc : ∀ i < n, af (fun y => ↑(v i) * f i y) (ax φ (-1) (lc n c fun i y => ↑(v i) * f i y)) = 0
  set p := lc n c fun i y => v i * f i y
  have tp : Trial p := trial_lc (fun i => by fun_prop) ..
  have tq := trial_ax hφ (-1) tp
  --> tq : Trial (ax φ (-1) p)
  set q := ax φ (-1) p
  let x := fun i => if v i = 0 then ip1 (f i) q else c i
  have e : lc n (fun i => x i * v i) f = p := by
    ext y; refine sum_congr rfl fun i _ => ?_; /-> y : Space;  i : ℕ;  x✝ : i ∈ range n  ⊢ (fun i => x i * ↑(v i)) i * f i y = c i * (fun i y => ↑(v i) * f i y) i y -/ rcases hv i with h | h <;> simp [x, h]
  have o : ∀ i < n, v i = 1 → af (f i) q = 0 := fun i hi h => by simpa [h] using hc i hi
  refine ⟨x, p, q, e, tq, by ext; simp [q, ax], o, ?_, fun t i hi => ?_⟩
  --> ⊢ af p q = 0
  · rw [← e, bil_af.ll tf tq]; refine sum_eq_zero fun i hi => ?_
    --> i : ℕ;  hi : i ∈ range n  ⊢ x i * ↑(v i) * af (f i) q = 0
    rcases hv i with h | h
    --> h : v i = 0
    · simp [h]
    --> h : v i = 1
    · simp [o i (mem_range.1 hi) h]
  --> t : ℝ;  i : ℕ;  hi : i < n
  have : ip1 (ap (v i) (f i)) q = ∑ j ∈ range n, if i = j then (1 - v i) * x j else 0 := by
    rcases hv i with h | h
    --> h : v i = 0
    · simp [h, hi, x, ap]
    --> h : v i = 1
    · simp [h, ap, (hf i).parts tq, o i hi h]
  rw [bil_ip1.r tp tq ((hf i).tap _), this, ← e, bil_ip1.lr tf ((hf i).tap _), mul_sum, ← sum_add_distrib]
  --> ⊢ … = ∑ x_1 ∈ range n, (ip1 (ap (v i) (f i)) (f x_1) * (x x_1 * ↑(v x_1)) + t * if i = x_1 then (1 - ↑(v i)) * x x_1 else 0)
  congr! 1; /-> a✝ : x✝ ∈ range n  ⊢ (if i = x✝ then ip1 (ap (v i) (f i)) (f x✝) * ↑(v x✝) + t * (1 - ↑(v i)) else ip1 (ap (v i) (f i)) (f x✝) * ↑(v x✝)) * x x✝ = ip1 (ap (v i) (f i)) (f x✝) * (x x✝ * ↑(v x✝)) + t * if i = x✝ then (1 - ↑(v i)) * x x✝ else 0 -/ split_ifs <;> ring
theorem sum_swap_mul (n m : ℕ) (F x : ℕ → ℝ) (L : ℕ → ℕ → ℝ) :
    ∑ j ∈ range n, (∑ l ∈ range m, F l * L l j) * x j = ∑ l ∈ range m, F l * ∑ j ∈ range n, L l j * x j := by
  simp only [sum_mul, mul_sum, mul_assoc]; exact sum_comm
def orb (c p : ℕ) : Space → ℝ := lc (cNG c) (fun k => Tg c k p) (gf c)
theorem trial_orb (c p) : Trial (orb c p) := trial_lc (fun _ => trial_fn ..) ..
def Wall (c a : ℕ) (R y : Space) : ℝ := Wp (cA c 0) (P3 0 0) y + Wp (cA c 1) (P3 0 (cD c)) y + Wp a R y
def VtxB (c a : ℕ) (R : Space) (C : ℝ) : Prop := ∃ (n : ℕ) (y : ℕ → Space → ℝ), (∀ r, Trial (y r)) ∧ 2 * ∑ r ∈ range n, ip1 (y r) (y r) ≤ C ∧
  ∀ φ, Trial φ → ip (Wall c a R) φ φ ≤ aSig a * af φ φ + QF (cNO c) (cU c) (fun p => ip1 (orb c p) φ) + ∑ r ∈ range n, ip1 (y r) φ ^ 2
set_option maxRecDepth 100000
set_option maxHeartbeats 2000000
theorem vertex {c g v} (h : cfgOK c = 1) (hg : g < nG) (hc : gC g = c) (hv : v < gNV g)
    (H0 : Maj (cA c 0) ∧ EpsB (cA c 0)) (H1 : Maj (cA c 1) ∧ EpsB (cA c 1)) (H2 : Maj (gA g) ∧ EpsB (gA g)) :
    VtxB c (gA g) (P3 (gX g (vX (gV0 g + v))) (gZ g (vZ (gV0 g + v)))) (vC (gV0 g + v)) := by
  delta cfgOK at h
  extract_lets -merge -underBinder b n nv ng a0 a1 kAX0 kAX kAZ0 kAZ kWX0 kWX kWZ0 kWZ kVX0 kVX kVZ0 kVZ kMX0 kMX kMZ0 kMZ kNX0 kNX kNZ0 kNZ A0 S0 W0 G0 G1 FF FG0 FG1 Gi Ug L0 Lt GL0 UL0 K0 ldlF grpOK at h
  --> b n nv ng a0 a1 : ℕ;  kAX0 kAX kAZ0 kAZ : ℕ → ℕ → ℕ → ℕ → ℕ → ℕ → ℝ
  --> kWX0 kWX kWZ0 kWZ kVX0 kVX kVZ0 kVZ : ℕ → ℕ → ℕ → ℕ → ℝ
  --> kMX0 kMX kMZ0 kMZ kNX0 kNX kNZ0 kNZ : ℕ → ℕ → ℕ → ℕ → ℕ → ℕ → ℝ;  A0 S0 W0 G0 G1 : ℕ → ℕ → ℝ
  --> FF : ℕ → ℕ → ℕ → ℝ;  FG0 FG1 Gi Ug : ℕ → ℕ → ℝ;  L0 : ℝ → ℕ → ℕ → ℝ;  Lt GL0 : ℕ → ℕ → ℕ → ℝ
  --> UL0 : ℕ → ℕ → ℝ;  K0 : ℕ → ℕ → ℕ → ℝ;  ldlF grpOK : ℕ → ℕ
  --> h : (if hasV b 0 0 0 a0 0 0 = 1 ∧ hasV b (aNV a0) 0 0 a1 0 (cD c) = 1 ∧ aNV a0 + aNV a1 ≤ n ∧ (∀ k < ng, bV b (nv + k) = 0) ∧ ldlF 0 = 1 ∧ ldlF 1 = 1 ∧ ∀ g < nG, gC g ≠ c ∨ grpOK g = 1 then 1 else 0) = 1
  obtain ⟨V0, V1, hn, hg0, l0, l1, h1⟩ := ite10.1 h
  --> V0 : hasV b 0 0 0 a0 0 0 = 1;  V1 : hasV b (aNV a0) 0 0 a1 0 (cD c) = 1;  hn : aNV a0 + aNV a1 ≤ n
  --> hg0 : ∀ k < ng, bV b (nv + k) = 0;  l0 : ldlF 0 = 1;  l1 : ldlF 1 = 1
  --> h1 : ∀ g < nG, gC g ≠ c ∨ grpOK g = 1
  replace h1 := (h1 g hg).resolve_left (not_not.2 hc)
  --> h1 : grpOK g = 1
  have pF : ∀ z, ldlF z = 1 → PSDu n fun r s => if r ≤ s then (if r = s then 1 else 0) - ∑ i ∈ range n, FF z r i * (if z = 0 then FG0 s i else FG1 s i) else 0 := by
    intro z l; dsimp -zeta only [ldlF] at l
    --> z : ℕ
    extract_lets +onlyGivenNames KF at l; /-> KF : ℕ → ℕ → ℝ -/ simpa only [KF, Nat.cast_ite, Nat.cast_one, Nat.cast_zero] using ldl15 n KF l
  replace l0 := pF 0 l0
  --> l0 : PSDu n fun r s => if r ≤ s then (if r = s then 1 else 0) - ∑ i ∈ range n, FF 0 r i * if 0 = 0 then FG0 s i else FG1 s i else 0
  replace l1 := pF 1 l1
  --> l1 : PSDu n fun r s => if r ≤ s then (if r = s then 1 else 0) - ∑ i ∈ range n, FF 1 r i * if 1 = 0 then FG0 s i else FG1 s i else 0
  dsimp -zeta only [grpOK] at h1
  extract_lets -merge -underBinder a gb nh nn m tt mt th mh hAX hAZ hWX hWZ hVX hVZ hHX0 hHX hHZ0 hHZ hMX0 hMX hMZ0 hMZ vtxOK at h1
  --> a gb nh nn m : ℕ;  tt mt th mh : ℝ;  hAX hAZ : ℕ → ℕ → ℕ → ℕ → ℕ → ℕ → ℝ
  --> hWX hWZ hVX hVZ hHX0 hHX hHZ0 hHZ : ℕ → ℕ → ℕ → ℕ → ℝ;  hMX0 hMX hMZ0 hMZ : ℕ → ℕ → ℕ → ℕ → ℕ → ℕ → ℝ
  --> vtxOK : ℕ → ℕ
  --> h1 : (if gX g 0 = 0 ∧ 0 < tt ∧ 0 < th ∧ (1 + tt) * (aEps a0 + aEps a1) + (1 + th) * aEps a ≤ aSig a ∧ ∀ v < gNV g, vtxOK (gV0 g + v) = 1 then 1 else 0) = 1
  obtain ⟨x0, htt, hth, hs, h2⟩ := ite10.1 h1
  --> x0 : gX g 0 = 0;  htt : 0 < tt;  hth : 0 < th
  --> hs : (1 + tt) * (aEps a0 + aEps a1) + (1 + th) * aEps a ≤ aSig a
  --> h2 : ∀ v < gNV g, vtxOK (gV0 g + v) = 1
  replace h2 := h2 v hv
  --> h2 : vtxOK (gV0 g + v) = 1
  generalize gV0 g + v = w at h2 ⊢
  --> w : ℕ;  h2 : vtxOK w = 1  ⊢ VtxB c (gA g) (P3 (gX g (vX w)) (gZ g (vZ w))) (vC w)
  dsimp -zeta only [vtxOK] at h2
  extract_lets -merge -underBinder kx kz Av Sv Wv Hv Gv E0 E1 E2 E3 E4 E5 E6 E7 E8 E9 E10 E11 E12 E13 E14 E15 E16 E17 E18 E19 E20 E21 E22 E23 E24 E25 E26 E27 E28 E29 E30 E31 E32 E33 E34 E35 E36 E37 E38 E39 E40 E41 E42 E43 E44 E45 E46 E47 E48 E49 E50 E51 E52 E53 E54 FH FGv Lv GLv ULv FL yq Yv YL Kf KH KK ldlH ldlK at h2
  --> kx kz : ℕ
  --> Av Sv Wv Hv Gv E0 E1 E2 E3 E4 E5 E6 E7 E8 E9 E10 E11 E12 E13 E14 E15 E16 E17 E18 E19 E20 E21 E22 E23 E24 E25 E26 E27 E28 E29 E30 E31 E32 E33 E34 E35 E36 E37 E38 E39 E40 E41 E42 E43 E44 E45 E46 E47 E48 E49 E50 E51 E52 E53 E54 FH FGv : ℕ → ℕ → ℝ
  --> Lv : ℝ → ℕ → ℕ → ℝ;  GLv ULv FL : ℕ → ℕ → ℝ;  yq : ℕ → ℝ;  Yv YL Kf KH KK : ℕ → ℕ → ℝ
  --> ldlH ldlK : ℕ → ℕ
  --> h2 : (if (∀ i < n, bV gb i = bV b i ∧ sameF gb i (gX g kx) (gZ g kz) b i 0 0 = 1) ∧ hasV gb n (gX g kx) (gZ g kz) a (gX g kx) (gZ g kz) = 1 ∧ 2 * ∑ r ∈ range (vNY w), ∑ i ∈ range nn, Yv r i * ∑ j ∈ range nn, Sv i j * Yv r j ≤ vC w ∧ ldlH 0 = 1 ∧ ldlK 0 = 1 then 1 else 0) = 1
  obtain ⟨sm, V2, hC, lH, lK⟩ := ite10.1 h2
  --> sm : ∀ i < n, bV gb i = bV b i ∧ sameF gb i (gX g kx) (gZ g kz) b i 0 0 = 1
  --> V2 : hasV gb n (gX g kx) (gZ g kz) a (gX g kx) (gZ g kz) = 1
  --> hC : 2 * ∑ r ∈ range (vNY w), ∑ i ∈ range nn, Yv r i * ∑ j ∈ range nn, Sv i j * Yv r j ≤ vC w
  --> lH : ldlH 0 = 1;  lK : ldlK 0 = 1
  replace lH := ldl4 m KH lH
  --> lH : PSDu m KH
  replace lK := ldl15 nn KK lK
  --> lK : PSDu nn KK
  clear h h1 h2 pF
  clear ldlK ldlH
  let f := fn gb (gX g kx) (gZ g kz)
  let τ := fun i => ap (bV gb i) (f i)
  let R := P3 (gX g kx) (gZ g kz)
  have tf : ∀ i, Trial (f i) := fun i => trial_fn ..
  have tτ : ∀ i, Trial (τ i) := fun i => (nice_fn ..).tap _
  have v01 : ∀ i, bV gb i = 0 ∨ bV gb i = 1 := fun i => by unfold bV; /-> i : ℕ  ⊢ (if bV0 gb i = 0 then 0 else 1) = 0 ∨ (if bV0 gb i = 0 then 0 else 1) = 1 -/ split_ifs <;> simp
  have sf : ∀ i < n, fn b 0 0 i = f i := fun i hi => by simp [f, sameF_fn (sm i hi).2, P3_zero]
  have sv : ∀ i < n, bV b i = bV gb i := fun i hi => (sm i hi).1.symm
  have en : n = nv + ng := rfl
  have em : m = ng + nh := rfl
  have enn : nn = n + nh := rfl
  have eA0 : ∀ i j, A0 i j = ip1 (ap (bV b i) (fn b 0 0 i)) (ap 0 (fn b 0 0 j)) * bV b j := fun i j => by
    --> i j : ℕ  ⊢ A0 i j = ip1 (ap (bV b i) (fn b 0 0 i)) (ap 0 (fn b 0 0 j)) * ↑(bV b j)
    simp only [A0, kAX, kAX0, kAZ, kAZ0, symJF le_rfl, ipA]
  have eS0 : ∀ i j, S0 i j = ip1 (ap (bV b i) (fn b 0 0 i)) (ap (bV b j) (fn b 0 0 j)) := fun i j => by
    --> i j : ℕ  ⊢ S0 i j = ip1 (ap (bV b i) (fn b 0 0 i)) (ap (bV b j) (fn b 0 0 j))
    simp only [S0, kAX, kAX0, kAZ, kAZ0, symJF le_rfl, ipA]
  have eW0 : ∀ i j, W0 i j = ip (Wp a0 (P3 0 0)) (fn b 0 0 i) (fn b 0 0 j) + ip (Wp a1 (P3 0 (cD c))) (fn b 0 0 i) (fn b 0 0 j) := fun i j => by
    --> i j : ℕ
    --> ⊢ W0 i j = ip (Wp a0 (P3 0 0)) (fn b 0 0 i) (fn b 0 0 j) + ip (Wp a1 (P3 0 (cD c))) (fn b 0 0 i) (fn b 0 0 j)
    simp only [W0, kWX, kWX0, kWZ, kWZ0, kVX, kVX0, kVZ, kVZ0, symJP (aWe_nn _ _), ipW]
  have eG0 : ∀ i j, G0 i j = ip (Mp a0 (P3 0 0)) (ap (bV b i) (fn b 0 0 i)) (ap (bV b j) (fn b 0 0 j)) := fun i j => by
    --> i j : ℕ  ⊢ G0 i j = ip (Mp a0 (P3 0 0)) (ap (bV b i) (fn b 0 0 i)) (ap (bV b j) (fn b 0 0 j))
    simp only [G0, kMX, kMX0, kMZ, kMZ0, symJF (aMe_nn _ _), ipM]
  have eG1 : ∀ i j, G1 i j = ip (Mp a1 (P3 0 (cD c))) (ap (bV b i) (fn b 0 0 i)) (ap (bV b j) (fn b 0 0 j)) := fun i j => by
    --> i j : ℕ  ⊢ G1 i j = ip (Mp a1 (P3 0 (cD c))) (ap (bV b i) (fn b 0 0 i)) (ap (bV b j) (fn b 0 0 j))
    simp only [G1, kNX, kNX0, kNZ, kNZ0, symJF (aMe_nn _ _), ipM]
  have eAv : ∀ i j, Av i j = ip1 (τ i) (f j) * bV gb j := fun i j => by
    --> i j : ℕ  ⊢ Av i j = ip1 (τ i) (f j) * ↑(bV gb j)
    change _ = ip1 (τ i) (ap 0 (f j)) * bV gb j
    --> ⊢ Av i j = ip1 (τ i) (ap 0 (f j)) * ↑(bV gb j)
    simp only [Av]; split_ifs with hj hi
    --> hj : j < n;  hi : i < n  ⊢ A0 i j = ip1 (τ i) (ap 0 (f j)) * ↑(bV gb j)
    · rw [eA0, sf i hi, sf j hj, sv i hi, sv j hj]
    --> hj : j < n;  hi : ¬i < n  ⊢ (long)
    · rw [bil_ip1.symm]; simp only [τ, f, ipA, hAX, hAZ, x0]
    --> hj : ¬j < n  ⊢ (long)
    · simp only [τ, f, ipA, hAX, hAZ, x0]
  have eSv : ∀ i j, Sv i j = ip1 (τ i) (τ j) := fun i j => by
    --> i j : ℕ  ⊢ Sv i j = ip1 (τ i) (τ j)
    simp only [Sv]; split_ifs with hj hi
    --> hj : j < n;  hi : i < n  ⊢ S0 i j = ip1 (τ i) (τ j)
    · rw [eS0, sf i hi, sf j hj, sv i hi, sv j hj]
    --> hj : j < n;  hi : ¬i < n  ⊢ (long)
    · rw [bil_ip1.symm]; simp only [τ, f, ipA, hAX, hAZ, x0]
    --> hj : ¬j < n  ⊢ (long)
    · simp only [τ, f, ipA, hAX, hAZ, x0]
  have eWv : ∀ i j, Wv i j = ip (Wp a0 (P3 0 0)) (f i) (f j) + ip (Wp a1 (P3 0 (cD c))) (f i) (f j) := fun i j => by
    --> i j : ℕ  ⊢ Wv i j = ip (Wp a0 (P3 0 0)) (f i) (f j) + ip (Wp a1 (P3 0 (cD c))) (f i) (f j)
    simp only [Wv, hWX, hWZ, hVX, hVZ, f, ipW, x0]
  have eHv : ∀ i j, Hv i j = ip (Wp a R) (f i) (f j) := fun i j => by
    --> i j : ℕ  ⊢ Hv i j = ip (Wp a R) (f i) (f j)
    simp only [Hv, hHX, hHZ, hHX0, hHZ0, f, R, ipW, x0, symJP (aWe_nn _ _)]
  have eGv : ∀ i j, Gv i j = ip (Mp a R) (τ (nv + i)) (τ (nv + j)) := fun i j => by
    --> i j : ℕ  ⊢ Gv i j = ip (Mp a R) (τ (nv + i)) (τ (nv + j))
    simp only [Gv, hMX, hMZ, hMX0, hMZ0, f, τ, R, ipM, x0, symJF (aMe_nn _ _)]
  have eL0 : ∀ t, ∀ i < n, ∀ j < n, L0 t i j = Lv t i j := fun t i hi j hj => by
    --> t : ℝ;  i : ℕ;  hi : i < n;  j : ℕ;  hj : j < n  ⊢ L0 t i j = Lv t i j
    simp only [L0, Lv, Av, if_pos hi, if_pos hj, sv i hi]
  refine ⟨vNY w, fun r => lc nn (Yv r) τ, fun r => trial_lc tτ .., ?_, fun φ hφ => ?_⟩
  --> ⊢ 2 * ∑ r ∈ range (vNY w), ip1 ((fun r => lc nn (Yv r) τ) r) ((fun r => lc nn (Yv r) τ) r) ≤ vC w
  · simpa only [bil_ip1.lb tτ tτ, eSv] using hC
  --> φ : Space → ℝ;  hφ : Trial φ
  --> ⊢ ip (Wall c (gA g) (P3 (gX g (vX w)) (gZ g (vZ w)))) φ φ ≤ (aSig (gA g) * af φ φ + QF (cNO c) (cU c) fun p => ip1 (orb c p) φ) + ∑ r ∈ range (vNY w), ip1 ((fun r => lc nn (Yv r) τ) r) φ ^ 2
  obtain ⟨x, p, q, ep, tq, eφ, o, opq, hL⟩ := decomp (f := f) (fun i => nice_fn ..) v01 nn hφ
  --> x : ℕ → ℝ;  p q : Space → ℝ;  ep : lc nn (fun i => x i * ↑(bV gb i)) f = p;  tq : Trial q
  --> eφ : ax p 1 q = φ;  o : ∀ i < nn, bV gb i = 1 → af (f i) q = 0;  opq : af p q = 0
  --> hL : ∀ (t : ℝ), ∀ i < nn, ∑ j ∈ range nn, (if i = j then ip1 (ap (bV gb i) (f i)) (f j) * ↑(bV gb j) + t * (1 - ↑(bV gb i)) else ip1 (ap (bV gb i) (f i)) (f j) * ↑(bV gb j)) * x j = ip1 (ap (bV gb i) (f i)) (ax p t q)
  have tp : Trial p := ep ▸ trial_lc tf ..
  replace hL : ∀ t, ∀ i < nn, ∑ j ∈ range nn, Lv t i j * x j = ip1 (τ i) (ax p t q) := by simpa only [Lv, eAv] using hL
  have B0 := bil_ip (temp_Wp a0 (P3 0 0))
  --> B0 : Bil (ip (Wp a0 (P3 0 0)))
  have B1 := bil_ip (temp_Wp a1 (P3 0 (cD c)))
  --> B1 : Bil (ip (Wp a1 (P3 0 (cD c))))
  have B2 := bil_ip (temp_Wp a R)
  --> B2 : Bil (ip (Wp a R))
  have tb := fun i => (nice_fn b 0 0 i).tap (bV b i)
  --> tb : ∀ (i : ℕ), Trial (ap (bV b i) (fn b 0 0 i))
  rw [hasV, ite10] at V0 V1 V2
  --> V0 : ∀ i < aNV a0, bV b (0 + i) = 1 ∧ sameF b (0 + i) 0 0 a0 i 0 0 = 1
  --> V1 : ∀ i < aNV a1, bV b (aNV a0 + i) = 1 ∧ sameF b (aNV a0 + i) 0 0 a1 i 0 (cD c) = 1
  --> V2 : ∀ i < aNV a, bV gb (n + i) = 1 ∧ sameF gb (n + i) (gX g kx) (gZ g kz) a i (gX g kx) (gZ g kz) = 1
  have s0 := split3 B0 tp tq htt (bess (a := a0) H0.1 _ tb (FF 0) l0 (fun r s h => by simp only [if_pos h, if_true, FG0, eG0]) (trial_ax tp _ tq))
    ((show EpsB a0 from H0.2) _ q tq fun i hi => by
      --> i : ℕ;  hi : i < aNV a0  ⊢ af (fun y => fn a0 0 0 i (y - P3 0 0)) q = 0
      rw [← sameF_fn (V0 i hi).2, sf _ (by omega)]; /-> ⊢ af (f (0 + i)) q = 0 -/ exact o _ (by omega) ((sv _ (by omega)).symm.trans (V0 i hi).1))
  --> s0 : ip (Wp a0 (P3 0 0)) (ax p 1 q) (ax p 1 q) + (∑ r ∈ range n, (∑ i ∈ range n, FF 0 r i * ip1 (ap (bV b i) (fn b 0 0 i)) (ax p (-tt) q)) ^ 2) / tt ≤ (1 + 1 / tt) * ip (Wp a0 (P3 0 0)) p p + (1 + tt) * (aEps a0 * af q q)
  have s1 := split3 B1 tp tq htt (bess (a := a1) H1.1 _ tb (FF 1) l1 (fun r s h => by simp only [if_pos h, one_ne_zero, if_false, FG1, eG1]) (trial_ax tp _ tq))
    ((show EpsB a1 from H1.2) _ q tq fun i hi => by
      --> i : ℕ;  hi : i < aNV a1  ⊢ af (fun y => fn a1 0 0 i (y - P3 0 (cD c))) q = 0
      rw [← sameF_fn (V1 i hi).2, sf _ (by omega)]; /-> ⊢ af (f (aNV a0 + i)) q = 0 -/ exact o _ (by omega) ((sv _ (by omega)).symm.trans (V1 i hi).1))
  --> s1 : ip (Wp a1 (P3 0 (cD c))) (ax p 1 q) (ax p 1 q) + (∑ r ∈ range n, (∑ i ∈ range n, FF 1 r i * ip1 (ap (bV b i) (fn b 0 0 i)) (ax p (-tt) q)) ^ 2) / tt ≤ (1 + 1 / tt) * ip (Wp a1 (P3 0 (cD c))) p p + (1 + tt) * (aEps a1 * af q q)
  have s2 := split3 B2 tp tq hth (bess (a := a) H2.1 _ (fun i => tτ (nv + i)) FH lH (fun r s h => by simp only [KH, if_pos h, FGv, eGv, Nat.cast_ite, Nat.cast_one, Nat.cast_zero]) (trial_ax tp _ tq))
    ((show EpsB a from H2.2) _ q tq fun i (hi : i < nh) => by rw [← sameF_fn (V2 i hi).2]; /-> i : ℕ;  hi : i < nh  ⊢ af (fn gb (gX g kx) (gZ g kz) (n + i)) q = 0 -/ exact o _ (by omega) (V2 i hi).1)
  --> s2 : ip (Wp a R) (ax p 1 q) (ax p 1 q) + (∑ r ∈ range m, (∑ i ∈ range m, FH r i * ip1 (τ (nv + i)) (ax p (-th) q)) ^ 2) / th ≤ (1 + 1 / th) * ip (Wp a R) p p + (1 + th) * (aEps a * af q q)
  have rG := fun z => (Rep.sum (fun r => rep_sq n z (FF 0 r)) n).add (Rep.sum (fun r => rep_sq n z (FF 1 r)) n)
  --> rG : ∀ (z : ℕ → ℝ), Rep n z (fun i j => ∑ r ∈ range n, FF 0 r i * FF 0 r j + ∑ r ∈ range n, FF 1 r i * FF 1 r j) (∑ r ∈ range n, (∑ j ∈ range n, FF 0 r j * z j) ^ 2 + ∑ r ∈ range n, (∑ j ∈ range n, FF 1 r j * z j) ^ 2)
  have r1 := rep_con nn x n (Lv mt) Gi (rG x).1
  --> r1 : Rep nn x (fun i j => ∑ k ∈ range n, Lv mt k i * ∑ l ∈ range n, Gi k l * Lv mt l j) (QF n Gi fun k => ∑ j ∈ range nn, Lv mt k j * x j)
  rw [QF_congr (y := fun i => ip1 (ap (bV b i) (fn b 0 0 i)) (ax p (-tt) q)) fun i hi => by rw [hL _ i (by omega), sf i hi, sv i hi], (rG _).2] at r1
  --> r1 : Rep nn x … (∑ r ∈ range n, (∑ j ∈ range n, FF 0 r j * ip1 (ap (bV b j) (fn b 0 0 j)) (ax p (-tt) q)) ^ 2 + ∑ r ∈ range n, (∑ j ∈ range n, FF 1 r j * ip1 (ap (bV b j) (fn b 0 0 j)) (ax p (-tt) q)) ^ 2)
  have rU := fun z => rep_con ng z (cNO c) (fun p k => Tg c k p) (cU c) fun _ _ => add_comm ..
  --> rU : ∀ (z : ℕ → ℝ), Rep ng z (fun i j => ∑ k ∈ range (cNO c), Tg c i k * ∑ l ∈ range (cNO c), cU c k l * Tg c j l) (QF (cNO c) (cU c) fun k => ∑ j ∈ range ng, Tg c j k * z j)
  have r2 := rep_con nn x ng (fun k => Lv 1 (nv + k)) Ug (rU x).1
  --> r2 : Rep nn x (fun i j => ∑ k ∈ range ng, Lv 1 (nv + k) i * ∑ l ∈ range ng, Ug k l * Lv 1 (nv + l) j) (QF ng Ug fun k => ∑ j ∈ range nn, Lv 1 (nv + k) j * x j)
  rw [QF_congr (y := fun i => ip1 (gf c i) φ) fun i hi => by
    --> i : ℕ;  hi : i < ng  ⊢ ∑ j ∈ range nn, Lv 1 (nv + i) j * x j = ip1 (gf c i) φ
    rw [hL _ _ (by omega), eφ]; simp only [τ]; rw [← sf _ (by omega), ← sv _ (by omega), hg0 i hi]; rfl, (rU _).2,
    QF_congr (y := fun p => ip1 (orb c p) φ) fun i _ => (bil_ip1.ll (F := gf c) (fun _ => trial_fn ..) hφ ..).symm] at r2
  --> r2 : Rep nn x … (QF (cNO c) (cU c) fun p => ip1 (orb c p) φ)
  have r3 := Rep.sum (u := fun r => (∑ i ∈ range m, FH r i * ip1 (τ (nv + i)) (ax p (-th) q)) ^ 2) (K := fun r i j => FL i r * FL j r)
    (fun r => (rep_sq nn x (FL · r)).cg (fun _ _ => rfl) (by
      --> r : ℕ
      --> ⊢ (∑ j ∈ range nn, FL j r * x j) ^ 2 = (∑ i ∈ range m, FH r i * ip1 (τ (nv + i)) (ax p (-th) q)) ^ 2
      simp only [FL, sum_swap_mul]; congr! 3 with i hi; exact hL _ _ (by have := mem_range.1 hi; omega))) m
  --> r3 : Rep nn x (fun i j => ∑ r ∈ range m, FL i r * FL j r) (∑ r ∈ range m, (∑ i ∈ range m, FH r i * ip1 (τ (nv + i)) (ax p (-th) q)) ^ 2)
  have r4 := Rep.sum (u := fun r => ip1 (lc nn (Yv r) τ) φ ^ 2) (K := fun r i j => YL i r * YL j r)
    (fun r => (rep_sq nn x (YL · r)).cg (fun _ _ => rfl) (by
      --> r : ℕ  ⊢ (∑ j ∈ range nn, YL j r * x j) ^ 2 = ip1 (lc nn (Yv r) τ) φ ^ 2
      simp only [YL, sum_swap_mul, bil_ip1.ll tτ hφ]; congr! 3 with i hi; rw [hL _ _ (mem_range.1 hi), eφ])) (vNY w)
  --> r4 : Rep nn x (fun i j => ∑ r ∈ range (vNY w), YL i r * YL j r) (∑ r ∈ range (vNY w), ip1 (lc nn (Yv r) τ) φ ^ 2)
  have r5 := (bil_af.repv tf nn x fun i => bV gb i).cg (L := fun i j => bV gb i * Av i j) (fun i j => by
    --> i j : ℕ  ⊢ ↑(bV gb i) * af (f i) (f j) * ↑(bV gb j) = ↑(bV gb i) * Av i j
    rcases v01 i with h | h <;> simp [eAv, τ, h, ap, (show Nice (f i) from nice_fn ..).parts (tf j)]) rfl
  --> r5 : Rep nn x (fun i j => ↑(bV gb i) * Av i j) (af (lc nn (fun i => x i * ↑(bV gb i)) f) (lc nn (fun i => x i * ↑(bV gb i)) f))
  have r6 := ((B0.repv tf nn x fun i => bV gb i).add (B1.repv tf nn x fun i => bV gb i)).cg (L := fun i j => bV gb i * Wv i j * bV gb j)
    (fun i j => by rw [eWv]; ring) rfl
  --> r6 : Rep nn x (fun i j => ↑(bV gb i) * Wv i j * ↑(bV gb j)) (ip (Wp a0 (P3 0 0)) (lc nn (fun i => x i * ↑(bV gb i)) f) (lc nn (fun i => x i * ↑(bV gb i)) f) + ip (Wp a1 (P3 0 (cD c))) (lc nn (fun i => x i * ↑(bV gb i)) f) (lc nn (fun i => x i * ↑(bV gb i)) f))
  have key := lK x _ _ (((((r5.mul (aSig a)).sub ((B2.repv tf nn x fun i => bV gb i).mul (1 + 1 / th))).add
    (((r1.div tt).add r2).sub (r6.mul (1 + 1 / tt)))).add (r3.div th)).add r4) fun i j ij hj => by
      --> i j : ℕ;  ij : i ≤ j;  hj : j < nn
      --> ⊢ aSig a * (↑(bV gb i) * Av i j) - (1 + 1 / th) * (↑(bV gb i) * ip (Wp a R) (f i) (f j) * ↑(bV gb j)) + ((∑ k ∈ range n, Lv mt k i * ∑ l ∈ range n, Gi k l * Lv mt l j) / tt + ∑ k ∈ range ng, Lv 1 (nv + k) i * ∑ l ∈ range ng, Ug k l * Lv 1 (nv + l) j - (1 + 1 / tt) * (↑(bV gb i) * Wv i j * ↑(bV gb j))) + (∑ r ∈ range m, FL i r * FL j r) / th + ∑ r ∈ range (vNY w), YL i r * YL j r = KK i j
      simp only [KK, if_pos ij, Kf, eHv, add_left_inj, add_right_inj]
      --> ⊢ … - … = if j < n then K0 (gT g) i j else (∑ k ∈ range n, Lv mt k i * GLv (j - n) k) / tt + ∑ k ∈ range ng, Lv 1 (nv + k) i * ULv (j - n) k - (1 + 1 / tt) * (↑(bV gb i) * Wv i j * ↑(bV gb j))
      split_ifs with h
      --> h : j < n  ⊢ … = K0 (gT g) i j
      · have hi : i < n := by omega
        simp only [K0, if_pos ij, GL0, Lt, UL0, eW0, eWv, sf i hi, sf j h, sv i hi, sv j h]
        refine congrArg₂ _ (congrArg₂ _ (congrArg₂ _ ?_ rfl) ?_) rfl <;>
          refine sum_congr rfl fun k hk => congrArg₂ _ (eL0 _ _ ?_ _ hi).symm (sum_congr rfl fun l hl => congrArg₂ _ rfl (eL0 _ _ ?_ _ h).symm) <;>
          first | (have := mem_range.1 hl; omega) | (have := mem_range.1 hk; omega)
      --> h : ¬j < n
      --> ⊢ (∑ k ∈ range n, Lv mt k i * ∑ l ∈ range n, Gi k l * Lv mt l j) / tt + ∑ k ∈ range ng, Lv 1 (nv + k) i * ∑ l ∈ range ng, Ug k l * Lv 1 (nv + l) j - (1 + 1 / tt) * (↑(bV gb i) * Wv i j * ↑(bV gb j)) = (∑ k ∈ range n, Lv mt k i * GLv (j - n) k) / tt + ∑ k ∈ range ng, Lv 1 (nv + k) i * ULv (j - n) k - (1 + 1 / tt) * (↑(bV gb i) * Wv i j * ↑(bV gb j))
      · simp only [GLv, ULv, Nat.add_sub_cancel' (not_lt.1 h)]
  have ea := bil_af.sq tp tq 1
  --> ea : af (ax p 1 q) (ax p 1 q) = af p p + 2 * 1 * af p q + 1 ^ 2 * af q q
  have ew : ip (Wall c a R) φ φ = _ := ((((hi_ip (temp_Wp a0 (P3 0 0)) hφ hφ).add (hi_ip (temp_Wp a1 (P3 0 (cD c))) hφ hφ)).add
    (hi_ip (temp_Wp a R) hφ hφ)).cg (fun y => by simp only [Wall, a0, a1]; ring) rfl).2
  --> ew : ip (Wall c a R) φ φ = ip (Wp a0 (P3 0 0)) φ φ + ip (Wp a1 (P3 0 (cD c))) φ φ + ip (Wp a R) φ φ
  rw [eφ] at s0 s1 s2 ea
  --> s0 : ip (Wp a0 (P3 0 0)) φ φ + … ≤ …;  s1 : ip (Wp a1 (P3 0 (cD c))) φ φ + … ≤ …
  --> s2 : ip (Wp a R) φ φ + … ≤ …;  ea : af φ φ = af p p + 2 * 1 * af p q + 1 ^ 2 * af q q
  rw [ep, add_div] at key
  change ip (Wall c a R) φ φ ≤ aSig a * _ + _ + _
  --> ⊢ ip (Wall c a R) φ φ ≤ (aSig a * af φ φ + …) + …
  rw [ew, ea, opq]
  --> ⊢ ip (Wp a0 (P3 0 0)) φ φ + ip (Wp a1 (P3 0 (cD c))) φ φ + ip (Wp a R) φ φ ≤ (aSig a * (af p p + 2 * 1 * 0 + 1 ^ 2 * af q q) + …) + …
  linarith only [key, s0, s1, s2, mul_le_mul_of_nonneg_right hs (af_nn q)]
end LB
end
end

-- Module Rad
section
noncomputable section
namespace LB
open QM Numerics Real Finset
theorem sr_eq (sg : ℝ) {r : ℝ} (h : 0 < r) : sr sg (r ^ 2) = 1 / r - softCoulomb (1 / √sg) r := by
  rw [sr, softCoulomb_eq_erf _ h.ne', sqrt_sq h.le, sub_div, one_div_mul_eq_div]
theorem sr_nn (sg s : ℝ) : 0 ≤ sr sg s := by
  rcases le_or_gt s 0 with h | h
  --> h : s ≤ 0
  · simp [sr, sqrt_eq_zero_of_nonpos h]
  --> h : 0 < s
  · rw [← sq_sqrt h.le, sr_eq _ (sqrt_pos.2 h)]; /-> ⊢ 0 ≤ 1 / √s - softCoulomb (1 / √sg) √s -/ exact sub_nonneg.2 (softCoulomb_le _ (sqrt_pos.2 h))
theorem sr_le (sg : ℝ) {r : ℝ} (h : 0 ≤ r) : sr sg (r ^ 2) ≤ 1 / r := by
  rcases h.eq_or_lt with rfl | h
  --> h : 0 ≤ 0  ⊢ sr sg (0 ^ 2) ≤ 1 / 0
  · simp [sr]
  --> h : 0 < r
  rw [sr_eq _ h]; /-> ⊢ 1 / r - softCoulomb (1 / √sg) r ≤ 1 / r -/ exact sub_le_self _ (softCoulomb_nonneg (by positivity) _)
def srD (sg s : ℝ) : ℝ := (sr sg s / 2 + exp (-s / sg) / (√π * √sg)) / s
theorem sr_der {sg s : ℝ} (g : 0 < sg) (h : 0 < s) : HasDerivAt (sr sg) (-srD sg s) s := by
  have e : ∀ x, HasDerivAt erf (2 / √π * exp (-x ^ 2)) x := fun x =>
    ((Continuous.integral_hasStrictDerivAt (f := fun t : ℝ => exp (-t ^ 2)) (by fun_prop) 0 x).hasDerivAt).const_mul _
  have q := hasDerivAt_sqrt h.ne'
  --> q : HasDerivAt (fun x => √x) (1 / (2 * √s)) s
  have p := sqrt_pos.2 h
  --> p : 0 < √s
  refine ((((e _).comp s (q.div_const √sg)).const_sub 1).div q p.ne').congr_deriv ?_
  --> ⊢ (-(2 / √π * rexp (-(√s / √sg) ^ 2) * (1 / (2 * √s) / √sg)) * √s - (1 - (erf ∘ fun x => √x / √sg) s) * (1 / (2 * √s))) / √s ^ 2 = -srD sg s
  have : 0 < √sg := by positivity
  have : 0 < √π := by positivity
  simp only [srD, sr, Function.comp, div_pow, sq_sqrt h.le, sq_sqrt g.le, neg_div]
  --> ⊢ (-(2 / √π * rexp (-(s / sg)) * (1 / (2 * √s) / √sg)) * √s - (1 - erf (√s / √sg)) * (1 / (2 * √s))) / s = -(((1 - erf (√s / √sg)) / √s / 2 + rexp (-(s / sg)) / (√π * √sg)) / s)
  field_simp; /-> ⊢ -(2 * rexp (-(s / sg)) * √s) - √π * √sg * (1 - erf (√s / √sg)) = -(√π * √sg * (1 - erf (√s / √sg)) + 2 * rexp (-(s / sg)) * √s) -/ ring
theorem sr_mvt {sg s t : ℝ} (g : 0 < sg) (h : 0 < s) (l : s < t) : ∃ u, s < u ∧ u < t ∧ sr sg t = sr sg s - srD sg u * (t - s) := by
  obtain ⟨u, a, b⟩ := exists_hasDerivAt_eq_slope (sr sg) _ l (fun x hx => (sr_der g (h.trans_le hx.1)).continuousAt.continuousWithinAt) fun x hx => sr_der g (h.trans hx.1)
  --> u : ℝ;  a : u ∈ Set.Ioo s t;  b : -srD sg u = (sr sg t - sr sg s) / (t - s)
  rw [eq_div_iff (sub_pos.2 l).ne'] at b
  --> b : -srD sg u * (t - s) = sr sg t - sr sg s
  exact ⟨u, a.1, a.2, by linarith⟩
theorem sr_anti {sg s t : ℝ} (g : 0 < sg) (h : 0 < s) (l : s ≤ t) : sr sg t ≤ sr sg s := by
  rcases l.eq_or_lt with rfl | l
  --> l : s ≤ s  ⊢ sr sg s ≤ sr sg s
  · rfl
  --> l : s < t
  obtain ⟨u, a, -, b⟩ := sr_mvt g h l
  --> u : ℝ;  a : s < u;  b : sr sg t = sr sg s - srD sg u * (t - s)
  have := sr_nn sg u; have := h.trans a; have := sub_pos.2 l
  --> this✝¹ : 0 ≤ sr sg u;  this✝ : 0 < u;  this : 0 < t - s
  rw [b]; /-> ⊢ sr sg s - srD sg u * (t - s) ≤ sr sg s -/ exact sub_le_self _ (by unfold srD; /-> ⊢ 0 ≤ (sr sg u / 2 + rexp (-u / sg) / (√π * √sg)) / u * (t - s) -/ positivity)
theorem srTan_le {sg s0 s : ℝ} (g : 0 < sg) (h0 : 0 < s0) (h : 0 < s) : srTan sg s0 s ≤ sr sg s := by
  have m : ∀ {s t}, 0 < s → s ≤ t → srD sg t ≤ srD sg s := fun {s t} h l => by
    --> h✝ : 0 < s✝;  t : ℝ;  l : s ≤ t  ⊢ srD sg t ≤ srD sg s
    have := sr_nn sg s; have := sr_anti g h l; unfold srD; /-> this✝ : 0 ≤ sr sg s;  this : sr sg t ≤ sr sg s  ⊢ (sr sg t / 2 + rexp (-t / sg) / (√π * √sg)) / t ≤ (sr sg s / 2 + rexp (-s / sg) / (√π * √sg)) / s -/ gcongr
  change sr sg s0 - srD sg s0 * _ ≤ _
  --> ⊢ sr sg s0 - srD sg s0 * (s - s0) ≤ sr sg s
  rcases lt_trichotomy s s0 with l | rfl | l
  --> l : s < s0
  · obtain ⟨u, a, c, b⟩ := sr_mvt g h l
    --> u : ℝ;  a : s < u;  c : u < s0;  b : sr sg s0 = sr sg s - srD sg u * (s0 - s)
    nlinarith [m (h.trans a) c.le]
  --> h0 : 0 < s  ⊢ sr sg s - srD sg s * (s - s) ≤ sr sg s
  · simp
  --> l : s0 < s
  · obtain ⟨u, a, c, b⟩ := sr_mvt g h0 l
    --> u : ℝ;  a : s0 < u;  c : u < s;  b : sr sg s = sr sg s0 - srD sg u * (s - s0)
    nlinarith [m h0 a.le]
theorem lowT_le (c : ℝ) {b s0 s1 s : ℝ} (hb : 0 ≤ b) (h0 : s0 ≤ s) (h1 : s ≤ s1) : lowT c b s0 s1 s ≤ c * exp (-b * s) := by
  have u0 : 0 ≤ b * (s - s0) := mul_nonneg hb (by linarith)
  have u1 : (b * (s - s0)) ^ 2 ≤ (b * (s1 - s0)) ^ 2 := by gcongr
  rw [lowT, show -b * s = -b * s0 + -(b * (s - s0)) by ring, exp_add, mul_left_comm c]
  --> ⊢ rexp (-b * s0) * (c * (1 - b * (s - s0)) + min c 0 * (b * (s1 - s0)) ^ 2) ≤ rexp (-b * s0) * (c * rexp (-(b * (s - s0))))
  generalize b * (s - s0) = u at *
  --> u : ℝ;  u0 : 0 ≤ u;  u1 : u ^ 2 ≤ (b * (s1 - s0)) ^ 2
  --> ⊢ rexp (-b * s0) * (c * (1 - u) + min c 0 * (b * (s1 - s0)) ^ 2) ≤ rexp (-b * s0) * (c * rexp (-u))
  refine mul_le_mul_of_nonneg_left ?_ (exp_pos _).le
  --> ⊢ c * (1 - u) + min c 0 * (b * (s1 - s0)) ^ 2 ≤ c * rexp (-u)
  rcases le_total c 0 with h | h
  --> h : c ≤ 0
  · have : exp (-u) ≤ 1 - u + u ^ 2 := by
      rw [exp_neg, inv_le_iff_one_le_mul₀ (exp_pos _)]
      --> ⊢ 1 ≤ (1 - u + u ^ 2) * rexp u
      nlinarith [mul_le_mul_of_nonneg_left (add_one_le_exp u) (show 0 ≤ 1 - u + u ^ 2 by nlinarith), pow_nonneg u0 3]
    rw [min_eq_left h]; /-> ⊢ c * (1 - u) + c * (b * (s1 - s0)) ^ 2 ≤ c * rexp (-u) -/ nlinarith
  --> h : 0 ≤ c
  · rw [min_eq_right h]; /-> ⊢ c * (1 - u) + 0 * (b * (s1 - s0)) ^ 2 ≤ c * rexp (-u) -/ nlinarith [add_one_le_exp (-u)]
theorem interp {x y r : ℝ} (h : 0 ≤ x) (h0 : x ≤ r) (h1 : r ≤ y) : ∃ t : ℝ, 0 ≤ t ∧ 0 ≤ 1 - t ∧ r ^ 2 = t * x ^ 2 + (1 - t) * y ^ 2 ∧ ∀ (n) (c e : ℕ → ℝ), (∀ j, 0 ≤ e j) →
    t * ∑ j ∈ range n, lowT (c j) (e j) (x ^ 2) (y ^ 2) (x ^ 2) + (1 - t) * ∑ j ∈ range n, lowT (c j) (e j) (x ^ 2) (y ^ 2) (y ^ 2) ≤ ∑ j ∈ range n, c j * exp (-e j * r ^ 2) := by
  have a : x ^ 2 ≤ r ^ 2 := by gcongr
  have b : r ^ 2 ≤ y ^ 2 := by have := h.trans h0; /-> this : 0 ≤ r -/ gcongr
  obtain ⟨t, u, t0, u0, e, k⟩ := (Convex.mem_Icc (a.trans b)).1 ⟨a, b⟩
  --> t u : ℝ;  t0 : 0 ≤ t;  u0 : 0 ≤ u;  e : t + u = 1;  k : t * x ^ 2 + u * y ^ 2 = r ^ 2
  obtain rfl : u = 1 - t := by linarith
  refine ⟨t, t0, u0, k.symm, fun n c e he => ?_⟩
  --> n : ℕ;  c e : ℕ → ℝ;  he : ∀ (j : ℕ), 0 ≤ e j
  simp only [mul_sum, ← sum_add_distrib]
  --> ⊢ ∑ x_1 ∈ range n, (t * lowT (c x_1) (e x_1) (x ^ 2) (y ^ 2) (x ^ 2) + (1 - t) * lowT (c x_1) (e x_1) (x ^ 2) (y ^ 2) (y ^ 2)) ≤ …
  exact sum_le_sum fun j _ => le_trans (by simp only [lowT, ← k]; apply le_of_eq; ring) (lowT_le _ (he j) a b)
theorem cover (f : ℕ → ℝ) {r : ℝ} (h : f 0 ≤ r) (n) : f n ≤ r ∨ ∃ j < n, f j ≤ r ∧ r ≤ f (j + 1) := by
  induction n with
  | zero => exact .inl h
  | succ n ih =>
    rcases ih with k | ⟨j, a, b⟩
    · exact (le_total _ _).imp id fun l => ⟨n, by omega, k, l⟩
    · exact .inr ⟨j, by omega, b⟩
theorem grid_nn (x y j) : 0 ≤ grid x y j := mul_nonneg (abs_nonneg _) (sub_nonneg.2 (one_le_pow₀ (by simp)))
theorem grid0 (x y) : grid x y 0 = 0 := by simp [grid]
theorem gtail {n} (c : ℕ → ℝ) {e : ℕ → ℝ} (hn : 0 < n) (e0 : e 0 = 0) (he : ∀ j, 0 ≤ e j) {S s : ℝ} (h : S ≤ s) :
    c 0 + ∑ j ∈ range n, min (c j) 0 * exp (-e j * S) ≤ ∑ j ∈ range n, c j * exp (-e j * s) := by
  obtain ⟨n, rfl⟩ := Nat.exists_eq_add_one.2 hn
  --> hn : 0 < n + 1
  --> ⊢ c 0 + ∑ j ∈ range (n + 1), min (c j) 0 * rexp (-e j * S) ≤ ∑ j ∈ range (n + 1), c j * rexp (-e j * s)
  simp only [sum_range_succ', e0, neg_zero, zero_mul, exp_zero]
  --> ⊢ c 0 + (∑ k ∈ range n, min (c (k + 1)) 0 * rexp (-e (k + 1) * S) + min (c 0) 0 * 1) ≤ ∑ k ∈ range n, c (k + 1) * rexp (-e (k + 1) * s) + c 0 * 1
  have : ∀ j, min (c j) 0 * exp (-e j * S) ≤ c j * exp (-e j * s) := fun j =>
    (mul_le_mul_of_nonpos_left (exp_le_exp.2 (by nlinarith [he j])) (min_le_right _ _)).trans (mul_le_mul_of_nonneg_right (min_le_left _ _) (exp_pos _).le)
  linarith [sum_le_sum (s := range n) fun j _ => this (j + 1), min_le_right (c 0) 0]
theorem aWc_nn (a j) : 0 ≤ aWc a j := abs_nonneg _
theorem aW_anti (a) {s t : ℝ} (h : s ≤ t) : aW a t ≤ aW a s :=
  sum_le_sum fun j _ => mul_le_mul_of_nonneg_left (exp_le_exp.2 (by nlinarith [aWe_nn a j])) (aWc_nn a j)
theorem maj {a} (h : majOK a = 1) : Maj a := by
  obtain ⟨n0, n1, tl, h⟩ := ite10.1 h
  --> n0 : 0 < aNW a;  n1 : 0 < aNM a
  --> tl : 1 ≤ aWc a 0 * (aMc a 0 + ∑ j ∈ range (aNM a), min (aMc a j) 0 * rexp (-aMe a j * r1 a (aN1 a) ^ 2))
  --> h : ∀ j < aN1 a, invOK a (r1 a j) (r1 a (j + 1)) (r1 a j ^ 2) = 1 ∧ invOK a (r1 a j) (r1 a (j + 1)) (r1 a (j + 1) ^ 2) = 1
  intro C y
  --> C y : Space  ⊢ 0 < Wp a C y ∧ 1 ≤ Wp a C y * Mp a C y
  suffices ∃ w m, 0 ≤ w ∧ w ≤ Wp a C y ∧ m ≤ Mp a C y ∧ 1 ≤ w * m by
    --> this : ∃ w m, 0 ≤ w ∧ w ≤ Wp a C y ∧ m ≤ Mp a C y ∧ 1 ≤ w * m
    obtain ⟨w, m, a, b, c, d⟩ := this
    --> h✝ : majOK a✝ = 1;  n0 : 0 < aNW a✝;  n1 : 0 < aNM a✝
    --> tl : 1 ≤ aWc a✝ 0 * (aMc a✝ 0 + ∑ j ∈ range (aNM a✝), min (aMc a✝ j) 0 * rexp (-aMe a✝ j * r1 a✝ (aN1 a✝) ^ 2))
    --> h : ∀ j < aN1 a✝, invOK a✝ (r1 a✝ j) (r1 a✝ (j + 1)) (r1 a✝ j ^ 2) = 1 ∧ invOK a✝ (r1 a✝ j) (r1 a✝ (j + 1)) (r1 a✝ (j + 1) ^ 2) = 1
    --> w m : ℝ;  a : 0 ≤ w;  b : w ≤ Wp a✝ C y;  c : m ≤ Mp a✝ C y;  d : 1 ≤ w * m
    --> ⊢ 0 < Wp a✝ C y ∧ 1 ≤ Wp a✝ C y * Mp a✝ C y
    have : 0 < w := a.lt_of_ne (by rintro rfl; /-> a : 0 ≤ 0;  b : 0 ≤ Wp a✝ C y;  d : 1 ≤ 0 * m  ⊢ False -/ linarith)
    have : 0 ≤ m := by nlinarith
    exact ⟨by linarith, d.trans (mul_le_mul b c this (by linarith))⟩
  rcases cover (r1 a) ((grid0 ..).trans_le (norm_nonneg (y - C))) (aN1 a) with k | ⟨j, hj, k, l⟩
  --> k : r1 a (aN1 a) ≤ ‖y - C‖
  · refine ⟨_, _, aWc_nn a 0, ?_, gtail (aMc a) n1 (by simp [aMe]) (aMe_nn a) (pow_le_pow_left₀ (grid_nn ..) k 2), tl⟩
    --> ⊢ aWc a 0 ≤ Wp a C y
    simpa [aWc_nn, Wp, gs] using gtail (aWc a) n0 (by simp [aWe]) (aWe_nn a) (le_refl (‖y - C‖ ^ 2))
  --> j : ℕ;  hj : j < aN1 a;  k : r1 a j ≤ ‖y - C‖;  l : ‖y - C‖ ≤ r1 a (j + 1)
  · obtain ⟨t, t0, t1, -, H⟩ := interp (x := r1 a j) (grid_nn ..) k l
    --> t : ℝ;  t0 : 0 ≤ t;  t1 : 0 ≤ 1 - t
    --> H : ∀ (n : ℕ) (c e : ℕ → ℝ), (∀ (j : ℕ), 0 ≤ e j) → t * ∑ j_1 ∈ range n, lowT (c j_1) (e j_1) (r1 a j ^ 2) (r1 a (j + 1) ^ 2) (r1 a j ^ 2) + (1 - t) * ∑ j_1 ∈ range n, lowT (c j_1) (e j_1) (r1 a j ^ 2) (r1 a (j + 1) ^ 2) (r1 a (j + 1) ^ 2) ≤ ∑ j ∈ range n, c j * rexp (-e j * ‖y - C‖ ^ 2)
    obtain ⟨p, p1⟩ := ite10.1 (h j hj).1
    --> p : 0 < ∑ j_1 ∈ range (aNW a), lowT (aWc a j_1) (aWe a j_1) (r1 a j ^ 2) (r1 a (j + 1) ^ 2) (r1 a j ^ 2)
    --> p1 : 1 ≤ (∑ j_1 ∈ range (aNW a), lowT (aWc a j_1) (aWe a j_1) (r1 a j ^ 2) (r1 a (j + 1) ^ 2) (r1 a j ^ 2)) * ∑ j_1 ∈ range (aNM a), lowT (aMc a j_1) (aMe a j_1) (r1 a j ^ 2) (r1 a (j + 1) ^ 2) (r1 a j ^ 2)
    obtain ⟨q, q1⟩ := ite10.1 (h j hj).2
    --> q : 0 < ∑ j_1 ∈ range (aNW a), lowT (aWc a j_1) (aWe a j_1) (r1 a j ^ 2) (r1 a (j + 1) ^ 2) (r1 a (j + 1) ^ 2)
    --> q1 : 1 ≤ (∑ j_1 ∈ range (aNW a), lowT (aWc a j_1) (aWe a j_1) (r1 a j ^ 2) (r1 a (j + 1) ^ 2) (r1 a (j + 1) ^ 2)) * ∑ j_1 ∈ range (aNM a), lowT (aMc a j_1) (aMe a j_1) (r1 a j ^ 2) (r1 a (j + 1) ^ 2) (r1 a (j + 1) ^ 2)
    refine ⟨_, _, by positivity, H _ _ _ (aWe_nn a), H _ _ _ (aMe_nn a), ?_⟩
    have : ∀ w v m n : ℝ, 0 < w → 0 < v → 1 ≤ w * m → 1 ≤ v * n → 1 ≤ (t * w + (1 - t) * v) * (t * m + (1 - t) * n) := by
      clear * - t0 t1
      intro w v m n a b c d
      --> w v m n : ℝ;  a : 0 < w;  b : 0 < v;  c : 1 ≤ w * m;  d : 1 ≤ v * n
      have : 2 ≤ w * n + v * m := le_of_mul_le_mul_left (by nlinarith [sq_nonneg (w - v), mul_le_mul_of_nonneg_left c (sq_nonneg v), mul_le_mul_of_nonneg_left d (sq_nonneg w)]) (mul_pos a b)
      linarith [mul_le_mul_of_nonneg_left c (sq_nonneg t), mul_le_mul_of_nonneg_left d (sq_nonneg (1 - t)), mul_le_mul_of_nonneg_left this (mul_nonneg t0 t1)]
    exact this _ _ _ _ p q p1 q1
theorem repul (F : Low.Facts) {r : ℝ} (hr : 0 < r) : 1 ≤ sr 6.25 (r ^ 2) * Mfun (r ^ 2) := by
  obtain ⟨n0, n1, tl, h⟩ := F.2.1
  --> n0 : 0 < wN;  n1 : 400 ≤ r3 nS ^ 2
  --> tl : 0.4 ≤ wc 0 + ∑ j ∈ range wN, min (wc j) 0 * rexp (-wE j * 400)
  --> h : ∀ j < nS, repOK (r3 j) (r3 (j + 1)) (r3 j ^ 2) = 1 ∧ repOK (r3 j) (r3 (j + 1)) (r3 (j + 1) ^ 2) = 1
  have e : ∀ s, Mfun s = exp (0.1792 * s) * ∑ j ∈ range wN, wc j * exp (-wE j * s) := fun s => by
    --> s : ℝ  ⊢ Mfun s = rexp (0.1792 * s) * ∑ j ∈ range wN, wc j * rexp (-wE j * s)
    rw [Mfun, mul_sum]; refine sum_congr rfl fun j _ => ?_
    --> j : ℕ;  x✝ : j ∈ range wN
    --> ⊢ wc j * rexp ((0.1792 - wE j) * s) = rexp (0.1792 * s) * (wc j * rexp (-wE j * s))
    rw [mul_left_comm, ← exp_add]; /-> ⊢ wc j * rexp ((0.1792 - wE j) * s) = wc j * rexp (0.1792 * s + -wE j * s) -/ ring_nf
  have s0 := sr_nn 6.25 (r ^ 2)
  --> s0 : 0 ≤ sr 6.25 (r ^ 2)
  rw [e, ← mul_assoc]
  --> ⊢ 1 ≤ sr 6.25 (r ^ 2) * rexp (0.1792 * r ^ 2) * ∑ j ∈ range wN, wc j * rexp (-wE j * r ^ 2)
  rcases cover r3 ((grid0 ..).trans_le hr.le) nS with k | ⟨j, hj, k, l⟩
  --> k : r3 nS ≤ r
  · have k := n1.trans (pow_le_pow_left₀ (grid_nn ..) k 2)
    --> k : 400 ≤ r ^ 2
    refine le_trans ?_ (mul_le_mul_of_nonneg_left (tl.trans (gtail wc n0 (by simp [wE]) wE_nn k)) (by positivity))
    --> ⊢ 1 ≤ sr 6.25 (r ^ 2) * rexp (0.1792 * r ^ 2) * 0.4
    generalize r ^ 2 = s at k s0
    --> s : ℝ;  k : 400 ≤ s;  s0 : 0 ≤ sr 6.25 s  ⊢ 1 ≤ sr 6.25 s * rexp (0.1792 * s) * 0.4
    clear * - k s0
    have p : 0 < s := by linarith
    have sp : √π ≤ 1.8 := sqrt_le_iff.2 ⟨by norm_num, by linarith [pi_lt_d2]⟩
    have a : (0 / 2 + exp (-(s + 6.25) / 6.25) / (1.8 * 2.5)) / (s + 6.25) * 6.25 ≤ sr 6.25 s := by
      refine le_trans ?_ (srTan_le (by norm_num) (show 0 < s + 6.25 by positivity) p)
      --> ⊢ (0 / 2 + rexp (-(s + 6.25) / 6.25) / (1.8 * 2.5)) / (s + 6.25) * 6.25 ≤ srTan 6.25 (s + 6.25) s
      have := sr_nn 6.25 (s + 6.25)
      --> this : 0 ≤ sr 6.25 (s + 6.25)
      rw [srTan, sub_add_cancel_left, mul_neg, sub_neg_eq_add]
      --> ⊢ … ≤ sr 6.25 (s + 6.25) + (sr 6.25 (s + 6.25) / 2 + rexp (-(s + 6.25) / 6.25) / (√π * √6.25)) / (s + 6.25) * 6.25
      have : √6.25 ≤ 2.5 := sqrt_le_iff.2 (by norm_num)
      refine le_add_of_nonneg_of_le ‹_› ?_; /-> ⊢ (0 / 2 + rexp (-(s + 6.25) / 6.25) / (1.8 * 2.5)) / (s + 6.25) * 6.25 ≤ (sr 6.25 (s + 6.25) / 2 + rexp (-(s + 6.25) / 6.25) / (√π * √6.25)) / (s + 6.25) * 6.25 -/ gcongr
    refine le_trans ?_ (mul_le_mul_of_nonneg_right (mul_le_mul_of_nonneg_right a (exp_pos _).le) (by norm_num))
    --> ⊢ 1 ≤ (0 / 2 + rexp (-(s + 6.25) / 6.25) / (1.8 * 2.5)) / (s + 6.25) * 6.25 * rexp (0.1792 * s) * 0.4
    have b : (2.718 : ℝ) ^ 6 * (0.34 + 1) ^ 1 * (0.17 + 1) ^ 2 * (0.0192 * (s - 400) + 1) ≤ exp (-(s + 6.25) / 6.25) * exp (0.1792 * s) := calc
      _ ≤ exp 1 ^ 6 * exp 0.34 ^ 1 * exp 0.17 ^ 2 * exp (0.0192 * (s - 400)) := by
        have : 0 ≤ s - 400 := by linarith
        gcongr <;> first | exact add_one_le_exp _ | linarith [exp_one_gt_d9]
      _ = _ := by simp only [← exp_nat_mul, ← exp_add]; congr 1; push_cast; /-> ⊢ 6 * 1 + 1 * 0.34 + 2 * 0.17 + 192e-4 * (s - 400) = -(s + 6.25) / 6.25 + 0.1792 * s -/ ring
    generalize exp (-(s + 6.25) / 6.25) = u, exp (0.1792 * s) = v at b
    --> u v : ℝ;  b : 2.718 ^ 6 * (0.34 + 1) ^ 1 * (0.17 + 1) ^ 2 * (192e-4 * (s - 400) + 1) ≤ u * v
    --> ⊢ 1 ≤ (0 / 2 + u / (1.8 * 2.5)) / (s + 6.25) * 6.25 * v * 0.4
    rw [div_mul_eq_mul_div, div_mul_eq_mul_div, div_mul_eq_mul_div, le_div_iff₀ (by positivity)]
    --> ⊢ 1 * (s + 6.25) ≤ (0 / 2 + u / (1.8 * 2.5)) * 6.25 * v * 0.4
    norm_num at b ⊢; /-> b : 5777810137994385906979083 / 7812500000000000000000 * (12 / 625 * (s - 400) + 1) ≤ u * v  ⊢ s + 25 / 4 ≤ u / (9 / 2) * (25 / 4) * v * (2 / 5) -/ linarith
  --> j : ℕ;  hj : j < nS;  k : r3 j ≤ r;  l : r ≤ r3 (j + 1)
  · obtain ⟨t, t0, t1, -, H⟩ := interp (x := r3 j) (grid_nn ..) k l
    --> t : ℝ;  t0 : 0 ≤ t;  t1 : 0 ≤ 1 - t
    --> H : ∀ (n : ℕ) (c e : ℕ → ℝ), (∀ (j : ℕ), 0 ≤ e j) → t * ∑ j_1 ∈ range n, lowT (c j_1) (e j_1) (r3 j ^ 2) (r3 (j + 1) ^ 2) (r3 j ^ 2) + (1 - t) * ∑ j_1 ∈ range n, lowT (c j_1) (e j_1) (r3 j ^ 2) (r3 (j + 1) ^ 2) (r3 (j + 1) ^ 2) ≤ ∑ j ∈ range n, c j * rexp (-e j * r ^ 2)
    have p := mul_le_mul_of_nonneg_left (ite10.1 (h j hj).1) t0
    --> p : t * 1 ≤ t * (sr 6.25 (r3 (j + 1) ^ 2) * rexp (0.1792 * r3 j ^ 2) * ∑ j_1 ∈ range wN, lowT (wc j_1) (wE j_1) (r3 j ^ 2) (r3 (j + 1) ^ 2) (r3 j ^ 2))
    have q := mul_le_mul_of_nonneg_left (ite10.1 (h j hj).2) t1
    --> q : (1 - t) * 1 ≤ (1 - t) * (sr 6.25 (r3 (j + 1) ^ 2) * rexp (0.1792 * r3 j ^ 2) * ∑ j_1 ∈ range wN, lowT (wc j_1) (wE j_1) (r3 j ^ 2) (r3 (j + 1) ^ 2) (r3 (j + 1) ^ 2))
    have a0 : 0 ≤ sr 6.25 (r3 (j + 1) ^ 2) * exp (0.1792 * r3 j ^ 2) := mul_nonneg (sr_nn ..) (exp_pos _).le
    have b : 1 ≤ sr 6.25 (r3 (j + 1) ^ 2) * exp (0.1792 * r3 j ^ 2) * ∑ j ∈ range wN, wc j * exp (-wE j * r ^ 2) := by
      linarith [mul_le_mul_of_nonneg_left (H wN wc wE wE_nn) a0]
    refine b.trans (mul_le_mul_of_nonneg_right ?_ (pos_of_mul_pos_right (one_pos.trans_le b) a0).le)
    --> ⊢ sr 6.25 (r3 (j + 1) ^ 2) * rexp (0.1792 * r3 j ^ 2) ≤ sr 6.25 (r ^ 2) * rexp (0.1792 * r ^ 2)
    have : 0 ≤ r3 j := grid_nn ..
    exact mul_le_mul (sr_anti (by norm_num) (by positivity) (by gcongr)) (by gcongr) (exp_pos _).le s0
theorem spl_nn (a k r) : 0 ≤ spl a k r := by unfold spl; /-> ⊢ 0 ≤ ∑ j ∈ range (aNK a), |aSa a j| * (max (aSr a j - r) 0 ^ k / ↑k.factorial) -/ positivity
theorem spl_anti (a k) {r s : ℝ} (h : r ≤ s) : spl a k s ≤ spl a k r := by unfold spl; /-> ⊢ ∑ j ∈ range (aNK a), |aSa a j| * (max (aSr a j - s) 0 ^ k / ↑k.factorial) ≤ ∑ j ∈ range (aNK a), |aSa a j| * (max (aSr a j - r) 0 ^ k / ↑k.factorial) -/ gcongr
theorem wbar_mono (a) {r s : ℝ} (h0 : 0 ≤ r) (h : r ≤ s) : wbar a r ≤ wbar a s := by unfold wbar; /-> ⊢ aWb a 0 + |aWb a 1| * r + |aWb a 2| * r ^ 4 ≤ aWb a 0 + |aWb a 1| * s + |aWb a 2| * s ^ 4 -/ gcongr
theorem aSg_pos (a) : 0 < aSg a := by unfold aSg; /-> ⊢ 0 < max (aSg0 a) 1 / 20 -/ positivity
def Gs (a : ℕ) (s : ℝ) : ℝ := ∑ j ∈ range (aNW a), aGc a j * exp (-aWe a j * s)
theorem pot {a} (h : potOK a = 1) {r ρ D : ℝ} {F : ℕ → ℝ} (hr : 0 < r) (p0 : 0 < ρ) (p1 : ρ ≤ r + 0.000000000001)
    (hF : ∀ k, spl a (k + 1) (r + 0.000000000002) ≤ F (k + 1) ∧ F (k + 1) ≤ spl a (k + 1) r) (hD : F 3 ≠ 0 → r < aR0 a → D ≤ wbar a r) :
    aZ a * sr (aSg a) (r ^ 2) - aTh a / (8 * r ^ 2) + aSig a / 2 * (F 1 + F 2 ^ 2 - 2 * F 2 / ρ) + (1 - exp (-2 * F 3)) * D ≤ exp (-2 * F 3) * (Gs a (r ^ 2) - aCr a) := by
  obtain ⟨n0, g1, sR, R0, R1, tl, hd, h⟩ := ite10.1 h
  --> n0 : 0 < aNW a;  g1 : 0 < r1 a 1;  sR : ∀ j < aNK a, aSr a j ≤ aR0 a;  R0 : aR0 a ≤ r1 a (aN1 a)
  --> R1 : 0 < r1 a (aN1 a);  tl : aZ a * sr (aSg a) (r1 a (aN1 a) ^ 2) + aCr a ≤ aWc a 0
  --> hd : aZ a * r1 a 1 + (aSig a / 2 * (spl a 1 0 + spl a 2 0 ^ 2) + |wbar a (r1 a 1)| + |aCr a|) * r1 a 1 ^ 2 ≤ aTh a / 8
  --> h : ∀ j < aN1 a, j = 0 ∨ endOK a (r1 a j) (r1 a (j + 1)) (r1 a j ^ 2) = 1 ∧ endOK a (r1 a j) (r1 a (j + 1)) (r1 a (j + 1) ^ 2) = 1
  have Z0 : 0 ≤ aZ a := abs_nonneg _
  have T0 : 0 ≤ aTh a := abs_nonneg _
  have S0 : 0 ≤ aSig a := abs_nonneg _
  have F0 := fun k => (spl_nn ..).trans (hF k).1
  --> F0 : ∀ (k : ℕ), 0 ≤ F (k + 1)
  have z : aR0 a ≤ r → ∀ k, F (k + 1) = 0 := fun l k => le_antisymm ((hF k).2.trans (sum_eq_zero fun j hj => by
    --> l : aR0 a ≤ r;  k j : ℕ;  hj : j ∈ range (aNK a)
    --> ⊢ |aSa a j| * (max (aSr a j - r) 0 ^ (k + 1) / ↑(k + 1).factorial) = 0
    rw [max_eq_right (by linarith [sR j (mem_range.1 hj)])]; simp).le) (F0 k)
  have c0 := exp_pos (-2 * F 3)
  --> c0 : 0 < rexp (-2 * F 3)
  have c1 : exp (-2 * F 3) ≤ 1 := exp_le_one_iff.2 (by linarith [F0 2])
  have G0 : aWc a 0 ≤ Gs a (r ^ 2) := le_trans (by simp [aGc, aWe]) (single_le_sum (fun j _ => by have := aWc_nn a j; unfold aGc; positivity) (mem_range.2 n0))
  have dd : ∀ y, r ≤ y → (1 - exp (-2 * F 3)) * D ≤ (1 - exp (-2 * F 3)) * wbar a y := fun y l => by
    --> y : ℝ;  l : r ≤ y  ⊢ (1 - rexp (-2 * F 3)) * D ≤ (1 - rexp (-2 * F 3)) * wbar a y
    by_cases k : F 3 = 0
    --> k : F 3 = 0
    · simp [k]
    --> k : ¬F 3 = 0
    · exact mul_le_mul_of_nonneg_left ((hD k (not_le.1 fun l => k (z l 2))).trans (wbar_mono a hr.le l)) (by linarith)
  have f2 : 0 ≤ F 2 := F0 1
  rcases cover (r1 a) ((grid0 ..).trans_le hr.le) (aN1 a) with k | ⟨j, hj, k, l⟩
  --> k : r1 a (aN1 a) ≤ r
  · have z := z (R0.trans k)
    --> z : ∀ (k : ℕ), F (k + 1) = 0
    have u := mul_le_mul_of_nonneg_left (sr_anti (aSg_pos a) (pow_pos R1 2) (pow_le_pow_left₀ R1.le k 2)) Z0
    --> u : aZ a * sr (aSg a) (r ^ 2) ≤ aZ a * sr (aSg a) (r1 a (aN1 a) ^ 2)
    have : 0 ≤ aTh a / (8 * r ^ 2) := by positivity
    rw [z 0, z 1, z 2]; simp only [mul_zero, exp_zero, zero_div]; /-> ⊢ … + aSig a / 2 * (0 + 0 ^ 2 - 0) + (1 - 1) * D ≤ 1 * (Gs a (r ^ 2) - aCr a) -/ linarith
  --> j : ℕ;  hj : j < aN1 a;  k : r1 a j ≤ r;  l : r ≤ r1 a (j + 1)
  have u1 : F 1 ≤ spl a 1 (r1 a j) := (hF 0).2.trans (spl_anti _ _ k)
  have u2 : F 2 ≤ spl a 2 (r1 a j) := (hF 1).2.trans (spl_anti _ _ k)
  specialize dd _ l
  --> dd : (1 - rexp (-2 * F 3)) * D ≤ (1 - rexp (-2 * F 3)) * wbar a (r1 a (j + 1))
  by_cases j0 : j = 0
  --> j0 : j = 0
  · subst j0; rw [show r1 a 0 = 0 from grid0 ..] at u1 u2; rw [zero_add] at l dd
    --> dd : (1 - rexp (-2 * F 3)) * D ≤ (1 - rexp (-2 * F 3)) * wbar a (r1 a 1);  hj : 0 < aN1 a
    --> k : r1 a 0 ≤ r;  l : r ≤ r1 a 1;  u1 : F 1 ≤ spl a 1 0;  u2 : F 2 ≤ spl a 2 0
    have := spl_nn a 1 0
    --> this : 0 ≤ spl a 1 0
    have A : aSig a / 2 * (F 1 + F 2 ^ 2 - 2 * F 2 / ρ) ≤ aSig a / 2 * (spl a 1 0 + spl a 2 0 ^ 2 - 0) := by gcongr; /-> ⊢ 0 ≤ 2 * F 2 / ρ -/ positivity
    set K := aSig a / 2 * (spl a 1 0 + spl a 2 0 ^ 2) + |wbar a (r1 a 1)| + |aCr a| with hK
    have K0 : 0 ≤ K := by positivity
    have B : aZ a * r + K * r ^ 2 ≤ aTh a / 8 := le_trans (by gcongr) hd
    have B : aZ a * (1 / r) + K ≤ aTh a / (8 * r ^ 2) := by
      rw [← div_div, le_div_iff₀ (by positivity)]; refine le_trans (le_of_eq ?_) B; /-> ⊢ (aZ a * (1 / r) + K) * r ^ 2 = aZ a * r + K * r ^ 2 -/ field_simp
    linarith [mul_le_mul_of_nonneg_left (sr_le (aSg a) hr.le) Z0, mul_nonneg c0.le ((aWc_nn a 0).trans G0), mul_le_mul_of_nonneg_left (le_abs_self (aCr a)) c0.le,
      mul_le_mul_of_nonneg_right c1 (abs_nonneg (aCr a)), mul_le_mul_of_nonneg_left (le_abs_self (wbar a (r1 a 1))) (sub_nonneg.2 c1), mul_nonneg c0.le (abs_nonneg (wbar a (r1 a 1)))]
  --> j0 : ¬j = 0
  obtain ⟨e0, e1⟩ := (h j hj).resolve_left j0
  --> e0 : endOK a (r1 a j) (r1 a (j + 1)) (r1 a j ^ 2) = 1
  --> e1 : endOK a (r1 a j) (r1 a (j + 1)) (r1 a (j + 1) ^ 2) = 1
  have x0 : 0 < r1 a j := g1.trans_le (mul_le_mul_of_nonneg_left (sub_le_sub_right (pow_le_pow_right₀ (by simp) (by omega)) _) (abs_nonneg _))
  clear h hd tl
  --> h : potOK a = 1
  generalize r1 a j = x at *
  --> x : ℝ;  k : x ≤ r;  u1 : F 1 ≤ spl a 1 x;  u2 : F 2 ≤ spl a 2 x
  --> e0 : endOK a x (r1 a (j + 1)) (x ^ 2) = 1;  e1 : endOK a x (r1 a (j + 1)) (r1 a (j + 1) ^ 2) = 1
  --> x0 : 0 < x
  generalize r1 a (j + 1) = y at *
  --> y : ℝ;  dd : (1 - rexp (-2 * F 3)) * D ≤ (1 - rexp (-2 * F 3)) * wbar a y;  l : r ≤ y
  --> e0 : endOK a x y (x ^ 2) = 1;  e1 : endOK a x y (y ^ 2) = 1
  obtain ⟨t, t0, t1, e, H⟩ := interp x0.le k l
  --> t : ℝ;  t0 : 0 ≤ t;  t1 : 0 ≤ 1 - t;  e : r ^ 2 = t * x ^ 2 + (1 - t) * y ^ 2
  --> H : ∀ (n : ℕ) (c e : ℕ → ℝ), (∀ (j : ℕ), 0 ≤ e j) → t * ∑ j ∈ range n, lowT (c j) (e j) (x ^ 2) (y ^ 2) (x ^ 2) + (1 - t) * ∑ j ∈ range n, lowT (c j) (e j) (x ^ 2) (y ^ 2) (y ^ 2) ≤ ∑ j ∈ range n, c j * rexp (-e j * r ^ 2)
  have lo := fun k => (spl_anti a (k + 1) (show r + 0.000000000002 ≤ y + 0.000000000002 by linarith)).trans (hF k).1
  --> lo : ∀ (k : ℕ), spl a (k + 1) (y + 2e-12) ≤ F (k + 1)
  have A : aSig a / 2 * (F 1 + F 2 ^ 2 - 2 * F 2 / ρ) ≤ aSig a / 2 * (spl a 1 x + spl a 2 x ^ 2 - 2 * spl a 2 (y + 0.000000000002) / (y + 0.000000000001)) := by
    have := lo 1; have : ρ ≤ y + 0.000000000001 := by linarith
    gcongr
  have B : aTh a / (8 * y ^ 2) ≤ aTh a / (8 * r ^ 2) := by gcongr
  have b : ∀ {u v}, u ≤ exp (-2 * spl a 3 x) * v ∧ u ≤ exp (-2 * spl a 3 (y + 0.000000000002)) * v → u ≤ exp (-2 * F 3) * v := fun {u v} ⟨p, q⟩ => by
    --> u v : ℝ;  x✝ : u ≤ rexp (-2 * spl a 3 x) * v ∧ u ≤ rexp (-2 * spl a 3 (y + 2e-12)) * v
    --> p : u ≤ rexp (-2 * spl a 3 x) * v;  q : u ≤ rexp (-2 * spl a 3 (y + 2e-12)) * v
    --> ⊢ u ≤ rexp (-2 * F 3) * v
    rcases le_total 0 v with s | s
    --> s : 0 ≤ v
    · exact p.trans (mul_le_mul_of_nonneg_right (exp_le_exp.2 (by linarith [(hF 2).2.trans (spl_anti _ _ k)])) s)
    --> s : v ≤ 0
    · exact q.trans (mul_le_mul_of_nonpos_right (exp_le_exp.2 (by linarith [lo 2])) s)
  have p := mul_le_mul_of_nonneg_left (b (ite10.1 e0)) t0
  --> p : t * (aZ a * sr (aSg a) (x ^ 2) - aTh a / (8 * y ^ 2) + aSig a / 2 * (spl a 1 x + spl a 2 x ^ 2 - 2 * spl a 2 (y + 2e-12) / (y + 1e-12)) + wbar a y) ≤ t * (rexp (-2 * F 3) * (∑ j ∈ range (aNW a), lowT (aGc a j) (aWe a j) (x ^ 2) (y ^ 2) (x ^ 2) - aCr a + wbar a y))
  have q := mul_le_mul_of_nonneg_left (b (ite10.1 e1)) t1
  --> q : (1 - t) * (aZ a * sr (aSg a) (y ^ 2) - aTh a / (8 * y ^ 2) + aSig a / 2 * (spl a 1 x + spl a 2 x ^ 2 - 2 * spl a 2 (y + 2e-12) / (y + 1e-12)) + wbar a y) ≤ (1 - t) * (rexp (-2 * F 3) * (∑ j ∈ range (aNW a), lowT (aGc a j) (aWe a j) (x ^ 2) (y ^ 2) (y ^ 2) - aCr a + wbar a y))
  have cv : sr (aSg a) (r ^ 2) ≤ t * sr (aSg a) (x ^ 2) + (1 - t) * sr (aSg a) (y ^ 2) := by
    refine le_trans (le_of_eq ?_) (add_le_add (mul_le_mul_of_nonneg_left (srTan_le (aSg_pos a) (pow_pos hr 2) (pow_pos x0 2)) t0) (mul_le_mul_of_nonneg_left (srTan_le (aSg_pos a) (pow_pos hr 2) (pow_pos (hr.trans_le l) 2)) t1))
    --> ⊢ sr (aSg a) (r ^ 2) = t * srTan (aSg a) (r ^ 2) (x ^ 2) + (1 - t) * srTan (aSg a) (r ^ 2) (y ^ 2)
    change _ = t * (_ - srD _ _ * _) + _ * (_ - srD _ _ * _)
    --> ⊢ sr (aSg a) (r ^ 2) = t * (sr (aSg a) (r ^ 2) - srD (aSg a) (r ^ 2) * (x ^ 2 - r ^ 2)) + (1 - t) * (sr (aSg a) (r ^ 2) - srD (aSg a) (r ^ 2) * (y ^ 2 - r ^ 2))
    linear_combination (-srD (aSg a) (r ^ 2)) * e
  have := mul_le_mul_of_nonneg_left (H (aNW a) (aGc a) _ (aWe_nn a)) c0.le
  --> this : rexp (-2 * F 3) * (t * ∑ j ∈ range (aNW a), lowT (aGc a j) (aWe a j) (x ^ 2) (y ^ 2) (x ^ 2) + (1 - t) * ∑ j ∈ range (aNW a), lowT (aGc a j) (aWe a j) (x ^ 2) (y ^ 2) (y ^ 2)) ≤ rexp (-2 * F 3) * ∑ j ∈ range (aNW a), aGc a j * rexp (-aWe a j * r ^ 2)
  unfold Gs
  --> ⊢ … ≤ rexp (-2 * F 3) * (∑ j ∈ range (aNW a), aGc a j * rexp (-aWe a j * r ^ 2) - aCr a)
  linarith only [p, q, A, B, dd, this, mul_le_mul_of_nonneg_left cv Z0]
end LB
end
end

-- Module Sos
section
noncomputable section
namespace LB
open QM Numerics Real Finset MeasureTheory
def S4 (n : ℕ) (f : ℕ → ℕ → ℕ → ℕ → ℝ) : ℝ := ∑ p ∈ range n, ∑ q ∈ range n, ∑ r ∈ range n, ∑ s ∈ range n, f p q r s
theorem sw1 (n f) : S4 n f = S4 n fun p q r s => f q p r s := sum_comm
theorem sw2 (n f) : S4 n f = S4 n fun p q r s => f p r q s := sum_congr rfl fun _ _ => sum_comm
theorem sw3 (n f) : S4 n f = S4 n fun p q r s => f p q s r := sum_congr rfl fun _ _ => sum_congr rfl fun _ _ => sum_comm
theorem S4_add (n) (f g : ℕ → ℕ → ℕ → ℕ → ℝ) : S4 n (fun p q r s => f p q r s + g p q r s) = S4 n f + S4 n g := by simp only [S4, sum_add_distrib]
def syA (f : ℕ → ℕ → ℕ → ℕ → ℝ) := fun p q r s => f p q r s + f q p r s
def syB (f : ℕ → ℕ → ℕ → ℕ → ℝ) := fun p q r s => f p q r s + f p r q s + f q r p s
def syC (f : ℕ → ℕ → ℕ → ℕ → ℝ) := fun p q r s => f p q r s + f p q s r + f p r s q + f q r s p
theorem S4_sym (n f g) (h : ∀ p q r s, syC (syB (syA f)) p q r s = syC (syB (syA g)) p q r s) : S4 n f = S4 n g := …  -- left out, as it's proved elsewhere
theorem sumN (n : ℕ) (f : ℕ → ℕ → ℕ → ℝ) : ∑ i ∈ range (n * n), f i (i / n) (i % n) = ∑ p ∈ range n, ∑ q ∈ range n, f (p * n + q) p q := …  -- left out, as it's proved elsewhere
theorem sumNN (n : ℕ) (f : ℕ → ℕ → ℕ → ℕ → ℕ → ℕ → ℝ) : ∑ i ∈ range (n * n), ∑ j ∈ range (n * n), f i j (i / n) (i % n) (j / n) (j % n) = S4 n fun p q r s => f (p * n + q) (r * n + s) p q r s :=
  (sumN n fun i p q => ∑ j ∈ range (n * n), f i j p q (j / n) (j % n)).trans (sum_congr rfl fun p _ => sum_congr rfl fun q _ => sumN n fun j r s => f _ j p q r s)
section
variable {V : Type} [SeminormedAddCommGroup V] [InnerProductSpace ℝ V]
theorem fibre {ι : Type} (s : Finset ι) (P : ι → ℕ) (n : ℕ → ℕ) (f : ℕ → ι → ℕ → ℝ) (v : ι → V) :
    0 ≤ ∑ a ∈ s, ∑ b ∈ s, (if P a = P b then ∑ r ∈ range (n (P a)), f (P a) a r * f (P a) b r else 0) * inner ℝ (v a) (v b) := by
  have : 0 ≤ ∑ p ∈ s.image P, ∑ r ∈ range (n p), ∑ a ∈ s, ∑ b ∈ s, inner ℝ ((if P a = p then f p a r else 0) • v a) ((if P b = p then f p b r else 0) • v b) :=
    sum_nonneg fun p _ => sum_nonneg fun r _ => by simp only [← inner_sum, ← sum_inner]; /-> p : ℕ;  x✝¹ : p ∈ image P s;  r : ℕ;  x✝ : r ∈ range (n p)  ⊢ 0 ≤ inner ℝ (∑ i ∈ s, (if P i = p then f p i r else 0) • v i) (∑ i ∈ s, (if P i = p then f p i r else 0) • v i) -/ exact real_inner_self_nonneg
  refine this.trans_eq ?_
  --> ⊢ ∑ p ∈ image P s, ∑ r ∈ range (n p), ∑ a ∈ s, ∑ b ∈ s, inner ℝ ((if P a = p then f p a r else 0) • v a) ((if P b = p then f p b r else 0) • v b) = …
  rw [sum_congr rfl fun p _ => sum_comm, sum_comm]
  --> ⊢ ∑ y ∈ s, ∑ x ∈ image P s, ∑ x_1 ∈ range (n x), ∑ b ∈ s, inner ℝ ((if P y = x then f x y x_1 else 0) • v y) ((if P b = x then f x b x_1 else 0) • v b) = …
  refine sum_congr rfl fun a ha => ?_
  --> a : ι;  ha : a ∈ s
  --> ⊢ ∑ x ∈ image P s, ∑ x_1 ∈ range (n x), ∑ b ∈ s, inner ℝ ((if P a = x then f x a x_1 else 0) • v a) … = …
  rw [sum_eq_single_of_mem (P a) (mem_image_of_mem P ha) (fun p _ h => by simp [h.symm]), sum_comm]
  --> ⊢ ∑ y ∈ s, ∑ x ∈ range (n (P a)), inner ℝ ((if P a = P a then f (P a) a x else 0) • v a) ((if P y = P a then f (P a) y x else 0) • v y) = …
  refine sum_congr rfl fun b _ => ?_
  --> b : ι;  x✝ : b ∈ s
  --> ⊢ ∑ x ∈ range (n (P a)), inner ℝ … ((if P b = P a then f (P a) b x else 0) • v b) = …
  by_cases h : P b = P a
  --> h : P b = P a
  · simp only [h, if_true, real_inner_smul_left, real_inner_smul_right, sum_mul]; /-> ⊢ ∑ x ∈ range (n (P a)), f (P a) b x * (f (P a) a x * inner ℝ (v a) (v b)) = ∑ i ∈ range (n (P a)), f (P a) a i * f (P a) b i * inner ℝ (v a) (v b) -/ exact sum_congr rfl fun _ _ => by ring
  --> h : ¬P b = P a
  · simp [h, Ne.symm h]
theorem XX_psd (c t m : ℕ) (v : ℕ → V) : 0 ≤ ∑ i ∈ range m, ∑ j ∈ range m, XX c t i j * inner ℝ (v i) (v j) := by
  unfold XX; generalize cTy c = y
  --> y : ℕ  ⊢ 0 ≤ ∑ i ∈ range m, ∑ j ∈ range m, XY c y t i j * inner ℝ (v i) (v j)
  refine (fibre ((range m).sigma fun i => range (tN y t i)) (fun a => tP y t a.1 a.2) (fun p => cRk c (tB y p))
    (fun p a r => if tR y t a.1 a.2 < cSz c (tB y p) then tC y t a.1 a.2 * xF (cOff c (tB y p) + tR y t a.1 a.2 * cRk c (tB y p) + r) else 0) fun a => v a.1).trans_eq ?_
  simp only [sum_sigma, XY, sum_mul]
  refine sum_congr rfl fun i _ => sum_comm.trans <| sum_congr rfl fun j _ => sum_congr rfl fun k _ => sum_congr rfl fun l _ => ?_
  --> i : ℕ;  x✝³ : i ∈ range m;  j : ℕ;  x✝² : j ∈ range m;  k : ℕ;  x✝¹ : k ∈ range (tN y t i);  l : ℕ
  --> x✝ : l ∈ range (tN y t j)  ⊢ (long)
  congr 2; unfold Bk
  by_cases h : tR y t i k < cSz c (tB y (tP y t i k)) <;> by_cases h' : tR y t j l < cSz c (tB y (tP y t i k)) <;> simp [h, h']
  --> h : tR y t i k < cSz c (tB y (tP y t i k));  h' : tR y t j l < cSz c (tB y (tP y t i k))  ⊢ (long)
  rw [mul_sum]; exact sum_congr rfl fun _ _ => by ring
theorem X4_psd (c t : ℕ) (v : ℕ → ℕ → V) : 0 ≤ S4 (cNO c) fun p q r s => X4 c t p q r s * inner ℝ (v p q) (v r s) :=
  (XX_psd c t (cNO c * cNO c) fun i => v (i / cNO c) (i % cNO c)).trans_eq (sumNN _ fun i j p q r s => XX c t i j * inner ℝ (v p q) (v r s))
set_option maxHeartbeats 2000000 in
set_option maxRecDepth 20000 in
theorem sos (c : ℕ) (a b : Fin 2 → ℕ → Module.End ℝ V) (Ψ : V) (h0 : inner ℝ Ψ Ψ = 1)
    (h1 : ∀ σ p x y, inner ℝ (b σ p x) y = inner ℝ x (a σ p y))
    (h2 : ∀ σ p τ q x, a σ p (b τ q x) = (if σ = τ then SS c p q else 0) • x - b τ q (a σ p x))
    (h3 : ∀ σ p τ q x, a σ p (a τ q x) = -a τ q (a σ p x)) (hS : ∀ p q, SS c p q = SS c q p)
    (γ : ℕ → ℕ → ℝ) (G : ℕ → ℕ → ℕ → ℕ → ℝ) (hγ : ∀ p q, γ p q = ∑ σ, inner ℝ (a σ p Ψ) (a σ q Ψ))
    (hG : ∀ p q r s, G p q r s = ∑ σ, ∑ τ, inner ℝ (a τ q (a σ p Ψ)) (a τ s (a σ r Ψ))) :
    0 ≤ Numerics.c0 c + ∑ p ∈ range (cNO c), ∑ q ∈ range (cNO c), Numerics.u1 c p q * γ p q + S4 (cNO c) (fun p q r s => X2 c p q r s * G p q r s) / 2 := by
  have h1' : ∀ σ p x y, inner ℝ y (b σ p x) = inner ℝ (a σ p y) x := fun σ p x y => by rw [real_inner_comm, h1, real_inner_comm]
  have A : ∀ σ p τ r x y, inner ℝ (b σ p x) (b τ r y) = (if σ = τ then SS c p r else 0) * inner ℝ x y - inner ℝ (a τ r x) (a σ p y) := by
    intros; /-> σ✝ τ✝ : Fin 2  ⊢ inner ℝ ((b σ✝ p✝) x✝) ((b τ✝ r✝) y✝) = (if σ✝ = τ✝ then SS c p✝ r✝ else 0) * inner ℝ x✝ y✝ - inner ℝ ((a τ✝ r✝) x✝) ((a σ✝ p✝) y✝) -/ rw [h1, h2, inner_sub_right, real_inner_smul_right, h1']
  have γs : ∀ p q, γ p q = γ q p := fun p q => by simp only [hγ, real_inner_comm]
  have G1 : ∀ p q r s, G p q r s = G r s p q := fun p q r s => by simp only [hG, real_inner_comm]
  have G2 : ∀ p q r s, G p q r s = G q p s r := fun p q r s => by
    --> p q r s : ℕ  ⊢ G p q r s = G q p s r
    rw [hG, hG, sum_comm]; /-> ⊢ ∑ y, ∑ x, inner ℝ ((a y q) ((a x p) Ψ)) ((a y s) ((a x r) Ψ)) = ∑ σ, ∑ τ, inner ℝ ((a τ p) ((a σ q) Ψ)) ((a τ r) ((a σ s) Ψ)) -/ exact sum_congr rfl fun σ _ => sum_congr rfl fun τ _ => by rw [h3 σ q, h3 σ s, inner_neg_neg]
  let E := fun p q => ∑ σ, b σ p (a σ q Ψ)
  have es : ∀ p q r s, inner ℝ (E p q) (E r s) = SS c p r * γ q s + G q r p s := fun p q r s => by
    --> p q r s : ℕ  ⊢ inner ℝ (E p q) (E r s) = SS c p r * γ q s + G q r p s
    have : ∀ σ τ, inner ℝ (b σ p (a σ q Ψ)) (b τ r (a τ s Ψ)) = (if σ = τ then SS c p r else 0) * inner ℝ (a σ q Ψ) (a τ s Ψ) + inner ℝ (a τ r (a σ q Ψ)) (a τ s (a σ p Ψ)) := fun σ τ => by
      --> σ τ : Fin 2
      --> ⊢ inner ℝ ((b σ p) ((a σ q) Ψ)) ((b τ r) ((a τ s) Ψ)) = (if σ = τ then SS c p r else 0) * inner ℝ ((a σ q) Ψ) ((a τ s) Ψ) + inner ℝ ((a τ r) ((a σ q) Ψ)) ((a τ s) ((a σ p) Ψ))
      rw [A, h3 σ p, inner_neg_right]; /-> ⊢ … - -… = (if σ = τ then SS c p r else 0) * inner ℝ ((a σ q) Ψ) ((a τ s) Ψ) + inner ℝ ((a τ r) ((a σ q) Ψ)) ((a τ s) ((a σ p) Ψ)) -/ ring
    simp only [E, sum_inner, inner_sum, this, hγ, hG]; simp [Fin.sum_univ_two]; ring
  have et : ∀ p q r s, inner ℝ (b 0 p (a 1 q Ψ)) (b 0 r (a 1 s Ψ)) + inner ℝ (b 1 p (a 0 q Ψ)) (b 1 r (a 0 s Ψ)) + inner ℝ (b 0 p (a 0 q Ψ) - b 1 p (a 1 q Ψ)) (b 0 r (a 0 s Ψ) - b 1 r (a 1 s Ψ)) / 2 = 3 / 2 * SS c p r * γ q s - (G q r s p + G r q p s + G q r p s) / 2 := fun p q r s => by
    --> p q r s : ℕ
    --> ⊢ inner ℝ ((b 0 p) ((a 1 q) Ψ)) ((b 0 r) ((a 1 s) Ψ)) + inner ℝ ((b 1 p) ((a 0 q) Ψ)) ((b 1 r) ((a 0 s) Ψ)) + inner ℝ ((b 0 p) ((a 0 q) Ψ) - (b 1 p) ((a 1 q) Ψ)) ((b 0 r) ((a 0 s) Ψ) - (b 1 r) ((a 1 s) Ψ)) / 2 = 3 / 2 * SS c p r * γ q s - (G q r s p + G r q p s + G q r p s) / 2
    have e := es p q r s
    --> e : inner ℝ (E p q) (E r s) = SS c p r * γ q s + G q r p s
    have t : ∑ σ, ∑ τ, inner ℝ (b σ p (a τ q Ψ)) (b σ r (a τ s Ψ)) = 2 * SS c p r * γ q s - G q r s p := by
      simp only [A, hγ, hG, Fin.sum_univ_two, if_true]; ring
    simp only [E, Fin.sum_univ_two, inner_add_left, inner_add_right, inner_sub_left, inner_sub_right] at e t ⊢
    --> e : inner ℝ ((b 0 p) ((a 0 q) Ψ)) ((b 0 r) ((a 0 s) Ψ)) + inner ℝ ((b 1 p) ((a 1 q) Ψ)) ((b 0 r) ((a 0 s) Ψ)) + (inner ℝ ((b 0 p) ((a 0 q) Ψ)) ((b 1 r) ((a 1 s) Ψ)) + inner ℝ ((b 1 p) ((a 1 q) Ψ)) ((b 1 r) ((a 1 s) Ψ))) = SS c p r * γ q s + G q r p s
    --> t : inner ℝ ((b 0 p) ((a 0 q) Ψ)) ((b 0 r) ((a 0 s) Ψ)) + inner ℝ ((b 0 p) ((a 1 q) Ψ)) ((b 0 r) ((a 1 s) Ψ)) + (inner ℝ ((b 1 p) ((a 0 q) Ψ)) ((b 1 r) ((a 0 s) Ψ)) + inner ℝ ((b 1 p) ((a 1 q) Ψ)) ((b 1 r) ((a 1 s) Ψ))) = 2 * SS c p r * γ q s - G q r s p
    --> ⊢ … + (inner ℝ ((b 0 p) ((a 0 q) Ψ)) ((b 0 r) ((a 0 s) Ψ)) - inner ℝ ((b 1 p) ((a 1 q) Ψ)) ((b 0 r) ((a 0 s) Ψ)) - (inner ℝ ((b 0 p) ((a 0 q) Ψ)) ((b 1 r) ((a 1 s) Ψ)) - inner ℝ ((b 1 p) ((a 1 q) Ψ)) ((b 1 r) ((a 1 s) Ψ)))) / 2 = …
    linarith [G2 q r s p]
  have eq : ∀ p q r s, ∑ σ, ∑ τ, inner ℝ (b τ q (b σ p Ψ)) (b τ s (b σ r Ψ)) = G p q r s + (4 * SS c p r * SS c q s - 2 * SS c p s * SS c q r) - 2 * SS c p r * γ q s - 2 * SS c q s * γ p r + SS c p s * γ q r + SS c q r * γ p s := fun p q r s => by
    --> p q r s : ℕ
    --> ⊢ ∑ σ, ∑ τ, inner ℝ ((b τ q) ((b σ p) Ψ)) ((b τ s) ((b σ r) Ψ)) = G p q r s + (4 * SS c p r * SS c q s - 2 * SS c p s * SS c q r) - 2 * SS c p r * γ q s - 2 * SS c q s * γ p r + SS c p s * γ q r + SS c q r * γ p s
    rw [G2, G1, γs q s, γs p r, γs q r, γs p s, hS p s]
    --> ⊢ … = G s r q p + (4 * SS c p r * SS c q s - 2 * SS c s p * SS c q r) - 2 * SS c p r * γ s q - 2 * SS c q s * γ r p + SS c s p * γ r q + SS c q r * γ s p
    simp only [A, h2, inner_sub_left, inner_sub_right, real_inner_smul_left, real_inner_smul_right, h0]
    simp only [h1, h1', hγ, hG, Fin.sum_univ_two]; simp; ring
  have P0 : 0 ≤ XX c 0 (cNN c) (cNN c) + ∑ p ∈ range (cNO c), ∑ q ∈ range (cNO c), (XX c 0 (p * cNO c + q) (cNN c) + XX c 0 (cNN c) (p * cNO c + q)) * γ p q + S4 (cNO c) fun p q r s => X4 c 0 p q r s * inner ℝ (E p q) (E r s) := by
    have e1 : ∀ p q, inner ℝ Ψ (E p q) = γ p q := fun p q => by simp only [E, inner_sum, h1', hγ]
    have e2 : ∀ p q, inner ℝ (E p q) Ψ = γ p q := fun p q => by rw [real_inner_comm, e1]
    have := XX_psd c 0 (cNN c + 1) fun i => if i ∈ range (cNN c) then E (i / cNO c) (i % cNO c) else Ψ
    --> this : 0 ≤ ∑ i ∈ range (cNN c + 1), ∑ j ∈ range (cNN c + 1), XX c 0 i j * inner ℝ (if i ∈ range (cNN c) then E (i / cNO c) (i % cNO c) else Ψ) (if j ∈ range (cNN c) then E (j / cNO c) (j % cNO c) else Ψ)
    simp +contextual only [sum_range_succ, notMem_range_self, if_true, if_false, e1, e2, h0, sum_add_distrib] at this
    --> this : 0 ≤ ∑ x ∈ range (cNN c), ∑ x_1 ∈ range (cNN c), XX c 0 x x_1 * inner ℝ (E (x / cNO c) (x % cNO c)) (E (x_1 / cNO c) (x_1 % cNO c)) + ∑ x ∈ range (cNN c), XX c 0 (cNN c) x * γ (x / cNO c) (x % cNO c) + (∑ x ∈ range (cNN c), XX c 0 x (cNN c) * γ (x / cNO c) (x % cNO c) + XX c 0 (cNN c) (cNN c) * 1)
    unfold X4
    --> ⊢ 0 ≤ … + S4 (cNO c) fun p q r s => XX c 0 (p * cNO c + q) (r * cNO c + s) * inner ℝ (E p q) (E r s)
    rw [← sumNN _ fun i j p q r s => XX c 0 i j * inner ℝ (E p q) (E r s), ← sumN _ fun i p q => (XX c 0 i (cNN c) + XX c 0 (cNN c) i) * γ p q]
    --> ⊢ 0 ≤ XX c 0 (cNN c) (cNN c) + ∑ i ∈ range (cNO c * cNO c), (XX c 0 i (cNN c) + XX c 0 (cNN c) i) * γ (i / cNO c) (i % cNO c) + ∑ i ∈ range (cNO c * cNO c), ∑ j ∈ range (cNO c * cNO c), XX c 0 i j * inner ℝ (E (i / cNO c) (i % cNO c)) (E (j / cNO c) (j % cNO c))
    simp only [add_mul, sum_add_distrib, cNN] at this ⊢; linarith
  have dv : ∀ n f, S4 n f / 2 = S4 n fun p q r s => f p q r s / 2 := fun n f => by simp only [S4, sum_div]
  have P1 := add_nonneg (add_nonneg (X4_psd c 1 fun p q => b 0 p (a 1 q Ψ)) (X4_psd c 1 fun p q => b 1 p (a 0 q Ψ))) (div_nonneg (X4_psd c 1 fun p q => b 0 p (a 0 q Ψ) - b 1 p (a 1 q Ψ)) zero_le_two)
  --> P1 : 0 ≤ ((S4 (cNO c) fun p q r s => X4 c 1 p q r s * inner ℝ ((b 0 p) ((a 1 q) Ψ)) ((b 0 r) ((a 1 s) Ψ))) + S4 (cNO c) fun p q r s => X4 c 1 p q r s * inner ℝ ((b 1 p) ((a 0 q) Ψ)) ((b 1 r) ((a 0 s) Ψ))) + (S4 (cNO c) fun p q r s => X4 c 1 p q r s * inner ℝ ((b 0 p) ((a 0 q) Ψ) - (b 1 p) ((a 1 q) Ψ)) ((b 0 r) ((a 0 s) Ψ) - (b 1 r) ((a 1 s) Ψ))) / 2
  simp only [dv, ← S4_add, mul_div_assoc, ← mul_add, et] at P1
  --> P1 : 0 ≤ S4 (cNO c) fun p q r s => X4 c 1 p q r s * (3 / 2 * SS c p r * γ q s - (G q r s p + G r q p s + G q r p s) / 2)
  have Q := fun σ τ => X4_psd c 2 fun p q => b τ q (b σ p Ψ)
  --> Q : ∀ (σ τ : Fin 2), 0 ≤ S4 (cNO c) fun p q r s => X4 c 2 p q r s * inner ℝ ((b τ q) ((b σ p) Ψ)) ((b τ s) ((b σ r) Ψ))
  have P2 := add_nonneg (add_nonneg (Q 0 0) (Q 0 1)) (add_nonneg (Q 1 0) (Q 1 1))
  --> P2 : 0 ≤ ((S4 (cNO c) fun p q r s => X4 c 2 p q r s * inner ℝ ((b 0 q) ((b 0 p) Ψ)) ((b 0 s) ((b 0 r) Ψ))) + S4 (cNO c) fun p q r s => X4 c 2 p q r s * inner ℝ ((b 1 q) ((b 0 p) Ψ)) ((b 1 s) ((b 0 r) Ψ))) + ((S4 (cNO c) fun p q r s => X4 c 2 p q r s * inner ℝ ((b 0 q) ((b 1 p) Ψ)) ((b 0 s) ((b 1 r) Ψ))) + S4 (cNO c) fun p q r s => X4 c 2 p q r s * inner ℝ ((b 1 q) ((b 1 p) Ψ)) ((b 1 s) ((b 1 r) Ψ)))
  simp only [Fin.sum_univ_two] at eq
  --> eq : ∀ (p q r s : ℕ), inner ℝ ((b 0 q) ((b 0 p) Ψ)) ((b 0 s) ((b 0 r) Ψ)) + inner ℝ ((b 1 q) ((b 0 p) Ψ)) ((b 1 s) ((b 0 r) Ψ)) + (inner ℝ ((b 0 q) ((b 1 p) Ψ)) ((b 0 s) ((b 1 r) Ψ)) + inner ℝ ((b 1 q) ((b 1 p) Ψ)) ((b 1 s) ((b 1 r) Ψ))) = …
  simp only [← S4_add, ← mul_add, eq] at P2
  --> P2 : 0 ≤ S4 (cNO c) fun p q r s => X4 c 2 p q r s * (G p q r s + (4 * SS c p r * SS c q s - 2 * SS c p s * SS c q r) - 2 * SS c p r * γ q s - 2 * SS c q s * γ p r + SS c p s * γ q r + SS c q r * γ p s)
  simp only [es] at P0
  --> P0 : 0 ≤ … + S4 (cNO c) fun p q r s => X4 c 0 p q r s * (SS c p r * γ q s + G q r p s)
  let U := fun q s p r => SS c p r * (X4 c 0 p q r s + 1.5 * X4 c 1 p q r s - 2 * X4 c 2 p q r s - 2 * X4 c 2 q p s r + X4 c 2 p q s r + X4 c 2 q p r s) * γ q s
  have eu : ∑ p ∈ range (cNO c), ∑ q ∈ range (cNO c), Numerics.u1 c p q * γ p q = ∑ p ∈ range (cNO c), ∑ q ∈ range (cNO c), (XX c 0 (p * cNO c + q) (cNN c) + XX c 0 (cNN c) (p * cNO c + q)) * γ p q + S4 (cNO c) U := by
    simp only [S4, U, ← sum_add_distrib, ← sum_mul, ← add_mul]; /-> ⊢ … = ∑ x ∈ range (cNO c), ∑ x_1 ∈ range (cNO c), (XX c 0 (x * cNO c + x_1) (cNN c) + XX c 0 (cNN c) (x * cNO c + x_1) + ∑ i ∈ range (cNO c), ∑ i_1 ∈ range (cNO c), SS c i i_1 * (X4 c 0 i x i_1 x_1 + 1.5 * X4 c 1 i x i_1 x_1 - 2 * X4 c 2 i x i_1 x_1 - 2 * X4 c 2 x i x_1 i_1 + X4 c 2 i x x_1 i_1 + X4 c 2 x i i_1 x_1)) * γ x x_1 -/ rfl
  have ec : Numerics.c0 c = XX c 0 (cNN c) (cNN c) + S4 (cNO c) fun p q r s => X4 c 2 p q r s * (4 * SS c p r * SS c q s - 2 * SS c p s * SS c q r) := rfl
  rw [eu, ec, dv]
  --> ⊢ 0 ≤ (XX c 0 (cNN c) (cNN c) + S4 (cNO c) fun p q r s => X4 c 2 p q r s * (4 * SS c p r * SS c q s - 2 * SS c p s * SS c q r)) + (∑ p ∈ range (cNO c), ∑ q ∈ range (cNO c), (XX c 0 (p * cNO c + q) (cNN c) + XX c 0 (cNN c) (p * cNO c + q)) * γ p q + S4 (cNO c) U) + S4 (cNO c) fun p q r s => X2 c p q r s * G p q r s / 2
  have fin : ∀ {x y a b c d e f : ℝ}, 0 ≤ x + y + a → 0 ≤ b → 0 ≤ c → a + b + c = d + e + f → 0 ≤ x + d + (y + e) + f := by intros; /-> x✝ y✝ a✝⁴ b✝ c✝ d✝ e✝ f✝ : ℝ;  a✝³ : 0 ≤ x✝ + y✝ + a✝⁴;  a✝² : 0 ≤ b✝;  a✝¹ : 0 ≤ c✝;  a✝ : a✝⁴ + b✝ + c✝ = d✝ + e✝ + f✝  ⊢ 0 ≤ x✝ + d✝ + (y✝ + e✝) + f✝ -/ linarith
  refine fin P0 P1 P2 ?_
  simp only [← S4_add]
  refine S4_sym _ _ _ fun p q r s => ?_
  --> p q r s : ℕ  ⊢ (long)
  have g1 := fun a b c => G2 a p b c
  --> g1 : ∀ (a b c : ℕ), G a p b c = G p a c b  ⊢ (long)
  have g2 := fun a b c => G1 a b p c
  --> g2 : ∀ (a b c : ℕ), G a b p c = G p c a b  ⊢ (long)
  have g3 := fun a b c => (G2 a b c p).trans (G1 ..)
  --> g3 : ∀ (a b c : ℕ), G a b c p = G p c b a  ⊢ (long)
  simp only [syA, syB, syC, U]
  simp only [g1, g2, g3, X2, show (1.5 : ℝ) = 3 / 2 by norm_num]; ring
end
theorem SS_eq (c p q) : SS c p q = ∫ y, orb c p y * orb c q y := by
  refine ((HI.sum (range (cNG c)) fun k => (HI.sum (range (cNG c)) fun l => (hi_ip1 (trial_fn (cB c) 0 0 (cNV c + k)) (trial_fn (cB c) 0 0 (cNV c + l))).mul (Tg c l q)).mul (Tg c k p)).cg (fun y => ?_) ?_).2.symm
  --> y : Space
  --> ⊢ ∑ i ∈ range (cNG c), Tg c i p * ∑ i_1 ∈ range (cNG c), Tg c i_1 q * (fn (cB c) 0 0 (cNV c + i) y * fn (cB c) 0 0 (cNV c + i_1) y) = orb c p y * orb c q y
  · simp only [orb, lc, gf]; rw [sum_mul]; simp only [mul_sum]; /-> ⊢ ∑ x ∈ range (cNG c), ∑ i ∈ range (cNG c), Tg c x p * (Tg c i q * (fn (cB c) 0 0 (cNV c + x) y * fn (cB c) 0 0 (cNV c + i) y)) = ∑ x ∈ range (cNG c), ∑ i ∈ range (cNG c), Tg c x p * fn (cB c) 0 0 (cNV c + x) y * (Tg c i q * fn (cB c) 0 0 (cNV c + i) y) -/ exact sum_congr rfl fun _ _ => sum_congr rfl fun _ _ => by ring
  --> ⊢ ∑ i ∈ range (cNG c), Tg c i p * ∑ i_1 ∈ range (cNG c), Tg c i_1 q * ip1 (fn (cB c) 0 0 (cNV c + i)) (fn (cB c) 0 0 (cNV c + i_1)) = SS c p q
  · simp only [SS, Sg, oS_eq, gf]
theorem rapid_bd {χ f : Space → ℝ} (m : Measurable χ) (b : ∀ y, χ y ^ 2 ≤ 1) (h : Rapid f) : Rapid fun y => χ y * f y :=
  ⟨m.mul h.1, fun n => (h.2 n).imp fun C hC x => le_trans (by
    --> ⊢ (1 + ‖x‖) ^ n * |χ x * f x| ≤ (1 + ‖x‖) ^ n * |f x|
    gcongr _ * ?_; rw [abs_mul]; exact mul_le_of_le_one_left (abs_nonneg _) ((sq_le_one_iff_abs_le_one _).1 (b x))) (hC x)⟩
theorem sosF (c : ℕ) {χ : Space → ℝ} (m : Measurable χ) (bd : ∀ y, χ y ^ 2 ≤ 1) {ψ : Config 10 → ℝ} (hψ : Rapid ψ) (hP : Pauli 5 ψ) (h1 : ∫ x, ψ x ^ 2 = 1)
    (f : ℕ → Space → ℝ) (ef : ∀ p, f p = fun y => χ y * orb c p y) :
    0 ≤ Numerics.c0 c + ∑ p ∈ range (cNO c), ∑ q ∈ range (cNO c), Numerics.u1 c p q * (∑ i, rdm₁ ψ i (f p) (f q)) + S4 (cNO c) (fun p q r s => X2 c p q r s * ∑ σ ∈ range 2, ∑ τ ∈ range 2, spinRdm₂ 5 ψ σ τ (f p) (f q) (f r) (f s)) / 2 := by
  let g := fun p y => √(1 - χ y ^ 2) * orb c p y
  have sq : ∀ y, √(1 - χ y ^ 2) ^ 2 = 1 - χ y ^ 2 := fun y => sq_sqrt (sub_nonneg.2 (bd y))
  have rf : ∀ p, Rapid (f p) := fun p => ef p ▸ rapid_bd m bd (trial_orb c p).rapid
  have rg : ∀ p, Rapid (g p) := fun p => rapid_bd (by fun_prop) (fun y => by rw [sq]; linarith [sq_nonneg (χ y)]) (trial_orb c p).rapid
  have eS : ∀ p q, SS c p q = (∫ y, f p y * f q y) + ∫ y, g p y * g q y := fun p q => by
    --> p q : ℕ  ⊢ SS c p q = (∫ (y : Space), f p y * f q y) + ∫ (y : Space), g p y * g q y
    have r : ∀ {u v : Space → ℝ}, Rapid u → Rapid v → Integrable fun y => u y * v y := fun hu hv => Rapid.integrable (by fun_prop)
    rw [← integral_add (r (rf p) (rf q)) (r (rg p) (rg q)), SS_eq]; congr 1; ext y; simp only [ef, g]
    --> y : Space
    --> ⊢ orb c p y * orb c q y = χ y * orb c p y * (χ y * orb c q y) + √(1 - χ y ^ 2) * orb c p y * (√(1 - χ y ^ 2) * orb c q y)
    linear_combination -(orb c p y * orb c q y) * sq y
  clear_value g
  let a : Fin 2 → ℕ → Module.End ℝ Fock := fun σ p => Fock.destroy σ.1 (f p) + Fock.destroy (σ.1 + 2) (g p)
  let b : Fin 2 → ℕ → Module.End ℝ Fock := fun σ p => Fock.create σ.1 (f p) + Fock.create (σ.1 + 2) (g p)
  have z : ∀ σ p y, inner ℝ y (Fock.destroy (σ + 2) (g p) (Fock.embed 5 ψ)) = 0 := fun σ p y => by
    --> σ p : ℕ;  y : Fock  ⊢ inner ℝ y ((Fock.destroy (σ + 2) (g p)) (Fock.embed 5 ψ)) = 0
    have := real_inner_mul_inner_self_le y (Fock.destroy (σ + 2) (g p) (Fock.embed 5 ψ))
    --> this : inner ℝ y ((Fock.destroy (σ + 2) (g p)) (Fock.embed 5 ψ)) * inner ℝ y ((Fock.destroy (σ + 2) (g p)) (Fock.embed 5 ψ)) ≤ inner ℝ y y * inner ℝ ((Fock.destroy (σ + 2) (g p)) (Fock.embed 5 ψ)) ((Fock.destroy (σ + 2) (g p)) (Fock.embed 5 ψ))
    rw [Fock.inner_destroy₁ (hP := hP) (hψ := hψ) (hf := rg p) (hg := rg p), spinRdm₁, filter_false_of_mem (fun i _ => by unfold spin; split_ifs <;> first | omega | simp), sum_empty, mul_zero] at this
    --> this : inner ℝ y ((Fock.destroy (σ + 2) (g p)) (Fock.embed 5 ψ)) * inner ℝ y ((Fock.destroy (σ + 2) (g p)) (Fock.embed 5 ψ)) ≤ 0
    exact mul_self_eq_zero.1 (le_antisymm this (mul_self_nonneg _))
  have z1 : ∀ σ p τ h y, inner ℝ y (Fock.destroy τ h (Fock.destroy (σ + 2) (g p) (Fock.embed 5 ψ))) = 0 := by intros; /-> y✝ : Fock  ⊢ inner ℝ y✝ ((Fock.destroy τ✝ h✝) ((Fock.destroy (σ✝ + 2) (g p✝)) (Fock.embed 5 ψ))) = 0 -/ rw [← Fock.inner_create, z]
  have z2 : ∀ σ p τ h y, inner ℝ y (Fock.destroy (σ + 2) (g p) (Fock.destroy τ h (Fock.embed 5 ψ))) = 0 := by intros; /-> y✝ : Fock  ⊢ inner ℝ y✝ ((Fock.destroy (σ✝ + 2) (g p✝)) ((Fock.destroy τ✝ h✝) (Fock.embed 5 ψ))) = 0 -/ rw [Fock.destroy_destroy, inner_neg_right, z1, neg_zero]
  have z' := fun σ p y => (real_inner_comm _ _).trans (z σ p y)
  --> z' : ∀ (σ p : ℕ) (y : Fock), inner ℝ ((Fock.destroy (σ + 2) (g p)) (Fock.embed 5 ψ)) y = 0
  have z1' := fun σ p τ h y => (real_inner_comm _ _).trans (z1 σ p τ h y)
  --> z1' : ∀ (σ p τ : ℕ) (h : Space → ℝ) (y : Fock), inner ℝ ((Fock.destroy τ h) ((Fock.destroy (σ + 2) (g p)) (Fock.embed 5 ψ))) y = 0
  have z2' := fun σ p τ h y => (real_inner_comm _ _).trans (z2 σ p τ h y)
  --> z2' : ∀ (σ p τ : ℕ) (h : Space → ℝ) (y : Fock), inner ℝ ((Fock.destroy (σ + 2) (g p)) ((Fock.destroy τ h) (Fock.embed 5 ψ))) y = 0
  refine sos c a b (Fock.embed 5 ψ) ?_ (fun σ p x y => ?_) (fun σ p τ q x => ?_) (fun σ p τ q x => ?_) (fun p q => by simp only [SS_eq, mul_comm]) _ _ (fun p q => ?_) fun p q r s => ?_
  --> ⊢ inner ℝ (Fock.embed 5 ψ) (Fock.embed 5 ψ) = 1
  · rw [Fock.inner_embed hP hψ hψ, ← h1]; /-> ⊢ ∫ (x : Config 10), ψ x * ψ x = ∫ (x : Config 10), ψ x ^ 2 -/ simp only [pow_two]
  --> σ : Fin 2;  p : ℕ;  x y : Fock  ⊢ inner ℝ ((b σ p) x) y = inner ℝ x ((a σ p) y)
  · simp only [a, b, LinearMap.add_apply, inner_add_left, inner_add_right, Fock.inner_create]
  --> σ : Fin 2;  p : ℕ;  τ : Fin 2;  q : ℕ;  x : Fock
  --> ⊢ (a σ p) ((b τ q) x) = (if σ = τ then SS c p q else 0) • x - (b τ q) ((a σ p) x)
  · simp only [a, b, LinearMap.add_apply, map_add]
    rw [Fock.destroy_create (hf := rf p) (hg := rf q), Fock.destroy_create (hf := rf p) (hg := rg q), Fock.destroy_create (hf := rg p) (hg := rf q), Fock.destroy_create (hf := rg p) (hg := rg q),
      if_neg (show ¬σ.1 = τ.1 + 2 by omega), if_neg (show ¬σ.1 + 2 = τ.1 by omega), eS]
    simp only [add_left_inj, Fin.val_inj]; split_ifs <;> module
  --> σ : Fin 2;  p : ℕ;  τ : Fin 2;  q : ℕ;  x : Fock  ⊢ (a σ p) ((a τ q) x) = -(a τ q) ((a σ p) x)
  · simp only [a, LinearMap.add_apply, map_add]
    rw [Fock.destroy_destroy (f := f p) (g := f q), Fock.destroy_destroy (f := f p) (g := g q), Fock.destroy_destroy (f := g p) (g := f q), Fock.destroy_destroy (f := g p) (g := g q)]; abel
  --> p q : ℕ
  --> ⊢ ∑ i, rdm₁ ψ i (f p) (f q) = ∑ σ, inner ℝ ((a σ p) (Fock.embed 5 ψ)) ((a σ q) (Fock.embed 5 ψ))
  · rw [sum_by_spin 5, sum_range]; refine sum_congr rfl fun σ _ => ?_
    --> σ : Fin 2;  x✝ : σ ∈ univ
    --> ⊢ ∑ i with spin 5 i = ↑σ, rdm₁ ψ i (f p) (f q) = inner ℝ ((a σ p) (Fock.embed 5 ψ)) ((a σ q) (Fock.embed 5 ψ))
    simp only [a, LinearMap.add_apply, inner_add_left, inner_add_right, z, z', add_zero]
    --> ⊢ … = inner ℝ ((Fock.destroy (↑σ) (f p)) (Fock.embed 5 ψ)) ((Fock.destroy (↑σ) (f q)) (Fock.embed 5 ψ))
    rw [Fock.inner_destroy₁ (hP := hP) (hψ := hψ) (hf := rf p) (hg := rf q)]; /-> ⊢ ∑ i with spin 5 i = ↑σ, rdm₁ ψ i (f p) (f q) = spinRdm₁ 5 ψ (↑σ) (f p) (f q) -/ rfl
  --> p q r s : ℕ
  --> ⊢ … = ∑ σ, ∑ τ, inner ℝ ((a τ q) ((a σ p) (Fock.embed 5 ψ))) ((a τ s) ((a σ r) (Fock.embed 5 ψ)))
  · simp only [sum_range]; refine sum_congr rfl fun σ _ => sum_congr rfl fun τ _ => ?_
    --> σ : Fin 2;  x✝¹ : σ ∈ univ;  τ : Fin 2;  x✝ : τ ∈ univ
    --> ⊢ spinRdm₂ 5 ψ (↑σ) (↑τ) (f p) (f q) (f r) (f s) = …
    simp only [a, LinearMap.add_apply, map_add, inner_add_left, inner_add_right, z1, z1', z2, z2', add_zero]
    --> ⊢ … = inner ℝ ((Fock.destroy (↑τ) (f q)) ((Fock.destroy (↑σ) (f p)) (Fock.embed 5 ψ))) ((Fock.destroy (↑τ) (f s)) ((Fock.destroy (↑σ) (f r)) (Fock.embed 5 ψ)))
    rw [Fock.inner_destroy₂ (hP := hP) (hψ := hψ) (hf := rf p) (hf' := rf q) (hg := rf r) (hg' := rf s)]
end LB
end
end

-- Module Clu
section
noncomputable section
namespace LB
open QM Numerics Real Finset MeasureTheory
theorem hi_orb {α : Type} [MeasureSpace α] (c p) (P : α → Space) (G : α → ℝ) {v : ℕ → ℝ} {H : α → ℝ} (e : ∀ z, orb c p (P z) * G z = H z)
    (h : ∀ k < cNG c, HI (fun z => gf c k (P z) * G z) (v k)) : HI H (∑ k ∈ range (cNG c), Tg c k p * v k) := by
  refine (HI.sum univ fun k : Fin (cNG c) => (h k k.2).mul (Tg c k p)).cg (fun z => ?_) (by rw [sum_range])
  --> z : α  ⊢ ∑ i, Tg c (↑i) p * (gf c (↑i) (P z) * G z) = H z
  simp only [← e, orb, lc, sum_range, sum_mul, mul_assoc]
theorem hi_MM {c} (h : ∀ k < cNG c, GOK c k) {i j} (hi : i < cNN c) (hj : j < cNN c) :
    HI (fun z : Space × Space => Mfun (‖z.1 - z.2‖ ^ 2) * (orb c (i / cNO c) z.1 * orb c (i % cNO c) z.2 * (orb c (j / cNO c) z.1 * orb c (j % cNO c) z.2))) (MM c i j) := by
  rw [MM, if_pos ⟨hi, hj⟩]
  --> ⊢ HI … (∑ k ∈ range (cNG c), Tg c k (i / cNO c) * M3 c (i % cNO c) (j / cNO c) (j % cNO c) k)
  generalize i / cNO c = P; generalize i % cNO c = Q; generalize j / cNO c = R; generalize j % cNO c = S
  --> P Q R S : ℕ
  --> ⊢ HI (fun z => Mfun (‖z.1 - z.2‖ ^ 2) * (orb c P z.1 * orb c Q z.2 * (orb c R z.1 * orb c S z.2))) (∑ k ∈ range (cNG c), Tg c k P * M3 c Q R S k)
  refine hi_orb c P Prod.fst (fun z => Mfun (‖z.1 - z.2‖ ^ 2) * orb c Q z.2 * orb c R z.1 * orb c S z.2) (fun z => by ring) fun p hp => ?_
  --> p : ℕ;  hp : p < cNG c
  --> ⊢ HI (fun z => gf c p z.1 * (Mfun (‖z.1 - z.2‖ ^ 2) * orb c Q z.2 * orb c R z.1 * orb c S z.2)) (M3 c Q R S p)
  refine hi_orb c Q Prod.snd (fun z => Mfun (‖z.1 - z.2‖ ^ 2) * gf c p z.1 * orb c R z.1 * orb c S z.2) (fun z => by ring) fun q hq => ?_
  --> q : ℕ;  hq : q < cNG c
  --> ⊢ HI (fun z => gf c q z.2 * (Mfun (‖z.1 - z.2‖ ^ 2) * gf c p z.1 * orb c R z.1 * orb c S z.2)) (M2 c p q R S)
  refine hi_orb c R Prod.fst (fun z => Mfun (‖z.1 - z.2‖ ^ 2) * gf c p z.1 * gf c q z.2 * orb c S z.2) (fun z => by ring) fun r hr => ?_
  --> r : ℕ;  hr : r < cNG c
  --> ⊢ HI (fun z => gf c r z.1 * (Mfun (‖z.1 - z.2‖ ^ 2) * gf c p z.1 * gf c q z.2 * orb c S z.2)) (M1 c p q r S)
  rw [show M1 c p q r S = ∑ k ∈ range (cNG c), Tg c k S * M0 c p q r k from sum_congr rfl fun k _ => by unfold Tg; /-> k : ℕ;  x✝ : k ∈ range (cNG c)  ⊢ (if cGP c k = cPar c S then (if cGP c k = cPar c S then cT0 c k S else 0) * M0 c p q r k else 0) = (if cGP c k = cPar c S then cT0 c k S else 0) * M0 c p q r k -/ split_ifs <;> simp]
  --> ⊢ HI … (∑ k ∈ range (cNG c), Tg c k S * M0 c p q r k)
  refine hi_orb c S Prod.snd (fun z => Mfun (‖z.1 - z.2‖ ^ 2) * gf c p z.1 * gf c q z.2 * gf c r z.1) (fun z => by ring) fun s hs => ?_
  --> s : ℕ;  hs : s < cNG c
  --> ⊢ HI (fun z => gf c s z.2 * (Mfun (‖z.1 - z.2‖ ^ 2) * gf c p z.1 * gf c q z.2 * gf c r z.1)) (M0 c p q r s)
  have k : ∀ p q r s, p < cNG c → q < cNG c → r ≤ p → s ≤ q → HI (fun z : Space × Space => Mfun (‖z.1 - z.2‖ ^ 2) * (gf c p z.1 * gf c r z.1 * (gf c q z.2 * gf c s z.2))) (Mq c p q r s) := fun p q r s hp hq hr hs => by
    --> hp✝ : p✝ < cNG c;  hq✝ : q✝ < cNG c;  hr✝ : r✝ < cNG c;  hs✝ : s✝ < cNG c;  hr : r ≤ p;  hs : s ≤ q
    --> ⊢ HI (fun z => Mfun (‖z.1 - z.2‖ ^ 2) * (gf c p z.1 * gf c r z.1 * (gf c q z.2 * gf c s z.2))) (Mq c p q r s)
    unfold Mq; split_ifs with l
    --> l : q ≤ p
    --> ⊢ HI (fun z => Mfun (‖z.1 - z.2‖ ^ 2) * (gf c p z.1 * gf c r z.1 * (gf c q z.2 * gf c s z.2))) (Mr c p q r s)
    · rw [Mr, if_pos (by omega)]; /-> ⊢ HI (fun z => Mfun (‖z.1 - z.2‖ ^ 2) * (gf c p z.1 * gf c r z.1 * (gf c q z.2 * gf c s z.2))) (oM c p q r s) -/ exact hi_oM (h _ hp) (h _ hq) (h _ (by omega)) (h _ (by omega))
    --> l : ¬q ≤ p
    --> ⊢ HI (fun z => Mfun (‖z.1 - z.2‖ ^ 2) * (gf c p z.1 * gf c r z.1 * (gf c q z.2 * gf c s z.2))) (Mr c q p s r)
    · rw [Mr, if_pos (by omega)]
      --> ⊢ HI (fun z => Mfun (‖z.1 - z.2‖ ^ 2) * (gf c p z.1 * gf c r z.1 * (gf c q z.2 * gf c s z.2))) (oM c q p s r)
      exact ((hi_oM (h _ hq) (h _ hp) (h s (by omega)) (h r (by omega))).comp (g := Prod.swap) Measure.measurePreserving_swap).cg (fun z => by simp only [Prod.fst_swap, Prod.snd_swap]; rw [norm_sub_rev]; ring) rfl
  refine (k (max p r) (max q s) (min p r) (min q s) (by omega) (by omega) (by omega) (by omega)).cg (fun z => ?_) rfl
  --> z : Space × Space
  --> ⊢ Mfun (‖z.1 - z.2‖ ^ 2) * (gf c (max p r) z.1 * gf c (min p r) z.1 * (gf c (max q s) z.2 * gf c (min q s) z.2)) = …
  rcases le_total p r with a | a <;> rcases le_total q s with b | b <;> simp only [max_eq_left, max_eq_right, min_eq_left, min_eq_right, a, b] <;> ring
theorem baz (F : Low.Facts) {c} (hc : c < nC) (x : ℕ → ℝ) : ∃ z : ℕ → ℝ, QF (cNN c) (XM c) x ≤ 2 * ∑ i ∈ range (cNN c), z i * x i - QF (cNN c) (MM c) z := by
  obtain ⟨-, -, -, hz, hp⟩ := F.2.2.2.1 c hc
  --> hz : ∀ i < cNN c, ∀ j < cNN c, pr c i = pr c j ∨ MM c i j = 0 ∧ XM c i j = 0
  --> hp : psd (cNN c) fun i j => MM c i j - Y2 c i j - if i = j then 1e-12 else 0
  generalize hn : cNN c = n at hz hp
  --> n : ℕ;  hn : cNN c = n;  hz : ∀ i < n, ∀ j < n, pr c i = pr c j ∨ MM c i j = 0 ∧ XM c i j = 0
  --> hp : psd n fun i j => MM c i j - Y2 c i j - if i = j then 1e-12 else 0
  --> ⊢ ∃ z, QF n (XM c) x ≤ 2 * ∑ i ∈ range n, z i * x i - QF n (MM c) z
  have mask : ∀ (A B : ℕ → ℝ) i j, (∀ k < n, pr c j ≠ pr c k → A k = 0) → (∀ k < n, pr c i ≠ pr c k → B k = 0) →
      (if pr c i = pr c j then ∑ k ∈ range n, (if pr c j = pr c k then A k * B k else 0) else 0) = ∑ k ∈ range n, A k * B k := fun A B i j a b => by
    --> A B : ℕ → ℝ;  i j : ℕ;  a : ∀ k < n, pr c j ≠ pr c k → A k = 0
    --> b : ∀ k < n, pr c i ≠ pr c k → B k = 0
    --> ⊢ (if pr c i = pr c j then ∑ k ∈ range n, if pr c j = pr c k then A k * B k else 0 else 0) = ∑ k ∈ range n, A k * B k
    split_ifs with e
    --> e : pr c i = pr c j
    --> ⊢ (∑ k ∈ range n, if pr c j = pr c k then A k * B k else 0) = ∑ k ∈ range n, A k * B k
    · exact sum_congr rfl fun k hk => by split_ifs with e; rfl; /-> k : ℕ;  hk : k ∈ range n;  e : ¬pr c j = pr c k  ⊢ 0 = A k * B k -/ rw [a k (mem_range.1 hk) e, zero_mul]
    --> e : ¬pr c i = pr c j  ⊢ 0 = ∑ k ∈ range n, A k * B k
    · refine (sum_eq_zero fun k hk => ?_).symm
      --> k : ℕ;  hk : k ∈ range n  ⊢ A k * B k = 0
      by_cases e' : pr c j = pr c k
      --> e' : pr c j = pr c k
      · rw [b k (mem_range.1 hk) (e' ▸ e), mul_zero]
      --> e' : ¬pr c j = pr c k
      · rw [a k (mem_range.1 hk) e', zero_mul]
  have y2 : ∀ i < n, ∀ j < n, Y2 c i j = ∑ k ∈ range n, MM c j k * ∑ l ∈ range n, XM c k l * MM c i l := fun i hi j hj => by
    --> i : ℕ;  hi : i < n;  j : ℕ;  hj : j < n
    --> ⊢ Y2 c i j = ∑ k ∈ range n, MM c j k * ∑ l ∈ range n, XM c k l * MM c i l
    rw [Y2, hn, mask _ _ i j (fun k hk e => ((hz j hj k hk).resolve_left e).1) fun k _ e => by rw [Y1, if_neg e]]
    --> ⊢ ∑ k ∈ range n, MM c j k * Y1 c i k = ∑ k ∈ range n, MM c j k * ∑ l ∈ range n, XM c k l * MM c i l
    refine sum_congr rfl fun k hk => ?_
    --> k : ℕ;  hk : k ∈ range n  ⊢ MM c j k * Y1 c i k = MM c j k * ∑ l ∈ range n, XM c k l * MM c i l
    rw [Y1, hn, mask _ _ i k (fun l hl e => ((hz k (mem_range.1 hk) l hl).resolve_left e).2) fun l hl e => ((hz i hi l hl).resolve_left e).1]
  have key : ∀ z x : ℕ → ℝ, (∀ k < n, ∑ i ∈ range n, z i * MM c i k = x k) → QF n (MM c) z = ∑ i ∈ range n, z i * x i ∧ QF n (XM c) x + 0.000000000001 * ∑ i ∈ range n, z i ^ 2 ≤ QF n (MM c) z := fun z x e => by
    --> z : ℕ → ℝ;  e : ∀ k < n, ∑ i ∈ range n, z i * MM c i k = x k
    --> ⊢ QF n (MM c) z = ∑ i ∈ range n, z i * x i ∧ QF n (XM c) x + 1e-12 * ∑ i ∈ range n, z i ^ 2 ≤ QF n (MM c) z
    constructor
    --> ⊢ QF n (MM c) z = ∑ i ∈ range n, z i * x i
    · rw [QF, sum_comm]; /-> ⊢ ∑ y ∈ range n, ∑ x ∈ range n, z x * MM c x y * z y = ∑ i ∈ range n, z i * x i -/ exact sum_congr rfl fun k hk => by rw [← sum_mul, e k (mem_range.1 hk), mul_comm]
    --> ⊢ QF n (XM c) x + 1e-12 * ∑ i ∈ range n, z i ^ 2 ≤ QF n (MM c) z
    have h := hp z
    have a : QF n (Y2 c) z = QF n (XM c) x := by
      rw [← QF_congr e]
      --> ⊢ QF n (Y2 c) z = QF n (XM c) fun i => ∑ i_1 ∈ range n, z i_1 * MM c i_1 i
      trans S4 n fun i j k l => z i * (MM c j k * (XM c k l * MM c i l)) * z j
      --> ⊢ QF n (Y2 c) z = S4 n fun i j k l => z i * (MM c j k * (XM c k l * MM c i l)) * z j
      · exact sum_congr rfl fun i hi => sum_congr rfl fun j hj => by simp only [y2 i (mem_range.1 hi) j (mem_range.1 hj), mul_sum, sum_mul]
      --> ⊢ (S4 n fun i j k l => z i * (MM c j k * (XM c k l * MM c i l)) * z j) = …
      rw [sw2, sw1, sw3, sw2]
      --> ⊢ (S4 n fun p q r s => z r * (MM c s p * (XM c p q * MM c r q)) * z s) = …
      refine sum_congr rfl fun k _ => sum_congr rfl fun l _ => ?_
      --> k : ℕ;  x✝¹ : k ∈ range n;  l : ℕ;  x✝ : l ∈ range n
      --> ⊢ ∑ r ∈ range n, ∑ s ∈ range n, (fun p q r s => …) k l r s = (fun i => ∑ i_1 ∈ range n, z i_1 * MM c i_1 i) k * XM c k l * (fun i => ∑ i_1 ∈ range n, z i_1 * MM c i_1 i) l
      beta_reduce; rw [mul_sum]; simp only [sum_mul]; /-> ⊢ ∑ r ∈ range n, ∑ s ∈ range n, z r * (MM c s k * (XM c k l * MM c r l)) * z s = ∑ x ∈ range n, ∑ i ∈ range n, z i * MM c i k * XM c k l * (z x * MM c x l) -/ exact sum_congr rfl fun _ _ => sum_congr rfl fun _ _ => by ring
    have b : ∑ i ∈ range n, ∑ j ∈ range n, z i * (if i = j then 0.000000000001 else 0) * z j = 0.000000000001 * ∑ i ∈ range n, z i ^ 2 := by
      rw [mul_sum]; /-> ⊢ ∑ i ∈ range n, ∑ j ∈ range n, (z i * if i = j then 1e-12 else 0) * z j = ∑ i ∈ range n, 1e-12 * z i ^ 2 -/ exact sum_congr rfl fun i hi => by rw [sum_eq_single_of_mem i hi fun j _ e => by simp [e.symm], if_pos rfl]; /-> i : ℕ;  hi : i ∈ range n  ⊢ z i * 1e-12 * z i = 1e-12 * z i ^ 2 -/ ring
    simp only [mul_sub, sub_mul, sum_sub_distrib] at h
    rw [← a, ← b]; unfold QF; /-> ⊢ ∑ i ∈ range n, ∑ j ∈ range n, z i * Y2 c i j * z j + ∑ i ∈ range n, ∑ j ∈ range n, (z i * if i = j then 1e-12 else 0) * z j ≤ ∑ i ∈ range n, ∑ j ∈ range n, z i * MM c i j * z j -/ linarith
  let M : Matrix (Fin n) (Fin n) ℝ := fun i j => MM c i j
  let ex : (Fin n → ℝ) → ℕ → ℝ := fun z i => if h : i < n then z ⟨i, h⟩ else 0
  have ee : ∀ z k (h : k < n), ∑ i ∈ range n, ex z i * MM c i k = M.vecMulLinear z ⟨k, h⟩ := fun z k h => by
    --> z : Fin n → ℝ;  k : ℕ;  h : k < n  ⊢ ∑ i ∈ range n, ex z i * MM c i k = M.vecMulLinear z ⟨k, h⟩
    rw [sum_range]; /-> ⊢ ∑ i, ex z ↑i * MM c (↑i) k = M.vecMulLinear z ⟨k, h⟩ -/ exact sum_congr rfl fun i _ => by simp [ex, M]
  have inj : Function.Injective M.vecMulLinear := (injective_iff_map_eq_zero _).2 fun z h => by
    --> z : Fin n → ℝ;  h : M.vecMulLinear z = 0  ⊢ z = 0
    obtain ⟨a, b⟩ := key (ex z) 0 fun k hk => by rw [ee z k hk, h]; /-> k : ℕ;  hk : k < n  ⊢ 0 ⟨k, hk⟩ = 0 k -/ rfl
    --> a : QF n (MM c) (ex z) = ∑ i ∈ range n, ex z i * 0 i
    --> b : QF n (XM c) 0 + 1e-12 * ∑ i ∈ range n, ex z i ^ 2 ≤ QF n (MM c) (ex z)
    rw [a] at b; simp only [QF, Pi.zero_apply, mul_zero, sum_const_zero] at b
    --> b : 0 + 1e-12 * ∑ i ∈ range n, ex z i ^ 2 ≤ 0
    ext i
    --> i : Fin n  ⊢ z i = 0 i
    have : ex z i ^ 2 ≤ 0 := (single_le_sum (f := fun i => ex z i ^ 2) (fun _ _ => sq_nonneg _) (mem_range.2 i.2)).trans (by linarith)
    simpa [ex] using this
  obtain ⟨z, h⟩ := LinearMap.injective_iff_surjective.1 inj fun i => x i
  --> z : Fin n → ℝ;  h : M.vecMulLinear z = fun i => x ↑i
  obtain ⟨a, b⟩ := key (ex z) x fun k hk => by rw [ee z k hk, h]
  --> a : QF n (MM c) (ex z) = ∑ i ∈ range n, ex z i * x i
  --> b : QF n (XM c) x + 1e-12 * ∑ i ∈ range n, ex z i ^ 2 ≤ QF n (MM c) (ex z)
  exact ⟨ex z, by linarith [sum_nonneg fun i (_ : i ∈ range n) => sq_nonneg (ex z i)]⟩
structure Cut (χ : Space → ℝ) : Prop where
  s : ContDiff ℝ (⊤ : ℕ∞) χ
  b : ∀ y, χ y ^ 2 ≤ 1
theorem Cut.m {χ} (h : Cut χ) : Measurable χ := h.s.continuous.measurable
theorem Cut.one : Cut fun _ => 1 := ⟨contDiff_const, by simp⟩
theorem Cut.mul {χ η} (h : Cut χ) (k : Cut η) : Cut fun y => χ y * η y := ⟨h.s.mul k.s, fun y => by rw [mul_pow]; /-> ⊢ χ y ^ 2 * η y ^ 2 ≤ 1 -/ exact mul_le_one₀ (h.b y) (sq_nonneg _) (k.b y)⟩
theorem Cut.test {χ u} (h : Cut χ) (k : Test u) : Test fun y => χ y * u y := ⟨h.s.mul k.1, k.2.mul_left⟩
theorem sr_meas {sg : ℝ} (h : 0 < sg) : Measurable fun r : ℝ => sr sg (r ^ 2) :=
  measurable_of_continuousOn_compl_singleton 0 fun r (hr : r ≠ 0) => (ContinuousAt.comp (f := fun r : ℝ => r ^ 2) (sr_der h (by positivity)).continuousAt (by fun_prop)).continuousWithinAt
def pw (χ : Space → ℝ) (x y : Space) : ℝ := sr 6.25 (‖x - y‖ ^ 2) * (χ x ^ 2 * χ y ^ 2)
theorem weight_pw {χ} (h : Cut χ) {N} {i j : Fin N} (e : i ≠ j) : Weight fun x : Config N => pw χ (x i) (x j) := by
  have m := h.m
  --> m : Measurable χ
  refine Weight.mono (g := fun x : Config N => 1 / ‖x i - x j‖) (by fun_prop (disch := assumption)) (Measurable.aestronglyMeasurable (((sr_meas (by norm_num)).comp (by fun_prop)).mul (by fun_prop))) fun x => ?_
  --> x : Config N  ⊢ |pw χ (x i) (x j)| ≤ 1 / ‖x i - x j‖
  rw [pw, abs_of_nonneg (mul_nonneg (sr_nn ..) (by positivity))]
  --> ⊢ sr 6.25 (‖x i - x j‖ ^ 2) * (χ (x i) ^ 2 * χ (x j) ^ 2) ≤ 1 / ‖x i - x j‖
  exact (mul_le_of_le_one_right (sr_nn ..) (mul_le_one₀ (h.b _) (sq_nonneg _) (h.b _))).trans (sr_le _ (norm_nonneg _))
theorem hi_pw {χ} (h : Cut χ) {N} {i j : Fin N} (e : i ≠ j) {ψ : Config N → ℝ} (t : Test ψ) : HI (fun x => pw χ (x i) (x j) * ψ x ^ 2) (∫ x, pw χ (x i) (x j) * ψ x ^ 2) := by
  have : ∀ w : Config N → ℝ, Weight w → Integrable fun x => w x * ψ x ^ 2 := fun w hw => by fun_prop
  exact ⟨this _ (weight_pw h e), rfl⟩
def pairE (χ : Space → ℝ) (ψ : Config 10 → ℝ) : ℝ := ∑ i, ∑ j ∈ Iio i, ∫ x, pw χ (x i) (x j) * ψ x ^ 2
theorem ae_pair : ∀ᵐ y : Config 2, y 0 ≠ y 1 := by
  have : ∀ᵐ z : Space × Space, z.1 ≠ z.2 := (Measure.ae_prod_iff_ae_ae (measurableSet_eq_fun measurable_fst measurable_snd).compl).2 (.of_forall fun x => (Measure.ae_ne volume x).mono fun _ h => h.symm)
  exact (volume_preserving_finTwoArrow Space).quasiMeasurePreserving.ae this
theorem cluster (F : Low.Facts) {c} (hc : c < nC) {χ} (h : Cut χ) {ψ : Config 10 → ℝ} (hψ : Test ψ) (hP : Pauli 5 ψ) (h1 : ∫ x, ψ x ^ 2 = 1)
    (f : ℕ → Space → ℝ) (ef : ∀ p, f p = fun y => χ y * orb c p y) :
    ∑ i, ∑ p ∈ range (cNO c), ∑ q ∈ range (cNO c), cU c p q * rdm₁ ψ i (f p) (f q) ≤ cC c + pairE χ ψ := by
  have rf : ∀ p, Rapid (f p) := fun p => ef p ▸ rapid_bd h.m h.b (trial_orb c p).rapid
  obtain ⟨gk, hC, hU, -⟩ := F.2.2.2.1 c hc
  --> gk : ∀ k < cNG c, oP c k 0 = 0 ∧ oP c k 1 = 0 ∧ oO c k 2 = 0 ∧ ∀ ax < 3, 0.1792 < oE c k ax
  --> hC : c0 c ≤ cC c;  hU : psd (cNO c) fun i j => -u1 c i j - cU c i j
  let g : ℕ → Config 2 → ℝ := fun i y => f (i / cNO c) (y 0) * f (i % cNO c) (y 1)
  have wg : ∀ i, Weight (g i) := fun i => .of_integrable ((volume_preserving_finTwoArrow Space).integrable_comp_of_integrable ((rf _).integrable.mul_prod (rf _).integrable))
  have two : ∀ u : Config 2 → ℝ, Test u → QF (cNN c) (XM c) (fun i => ∫ y, g i y * u y) ≤ ∫ y, pw χ (y 0) (y 1) * u y ^ 2 := fun u hu => by
    --> u : Config 2 → ℝ;  hu : Test u
    --> ⊢ (QF (cNN c) (XM c) fun i => ∫ (y : Config 2), g i y * u y) ≤ ∫ (y : Config 2), pw χ (y 0) (y 1) * u y ^ 2
    obtain ⟨z, hz⟩ := baz F hc fun i => ∫ y, g i y * u y
    --> z : ℕ → ℝ
    --> hz : (QF (cNN c) (XM c) fun i => ∫ (y : Config 2), g i y * u y) ≤ (2 * ∑ i ∈ range (cNN c), z i * ∫ (y : Config 2), g i y * u y) - QF (cNN c) (MM c) z
    have a : ∀ w : Config 2 → ℝ, Weight w → HI (fun y => w y * u y) (∫ y, w y * u y) := fun w hw => ⟨by fun_prop, rfl⟩
    let G := fun y : Config 2 => ∑ i : Fin (cNN c), z i * (orb c (i / cNO c) (y 0) * orb c (i % cNO c) (y 1))
    have A : HI (fun y => G y * (χ (y 0) * χ (y 1) * u y)) (∑ i ∈ range (cNN c), z i * ∫ y, g i y * u y) :=
      (HI.sum (range (cNN c)) fun i => (a _ (wg i)).mul (z i)).cg (fun y => by simp only [G, g, ef, sum_range, sum_mul]; exact sum_congr rfl fun _ _ => by ring) rfl
    have B : HI (fun y => G y * (G y * Mfun (‖y 0 - y 1‖ ^ 2))) (QF (cNN c) (MM c) z) :=
      ((HI.sum univ fun i : Fin (cNN c) => HI.sum univ fun j : Fin (cNN c) => (hi_MM gk i.2 j.2).mul (z i * z j)).comp (g := fun y : Config 2 => (y 0, y 1)) (volume_preserving_finTwoArrow Space)).cg
        (fun y => by simp only [G, sum_mul]; simp only [mul_sum]; /-> y : Config 2  ⊢ ∑ x, ∑ x_1, z ↑x * z ↑x_1 * (Mfun (‖y 0 - y 1‖ ^ 2) * (orb c (↑x / cNO c) (y 0) * orb c (↑x % cNO c) (y 1) * (orb c (↑x_1 / cNO c) (y 0) * orb c (↑x_1 % cNO c) (y 1)))) = ∑ x, ∑ i, z ↑x * (orb c (↑x / cNO c) (y 0) * orb c (↑x % cNO c) (y 1)) * (z ↑i * (orb c (↑i / cNO c) (y 0) * orb c (↑i % cNO c) (y 1)) * Mfun (‖y 0 - y 1‖ ^ 2)) -/ exact sum_congr rfl fun _ _ => sum_congr rfl fun _ _ => by ring)
        (by simp only [QF, sum_range]; /-> ⊢ ∑ i, ∑ i_1, z ↑i * z ↑i_1 * MM c ↑i ↑i_1 = ∑ i, ∑ i_1, z ↑i * MM c ↑i ↑i_1 * z ↑i_1 -/ exact sum_congr rfl fun _ _ => sum_congr rfl fun _ _ => by ring)
    have C := (A.mul 2).sub B
    --> C : HI (fun x => 2 * (G x * (χ (x 0) * χ (x 1) * u x)) - G x * (G x * Mfun (‖x 0 - x 1‖ ^ 2))) ((2 * ∑ i ∈ range (cNN c), z i * ∫ (y : Config 2), g i y * u y) - QF (cNN c) (MM c) z)
    rw [← C.2] at hz
    --> hz : … ≤ ∫ (x : Config 2), (fun x => 2 * (G x * (χ (x 0) * χ (x 1) * u x)) - G x * (G x * Mfun (‖x 0 - x 1‖ ^ 2))) x
    refine hz.trans (integral_mono_ae C.1 (hi_pw h (by decide) hu).1 (ae_pair.mono fun y hy => ?_))
    --> y : Config 2;  hy : y 0 ≠ y 1
    --> ⊢ (fun x => 2 * (G x * (χ (x 0) * χ (x 1) * u x)) - G x * (G x * Mfun (‖x 0 - x 1‖ ^ 2))) y ≤ (fun y => pw χ (y 0) (y 1) * u y ^ 2) y
    have r := repul F (norm_pos_iff.2 (sub_ne_zero.2 hy))
    --> r : 1 ≤ sr 6.25 (‖y 0 - y 1‖ ^ 2) * Mfun (‖y 0 - y 1‖ ^ 2)
    have n := sr_nn 6.25 (‖y 0 - y 1‖ ^ 2)
    --> n : 0 ≤ sr 6.25 (‖y 0 - y 1‖ ^ 2)
    simp only [pw]; generalize sr 6.25 _ = w at *; generalize Mfun _ = m at r ⊢
    --> w : ℝ;  n : 0 ≤ w;  m : ℝ;  r : 1 ≤ w * m
    --> ⊢ 2 * (G y * (χ (y 0) * χ (y 1) * u y)) - G y * (G y * m) ≤ w * (χ (y 0) ^ 2 * χ (y 1) ^ 2) * u y ^ 2
    have p : 0 < w := n.lt_of_ne (by rintro rfl; /-> n : 0 ≤ 0;  r : 1 ≤ 0 * m  ⊢ False -/ linarith)
    refine le_of_mul_le_mul_left ?_ p
    --> ⊢ w * (… - G y * (G y * m)) ≤ w * (w * (χ (y 0) ^ 2 * χ (y 1) ^ 2) * u y ^ 2)
    nlinarith only [sq_nonneg (w * (χ (y 0) * χ (y 1) * u y) - G y), mul_le_mul_of_nonneg_right r (sq_nonneg (G y))]
  let R := fun i j : Fin 10 => ∑ a ∈ range (cNN c), ∑ b ∈ range (cNN c), XM c a b * rdm₂ ψ i j (g a) (g b)
  have hR : ∀ i j, i ≠ j → R i j ≤ ∫ x, pw χ (x i) (x j) * ψ x ^ 2 := fun i j e => by
    --> i j : Fin 10;  e : i ≠ j  ⊢ R i j ≤ ∫ (x : Config 10), pw χ (x i) (x j) * ψ x ^ 2
    let s := Slice.several ![i, j] (Slice.injective_pair e)
    have := (s.lifts_matrix (t := range (cNN c)) hψ.rapid (fun a _ => wg a) (XM c)).le (s.lifts_mean hψ.rapid (weight_pw h (i := 0) (j := 1) (by decide))) fun x =>
      le_of_eq_of_le (sum_congr rfl fun _ _ => sum_congr rfl fun _ _ => by beta_reduce; ring) (two _ (s.test hψ x))
    --> this : ∑ a ∈ range (cNN c), ∑ b ∈ range (cNN c), XM c a b * s.rdm ψ (g a) (g b) ≤ ∫ (x : Config 10), pw χ (s.get x 0) (s.get x 1) * ψ x ^ 2
    simpa [s, Slice.pair_rdm, Slice.several_get] using this
  have sw : ∀ {ι : Type} (t : Finset ι) (n) (X : ℕ → ℕ → ℝ) (v : ι → ℕ → ℕ → ℝ), ∑ i ∈ t, ∑ a ∈ range n, ∑ b ∈ range n, X a b * v i a b = ∑ a ∈ range n, ∑ b ∈ range n, X a b * ∑ i ∈ t, v i a b := fun t n X v => by
    --> ι✝ : Type;  t : Finset ι✝;  n : ℕ;  X : ℕ → ℕ → ℝ;  v : ι✝ → ℕ → ℕ → ℝ
    --> ⊢ ∑ i ∈ t, ∑ a ∈ range n, ∑ b ∈ range n, X a b * v i a b = ∑ a ∈ range n, ∑ b ∈ range n, X a b * ∑ i ∈ t, v i a b
    simp only [mul_sum]; /-> ⊢ … = ∑ x ∈ range n, ∑ x_1 ∈ range n, ∑ i ∈ t, X x x_1 * v i x x_1 -/ exact sum_comm.trans (sum_congr rfl fun _ _ => sum_comm)
  have e2 : S4 (cNO c) (fun p q r s => X2 c p q r s * ∑ σ ∈ range 2, ∑ τ ∈ range 2, spinRdm₂ 5 ψ σ τ (f p) (f q) (f r) (f s)) ≤ 2 * pairE χ ψ := by
    refine le_trans (b := ∑ i, ∑ j ∈ Iio i, (R i j + R j i)) ?_ ?_
    --> ⊢ … ≤ ∑ i, ∑ j < i, (R i j + R j i)
    · rw [sum_pairs_by_spin 5, ← sumNN _ fun _ _ p q r s => X2 c p q r s * ∑ σ ∈ range 2, ∑ τ ∈ range 2, spinRdm₂ 5 ψ σ τ (f p) (f q) (f r) (f s)]
      --> ⊢ ∑ i ∈ range (cNO c * cNO c), ∑ j ∈ range (cNO c * cNO c), X2 c (i / cNO c) (i % cNO c) (j / cNO c) (j % cNO c) * ∑ σ ∈ range 2, ∑ τ ∈ range 2, spinRdm₂ 5 ψ σ τ (f (i / cNO c)) (f (i % cNO c)) (f (j / cNO c)) (f (j % cNO c)) ≤ ∑ s ∈ range 2, ∑ t ∈ range 2, ∑ i with spin 5 i = s, ∑ j with spin 5 j = t ∧ j ≠ i, R i j
      simp only [R, sw _ (cNN c) (XM c)]
      --> ⊢ … ≤ ∑ a ∈ range (cNN c), ∑ b ∈ range (cNN c), XM c a b * ∑ i ∈ range 2, ∑ i_1 ∈ range 2, ∑ i with spin 5 i = i, ∑ i_2 with spin 5 i_2 = i_1 ∧ i_2 ≠ i, rdm₂ ψ i i_2 (g a) (g b)
      refine le_of_eq (sum_congr rfl fun a ha => sum_congr rfl fun b hb => ?_)
      --> a : ℕ;  ha : a ∈ range (cNN c);  b : ℕ;  hb : b ∈ range (cNN c)
      --> ⊢ X2 c (a / cNO c) (a % cNO c) (b / cNO c) (b % cNO c) * ∑ σ ∈ range 2, ∑ τ ∈ range 2, spinRdm₂ 5 ψ σ τ (f (a / cNO c)) (f (a % cNO c)) (f (b / cNO c)) (f (b % cNO c)) = …
      rw [XM, if_pos ⟨mem_range.1 ha, mem_range.1 hb⟩]; /-> ⊢ … = X2 c (a / cNO c) (a % cNO c) (b / cNO c) (b % cNO c) * … -/ rfl
    --> ⊢ ∑ i, ∑ j < i, (R i j + R j i) ≤ 2 * pairE χ ψ
    simp only [pairE, mul_sum]
    --> ⊢ ∑ i, ∑ j < i, (R i j + R j i) ≤ ∑ x, ∑ i < x, 2 * ∫ (x_1 : Config 10), pw χ (x_1 x) (x_1 i) * ψ x_1 ^ 2
    refine sum_le_sum fun i _ => sum_le_sum fun j hj => ?_
    --> i : Fin 10;  x✝ : i ∈ univ;  j : Fin 10;  hj : j ∈ Iio i
    --> ⊢ R i j + R j i ≤ 2 * ∫ (x : Config 10), pw χ (x i) (x j) * ψ x ^ 2
    have l := mem_Iio.1 hj
    --> l : j < i
    have := hR j i l.ne
    --> this : R j i ≤ ∫ (x : Config 10), pw χ (x j) (x i) * ψ x ^ 2
    simp only [show ∀ x : Config 10, pw χ (x j) (x i) = pw χ (x i) (x j) from fun x => by unfold pw; rw [norm_sub_rev]; ring] at this
    --> this : R j i ≤ ∫ (x : Config 10), pw χ (x i) (x j) * ψ x ^ 2
    linarith [hR i j l.ne']
  have S := sosF c h.m h.b hψ.rapid hP h1 f ef
  --> S : 0 ≤ c0 c + ∑ p ∈ range (cNO c), ∑ q ∈ range (cNO c), u1 c p q * ∑ i, rdm₁ ψ i (f p) (f q) + (S4 (cNO c) fun p q r s => X2 c p q r s * ∑ σ ∈ range 2, ∑ τ ∈ range 2, spinRdm₂ 5 ψ σ τ (f p) (f q) (f r) (f s)) / 2
  have U := sum_nonneg fun i (_ : i ∈ univ) => (Slice.one i).rdm_nonneg (t := range (cNO c)) hψ.rapid (fun a _ => (rf a).weight) hU
  --> U : 0 ≤ ∑ i, ∑ a ∈ range (cNO c), ∑ b ∈ range (cNO c), (-u1 c a b - cU c a b) * (Slice.one i).rdm ψ (f a) (f b)
  rw [← sw] at S
  --> S : 0 ≤ c0 c + ∑ i, ∑ a ∈ range (cNO c), ∑ b ∈ range (cNO c), u1 c a b * rdm₁ ψ i (f a) (f b) + …
  simp only [Slice.one_rdm, sub_mul, neg_mul, sum_sub_distrib, sum_neg_distrib] at U
  --> U : 0 ≤ -∑ x, ∑ x_1 ∈ range (cNO c), ∑ x_2 ∈ range (cNO c), u1 c x_1 x_2 * rdm₁ ψ x (f x_1) (f x_2) - ∑ x, ∑ x_1 ∈ range (cNO c), ∑ x_2 ∈ range (cNO c), cU c x_1 x_2 * rdm₁ ψ x (f x_1) (f x_2)
  linarith
def E1 (k : ℝ) (W u : Space → ℝ) : ℝ := k / 2 * (∫ y, gradSq u y) - ∫ y, W y * u y ^ 2
def EN (k : ℝ) (W χ : Space → ℝ) (ψ : Config 10 → ℝ) (i : Fin 10) : ℝ := k / 2 * (∫ x, gradSqOf i (fun x => χ (x i) * ψ x) x) - ∫ x, W (x i) * (χ (x i) * ψ x) ^ 2
theorem lifts_E1 (k) {W χ} (w : Weight W) (h : Cut χ) {ψ} (hψ : Test ψ) (i) : (Slice.one i).Lifts ψ (fun u => E1 k W fun y => χ y * u y) (EN k W χ ψ i) := by
  have t : Test fun x : Config 10 => χ (x i) * ψ x := ⟨(h.s.comp (contDiff_apply ℝ _ i)).mul hψ.1, hψ.2.mul_left⟩
  have := ((lifts_gradSq t i (Weight.const 1)).const_mul (k / 2)).sub ((Slice.one i).lifts_mean t.rapid w)
  --> this : (Slice.one i).Lifts (fun x => χ (x i) * ψ x) (fun u => (k / 2 * ∫ (y : Space), 1 * gradSq u y) - ∫ (y : Space), W y * u y ^ 2) ((k / 2 * ∫ (x : Config 10), 1 * gradSqOf i (fun x => χ (x i) * ψ x) x) - ∫ (x : Config 10), W ((Slice.one i).get x) * (χ (x i) * ψ x) ^ 2)
  simpa only [Slice.Lifts, E1, EN, one_mul, Slice.one_get, Slice.one_put, Function.update_self] using this
def Good (k : ℝ) (W : Space → ℝ) (C : ℝ) : Prop := Weight W ∧ ∀ χ, Cut χ → ∀ ψ, Test ψ → Pauli 5 ψ → ∫ x, ψ x ^ 2 = 1 → 0 ≤ C + ∑ i, EN k W χ ψ i + pairE χ ψ
theorem Good.glue {ι : Type} [Fintype ι] {k C : ι → ℝ} {W : ι → Space → ℝ} (g : ∀ a, Good (k a) (W a) (C a)) (t : ι → ℝ) (c : ι → Space → ℝ) (δ : ℝ) {k' C' W'}
    (w : Weight W') (ht : ∀ a, 0 ≤ t a) (hc : ∀ a, Cut (c a)) (d : 0 ≤ δ) (h2 : ∀ x y, ∑ a, t a * (c a x ^ 2 * c a y ^ 2) ≤ 1) (h0 : ∑ a, t a * C a + 10 * δ ≤ C')
    (h : ∀ u, Test u → ∑ a, t a * E1 (k a) (W a) (fun y => c a y * u y) ≤ E1 k' W' u + δ * ∫ y, u y ^ 2) : Good k' W' C' := by
  refine ⟨w, fun χ hχ ψ hψ hP h1 => ?_⟩
  --> χ : Space → ℝ;  hχ : Cut χ;  ψ : (Fin 10 → Space) → ℝ;  hψ : Test ψ;  hP : Pauli 5 ψ
  --> h1 : ∫ (x : Fin 10 → Space), ψ x ^ 2 = 1  ⊢ 0 ≤ C' + ∑ i, EN k' W' χ ψ i + pairE χ ψ
  have A := sum_nonneg fun a (_ : a ∈ univ) => mul_nonneg (ht a) ((g a).2 _ ((hc a).mul hχ) ψ hψ hP h1)
  --> A : 0 ≤ ∑ i, t i * (C i + ∑ i_1, EN (k i) (W i) (fun y => c i y * χ y) ψ i_1 + pairE (fun y => c i y * χ y) ψ)
  have B := sum_le_sum fun i (_ : i ∈ univ) => (Slice.Lifts.sum univ fun a _ => (lifts_E1 (k a) (g a).1 ((hc a).mul hχ) hψ i).const_mul (t a)).le
    ((lifts_E1 k' w hχ hψ i).add (((Slice.one i).lifts_sq hψ.rapid).const_mul δ)) fun x => by
      --> i : Fin 10;  x✝ : i ∈ univ;  x : Config 10
      --> ⊢ (∑ a, t a * E1 (k a) (W a) fun y => c a y * χ y * (fun y => ψ ((Slice.one i).put x y)) y) ≤ (E1 k' W' fun y => χ y * (fun y => ψ ((Slice.one i).put x y)) y) + δ * ∫ (y : Space), (fun y => ψ ((Slice.one i).put x y)) y ^ 2
      have : ∀ u : Space → ℝ, Test u → ∫ y, (χ y * u y) ^ 2 ≤ ∫ y, u y ^ 2 := fun u hu =>
        integral_mono_of_nonneg (.of_forall fun _ => sq_nonneg _) (by fun_prop) (.of_forall fun y => by simp only [mul_pow]; /-> u : Space → ℝ;  hu : Test u;  y : Space  ⊢ χ y ^ 2 * u y ^ 2 ≤ u y ^ 2 -/ exact mul_le_of_le_one_left (sq_nonneg _) (hχ.b y))
      have tu := (Slice.one i).test hψ x
      --> tu : Test fun y => ψ ((Slice.one i).put x y)
      simp only [mul_assoc]
      --> ⊢ (∑ x_1, t x_1 * E1 (k x_1) (W x_1) fun y => c x_1 y * (χ y * ψ ((Slice.one i).put x y))) ≤ (E1 k' W' fun y => χ y * ψ ((Slice.one i).put x y)) + δ * ∫ (y : Space), ψ ((Slice.one i).put x y) ^ 2
      exact (h _ (hχ.test tu)).trans (add_le_add le_rfl (mul_le_mul_of_nonneg_left (this _ tu) d))
  --> B : ∑ i, ∑ a, t a * EN (k a) (W a) (fun y => c a y * χ y) ψ i ≤ ∑ i, (EN k' W' χ ψ i + δ * ∫ (x : Config 10), ψ x ^ 2)
  have D : ∑ a, t a * pairE (fun y => c a y * χ y) ψ ≤ pairE χ ψ := by
    simp only [pairE, mul_sum]; rw [sum_comm]; refine sum_le_sum fun i _ => ?_
    --> i : Fin 10;  x✝ : i ∈ univ
    --> ⊢ ∑ x, ∑ i_1 < i, t x * ∫ (x_1 : Config 10), pw (fun y => c x y * χ y) (x_1 i) (x_1 i_1) * ψ x_1 ^ 2 ≤ ∑ j < i, ∫ (x : Config 10), pw χ (x i) (x j) * ψ x ^ 2
    rw [sum_comm]; refine sum_le_sum fun j hj => ?_
    --> j : Fin 10;  hj : j ∈ Iio i
    --> ⊢ ∑ x, t x * ∫ (x_1 : Config 10), pw (fun y => c x y * χ y) (x_1 i) (x_1 j) * ψ x_1 ^ 2 ≤ …
    have e := (mem_Iio.1 hj).ne'
    --> e : i ≠ j
    have I := HI.sum univ fun a => (hi_pw ((hc a).mul hχ) e hψ).mul (t a)
    --> I : HI (fun x => ∑ i_1, t i_1 * (pw (fun y => c i_1 y * χ y) (x i) (x j) * ψ x ^ 2)) (∑ i_1, t i_1 * ∫ (x : Config 10), pw (fun y => c i_1 y * χ y) (x i) (x j) * ψ x ^ 2)
    rw [← I.2]; refine integral_mono I.1 (hi_pw hχ e hψ).1 fun x => ?_
    --> x : Config 10
    --> ⊢ ∑ i_1, t i_1 * (pw (fun y => c i_1 y * χ y) (x i) (x j) * ψ x ^ 2) ≤ pw χ (x i) (x j) * ψ x ^ 2
    refine le_of_eq_of_le ?_ (mul_le_of_le_one_left (mul_nonneg (mul_nonneg (sr_nn ..) (by positivity)) (sq_nonneg _)) (h2 (x i) (x j)))
    --> ⊢ … = (∑ a, t a * (c a (x i) ^ 2 * c a (x j) ^ 2)) * (pw χ (x i) (x j) * ψ x ^ 2)
    rw [sum_mul]; /-> ⊢ … = ∑ i_1, t i_1 * (c i_1 (x i) ^ 2 * c i_1 (x j) ^ 2) * (pw χ (x i) (x j) * ψ x ^ 2) -/ exact sum_congr rfl fun _ _ => by simp only [pw]; /-> x✝¹ : ι;  x✝ : x✝¹ ∈ univ  ⊢ t x✝¹ * (sr 6.25 (‖x i - x j‖ ^ 2) * ((c x✝¹ (x i) * χ (x i)) ^ 2 * (c x✝¹ (x j) * χ (x j)) ^ 2) * ψ x ^ 2) = t x✝¹ * (c x✝¹ (x i) ^ 2 * c x✝¹ (x j) ^ 2) * (sr 6.25 (‖x i - x j‖ ^ 2) * (χ (x i) ^ 2 * χ (x j) ^ 2) * ψ x ^ 2) -/ ring
  rw [sum_comm] at B
  --> B : ∑ y, ∑ x, t y * EN (k y) (W y) (fun y_1 => c y y_1 * χ y_1) ψ x ≤ …
  simp only [h1, ← mul_sum, sum_add_distrib, sum_const, card_univ, Fintype.card_fin, nsmul_eq_mul, Nat.cast_ofNat] at B
  --> B : ∑ x, t x * ∑ i, EN (k x) (W x) (fun y => c x y * χ y) ψ i ≤ ∑ x, EN k' W' χ ψ x + δ * (10 * 1)
  simp only [mul_add, sum_add_distrib] at A
  --> A : 0 ≤ ∑ x, t x * C x + ∑ x, t x * ∑ i, EN (k x) (W x) (fun y => c x y * χ y) ψ i + ∑ x, t x * pairE (fun y => c x y * χ y) ψ
  linarith
theorem hi_E1 (k) {W u : Space → ℝ} (w : Weight W) (t : Test u) : HI (fun y => k / 2 * gradSq u y - W y * u y ^ 2) (E1 k W u) :=
  (HI.mul ⟨by fun_prop, rfl⟩ _).sub ⟨by fun_prop, rfl⟩
theorem weight_Wp (a C) : Weight (Wp a C) := (temp_Wp ..).weight
theorem good_vtx (F : Low.Facts) {c a R C} (hc : c < nC) (v : VtxB c a R C) : Good (aSig a) (fun y => Wall c a R y - aSig a / 8) (C + cC c) := by
  have w0 : Weight (Wall c a R) := by
    have := weight_Wp; unfold Wall; /-> this : ∀ (a : ℕ) (C : Space), Weight (Wp a C)  ⊢ Weight fun y => Wp (cA c 0) (P3 0 0) y + Wp (cA c 1) (P3 0 (cD c)) y + Wp a R y -/ fun_prop
  have w : Weight fun y => Wall c a R y - aSig a / 8 := by fun_prop
  refine ⟨w, fun χ hχ ψ hψ hP h1 => ?_⟩
  --> χ : Space → ℝ;  hχ : Cut χ;  ψ : (Fin 10 → Space) → ℝ;  hψ : Test ψ;  hP : Pauli 5 ψ
  --> h1 : ∫ (x : Fin 10 → Space), ψ x ^ 2 = 1
  --> ⊢ 0 ≤ C + cC c + ∑ i, EN (aSig a) (fun y => Wall c a R y - aSig a / 8) χ ψ i + pairE χ ψ
  obtain ⟨n, Y, tY, hC, v⟩ := v
  --> n : ℕ;  Y : ℕ → Space → ℝ;  tY : ∀ (r : ℕ), Trial (Y r);  hC : 2 * ∑ r ∈ range n, ip1 (Y r) (Y r) ≤ C
  --> v : ∀ (φ : Space → ℝ), Trial φ → ip (Wall c a R) φ φ ≤ (aSig a * af φ φ + QF (cNO c) (cU c) fun p => ip1 (orb c p) φ) + ∑ r ∈ range n, ip1 (Y r) φ ^ 2
  have rY := fun r => rapid_bd hχ.m hχ.b (tY r).rapid
  --> rY : ∀ (r : ℕ), Rapid fun y => χ y * Y r y
  have A := cluster F hc hχ hψ hP h1 _ fun _ => rfl
  --> A : (∑ i, ∑ p ∈ range (cNO c), ∑ q ∈ range (cNO c), cU c p q * rdm₁ ψ i (fun y => χ y * orb c p y) fun y => χ y * orb c q y) ≤ cC c + pairE χ ψ
  have one : ∀ u, Test u → 0 ≤ E1 (aSig a) (fun y => Wall c a R y - aSig a / 8) (fun y => χ y * u y) + ∑ p ∈ range (cNO c), ∑ q ∈ range (cNO c), cU c p q * ((∫ y, χ y * orb c p y * u y) * ∫ y, χ y * orb c q y * u y) + ∑ r ∈ range n, (∫ y, χ y * Y r y * u y) * ∫ y, χ y * Y r y * u y := fun u hu => by
    --> u : Space → ℝ;  hu : Test u
    --> ⊢ 0 ≤ (E1 (aSig a) … fun y => χ y * u y) + ∑ p ∈ range (cNO c), ∑ q ∈ range (cNO c), cU c p q * ((∫ (y : Space), χ y * orb c p y * u y) * ∫ (y : Space), χ y * orb c q y * u y) + ∑ r ∈ range n, (∫ (y : Space), χ y * Y r y * u y) * ∫ (y : Space), χ y * Y r y * u y
    have t := hχ.test hu
    --> t : Test fun y => χ y * u y
    have e : ∀ f : Space → ℝ, ∫ y, χ y * f y * u y = ip1 f fun y => χ y * u y := fun f => by unfold ip1; congr 1; ext; /-> f : Space → ℝ  ⊢ χ x✝ * f x✝ * u x✝ = f x✝ * (fun y => χ y * u y) x✝ -/ ring
    simp only [e]; generalize (fun y => χ y * u y) = φ at t
    --> φ : Space → ℝ;  t : Test φ
    --> ⊢ 0 ≤ E1 (aSig a) … φ + ∑ x ∈ range (cNO c), ∑ x_1 ∈ range (cNO c), cU c x x_1 * (ip1 (orb c x) φ * ip1 (orb c x_1) φ) + ∑ x ∈ range n, ip1 (Y x) φ * ip1 (Y x) φ
    have := v φ (by fun_prop)
    --> this : ip (Wall c a R) φ φ ≤ (aSig a * af φ φ + QF (cNO c) (cU c) fun p => ip1 (orb c p) φ) + ∑ r ∈ range n, ip1 (Y r) φ ^ 2
    have e1 : af φ φ = E1 1 (fun _ => -1 / 8) φ := ((hi_E1 1 (Weight.const _) t).cg (fun y => by simp only [gradSq, Fin.sum_univ_three]; ring) rfl).2
    --> e1 : af φ φ = E1 1 (fun x => -1 / 8) φ
    have e2 : ip (Wall c a R) φ φ = aSig a * E1 1 (fun _ => -1 / 8) φ - E1 (aSig a) (fun y => Wall c a R y - aSig a / 8) φ :=
      ((((hi_E1 1 (Weight.const _) t).mul _).sub (hi_E1 _ w t)).cg (fun y => by ring) rfl).2
    --> e2 : ip (Wall c a R) φ φ = aSig a * E1 1 (fun x => -1 / 8) φ - E1 (aSig a) (fun y => Wall c a R y - aSig a / 8) φ
    have e3 : QF (cNO c) (cU c) (fun p => ip1 (orb c p) φ) = ∑ p ∈ range (cNO c), ∑ q ∈ range (cNO c), cU c p q * (ip1 (orb c p) φ * ip1 (orb c q) φ) := sum_congr rfl fun _ _ => sum_congr rfl fun _ _ => by ring
    simp only [e1, e2, e3, pow_two] at this; /-> this : aSig a * E1 1 (fun x => -1 / 8) φ - E1 (aSig a) (fun y => Wall c a R y - aSig a / 8) φ ≤ aSig a * E1 1 (fun x => -1 / 8) φ + ∑ p ∈ range (cNO c), ∑ q ∈ range (cNO c), cU c p q * (ip1 (orb c p) φ * ip1 (orb c q) φ) + ∑ x ∈ range n, ip1 (Y x) φ * ip1 (Y x) φ -/ linarith
  have B := sum_nonneg fun i (_ : i ∈ univ) => Slice.Lifts.zero.le (((lifts_E1 (aSig a) w hχ hψ i).add ((Slice.one i).lifts_matrix (t := range (cNO c)) hψ.rapid (fun p _ => (rapid_bd hχ.m hχ.b (trial_orb c p).rapid).weight) (cU c))).add
    (Slice.Lifts.sum (range n) fun r _ => (Slice.one i).lifts_overlaps hψ.rapid (rY r).weight (rY r).weight)) fun x => one _ ((Slice.one i).test hψ x)
  --> B : 0 ≤ ∑ i, ((EN (aSig a) (fun y => Wall c a R y - aSig a / 8) χ ψ i + ∑ a ∈ range (cNO c), ∑ b ∈ range (cNO c), cU c a b * (Slice.one i).rdm ψ (fun y => χ y * orb c a y) fun y => χ y * orb c b y) + ∑ a ∈ range n, (Slice.one i).rdm ψ (fun y => χ y * Y a y) fun y => χ y * Y a y)
  have D : ∑ i, ∑ r ∈ range n, rdm₁ ψ i (fun y => χ y * Y r y) (fun y => χ y * Y r y) ≤ 2 * ∑ r ∈ range n, ip1 (Y r) (Y r) := by
    rw [sum_comm, mul_sum]; refine sum_le_sum fun r _ => ?_
    --> r : ℕ;  x✝ : r ∈ range n
    --> ⊢ (∑ x, rdm₁ ψ x (fun y => χ y * Y r y) fun y => χ y * Y r y) ≤ 2 * ip1 (Y r) (Y r)
    have s := fun s => spinRdm₁_le s hP hψ.rapid (rY r)
    --> s : ∀ (s : ℕ), (spinRdm₁ 5 ψ s (fun y => χ y * Y r y) fun y => χ y * Y r y) ≤ (∫ (y : Space), (χ y * Y r y) ^ 2) * ∫ (x : Config 10), ψ x ^ 2
    simp only [h1, spinRdm₁] at s
    --> s : ∀ (s : ℕ), (∑ i with spin 5 i = s, rdm₁ ψ i (fun y => χ y * Y r y) fun y => χ y * Y r y) ≤ (∫ (y : Space), (χ y * Y r y) ^ 2) * 1
    have : ∫ y, (χ y * Y r y) ^ 2 ≤ ip1 (Y r) (Y r) := integral_mono_of_nonneg (.of_forall fun _ => sq_nonneg _) (hi_ip1 (tY r) (tY r)).1 (.of_forall fun y => by nlinarith [hχ.b y, sq_nonneg (Y r y)])
    rw [sum_by_spin 5, sum_range_succ, sum_range_one]; /-> ⊢ ((∑ i with spin 5 i = 0, rdm₁ ψ i (fun y => χ y * Y r y) fun y => χ y * Y r y) + ∑ i with spin 5 i = 1, rdm₁ ψ i (fun y => χ y * Y r y) fun y => χ y * Y r y) ≤ 2 * ip1 (Y r) (Y r) -/ linarith [s 0, s 1]
  simp only [sum_add_distrib, Slice.one_rdm] at B
  --> B : 0 ≤ (∑ x, EN (aSig a) … χ ψ x + ∑ x, ∑ x_1 ∈ range (cNO c), ∑ x_2 ∈ range (cNO c), cU c x_1 x_2 * rdm₁ ψ x (fun y => χ y * orb c x_1 y) fun y => χ y * orb c x_2 y) + ∑ x, ∑ x_1 ∈ range n, rdm₁ ψ x (fun y => χ y * Y x_1 y) fun y => χ y * Y x_1 y
  linarith
end LB
end
end

-- Module Eps
section
noncomputable section
namespace LB
open QM Numerics Real Finset MeasureTheory
theorem ric_step {x y p q u : ℝ} (h : ricStep x y p q u = 1) {R g : ℝ → ℝ} (hR : Test R) (cg : Continuous g)
    (hg : ∀ r, x ≤ r → r ≤ y → r ^ 2 * deriv R r ^ 2 + u * R r ^ 2 ≤ g r) :
    y * q * R y ^ 2 - x * p * R x ^ 2 ≤ ∫ r in x..y, g r := by
  obtain ⟨l, h1, h2⟩ := ite10.1 h
  --> l : x < y;  h1 : p + x * ((q - p) / (y - x)) + p ^ 2 ≤ u
  --> h2 : q + y * ((q - p) / (y - x)) + q ^ 2 ≤ u
  have e : q = p + (q - p) / (y - x) * (y - x) := by field_simp [(sub_pos.2 l).ne']; /-> ⊢ q = p + (q - p) -/ ring
  generalize (q - p) / (y - x) = s at *
  --> s : ℝ;  h1 : p + x * s + p ^ 2 ≤ u;  h2 : q + y * s + q ^ 2 ≤ u;  e : q = p + s * (y - x)
  have d : ∀ r, HasDerivAt (fun r => r * (p + s * (r - x)) * R r ^ 2) ((p + s * (r - x) + r * s) * R r ^ 2 + 2 * r * (p + s * (r - x)) * R r * deriv R r) r := fun r => by
    --> r : ℝ
    --> ⊢ HasDerivAt (fun r => r * (p + s * (r - x)) * R r ^ 2) ((p + s * (r - x) + r * s) * R r ^ 2 + 2 * r * (p + s * (r - x)) * R r * deriv R r) r
    have := ((hasDerivAt_id' r).fun_mul ((((hasDerivAt_id' r).sub_const x).const_mul s).const_add p)).fun_mul ((hR.smooth.differentiable (by simp) r).hasDerivAt.fun_pow 2)
    --> this : HasDerivAt (fun i => i * (p + s * (i - x)) * R i ^ 2) ((1 * (p + s * (r - x)) + r * (s * 1)) * R r ^ 2 + r * (p + s * (r - x)) * (↑2 * R r ^ (2 - 1) * deriv R r)) r
    exact this.congr_deriv (by simp; /-> ⊢ r * (p + s * (r - x)) * (2 * R r * deriv R r) = 2 * r * (p + s * (r - x)) * R r * deriv R r -/ ring)
  have := intervalIntegral.sub_le_integral_of_hasDeriv_right_of_le l.le (fun r _ => (d r).continuousAt.continuousWithinAt) (fun r _ => (d r).hasDerivWithinAt) (φ := g) cg.integrableOn_Icc (fun r ⟨a, b⟩ => by
    --> r : ℝ;  x✝ : r ∈ Set.Ioo x y;  a : x < r;  b : r < y
    --> ⊢ (p + s * (r - x) + r * s) * R r ^ 2 + 2 * r * (p + s * (r - x)) * R r * deriv R r ≤ g r
    have k : p + s * (r - x) + r * s + (p + s * (r - x)) ^ 2 ≤ u := by
      subst e
      --> h : ricStep x y p (p + s * (y - x)) u = 1;  h2 : p + s * (y - x) + y * s + (p + s * (y - x)) ^ 2 ≤ u
      refine le_of_mul_le_mul_left ?_ (sub_pos.2 l)
      --> ⊢ (y - x) * (p + s * (r - x) + r * s + (p + s * (r - x)) ^ 2) ≤ (y - x) * u
      nlinarith [mul_le_mul_of_nonneg_left h1 (sub_pos.2 b).le, mul_le_mul_of_nonneg_left h2 (sub_pos.2 a).le, mul_nonneg (sq_nonneg s) (mul_pos (mul_pos (sub_pos.2 a) (sub_pos.2 b)) (sub_pos.2 l)).le]
    nlinarith [hg r a.le b.le, mul_le_mul_of_nonneg_right k (sq_nonneg (R r)), sq_nonneg (r * deriv R r - (p + s * (r - x)) * R r)])
  --> this : y * (p + s * (y - x)) * R y ^ 2 - x * (p + s * (x - x)) * R x ^ 2 ≤ ∫ (y : ℝ) in x..y, g y
  simpa [← e] using this
theorem ric {a} (h : ricOK a = 1) {l} (hl : l < aL a + 1) {R : ℝ → ℝ} (hR : Test R) (z : ∀ i < aCnt a l, R (r2 a (aNode a l i)) = 0) :
    0 ≤ radialEnergy (fun _ => 1) (fun r => 1 / 8 - aW a (r ^ 2) / aE0 a) l R := by
  obtain ⟨e0, -, t, -, H⟩ := ite10.1 h
  --> e0 : 0 < aE0 a;  t : aW a (r2 a (aN2 a) ^ 2) ≤ aE0 a / 8
  --> H : ∀ l < aL a + 1, 0 ≤ aPh a l (aN2 a) ∧ ∀ j < aN2 a, ricStep (r2 a j) (r2 a (j + 1)) (ricStart a l j) (aPh a l (j + 1)) (↑l * (↑l + 1) + r2 a j ^ 2 / 4 - 2 * r2 a (j + 1) ^ 2 * aW a (r2 a j ^ 2) / aE0 a) = 1
  obtain ⟨p, H⟩ := H l hl
  --> p : 0 ≤ aPh a l (aN2 a)
  --> H : ∀ j < aN2 a, ricStep (r2 a j) (r2 a (j + 1)) (ricStart a l j) (aPh a l (j + 1)) (↑l * (↑l + 1) + r2 a j ^ 2 / 4 - 2 * r2 a (j + 1) ^ 2 * aW a (r2 a j ^ 2) / aE0 a) = 1
  set g : ℝ → ℝ := fun r => r ^ 2 * deriv R r ^ 2 + (l * (l + 1) + 2 * r ^ 2 * (1 / 8 - aW a (r ^ 2) / aE0 a)) * R r ^ 2 with eg
  have c1 := hR.smooth.continuous
  --> c1 : Continuous R
  have c2 := hR.smooth.continuous_deriv (by simp)
  --> c2 : Continuous (deriv R)
  have cg : Continuous g := by simp only [g, aW]; /-> ⊢ Continuous fun r => r ^ 2 * deriv R r ^ 2 + (↑l * (↑l + 1) + 2 * r ^ 2 * (1 / 8 - (∑ j ∈ range (aNW a), aWc a j * rexp (-aWe a j * r ^ 2)) / aE0 a)) * R r ^ 2 -/ fun_prop
  have ig : Integrable g := cg.integrable_of_hasCompactSupport (by
    --> ⊢ HasCompactSupport g
    have a := hR.compact; have b := hR.compact.deriv
    --> h : ricOK a✝ = 1;  hl : l < aL a✝ + 1;  z : ∀ i < aCnt a✝ l, R (r2 a✝ (aNode a✝ l i)) = 0
    --> e0 : 0 < aE0 a✝;  t : aW a✝ (r2 a✝ (aN2 a✝) ^ 2) ≤ aE0 a✝ / 8
    --> H✝ : ∀ l < aL a✝ + 1, 0 ≤ aPh a✝ l (aN2 a✝) ∧ ∀ j < aN2 a✝, ricStep (r2 a✝ j) (r2 a✝ (j + 1)) (ricStart a✝ l j) (aPh a✝ l (j + 1)) (↑l * (↑l + 1) + r2 a✝ j ^ 2 / 4 - 2 * r2 a✝ (j + 1) ^ 2 * aW a✝ (r2 a✝ j ^ 2) / aE0 a✝) = 1
    --> p : 0 ≤ aPh a✝ l (aN2 a✝)
    --> H : ∀ j < aN2 a✝, ricStep (r2 a✝ j) (r2 a✝ (j + 1)) (ricStart a✝ l j) (aPh a✝ l (j + 1)) (↑l * (↑l + 1) + r2 a✝ j ^ 2 / 4 - 2 * r2 a✝ (j + 1) ^ 2 * aW a✝ (r2 a✝ j ^ 2) / aE0 a✝) = 1
    --> eg : g = fun r => r ^ 2 * deriv R r ^ 2 + (↑l * (↑l + 1) + 2 * r ^ 2 * (1 / 8 - aW a✝ (r ^ 2) / aE0 a✝)) * R r ^ 2
    --> a : HasCompactSupport R;  b : HasCompactSupport (deriv R)
    rw [hasCompactSupport_iff_eventuallyEq] at *
    --> a : R =ᶠ[Filter.coclosedCompact ℝ] 0;  b : deriv R =ᶠ[Filter.coclosedCompact ℝ] 0
    --> ⊢ g =ᶠ[Filter.coclosedCompact ℝ] 0
    filter_upwards [a, b] with r a b
    --> h : ricOK a✝¹ = 1;  hl : l < aL a✝¹ + 1;  z : ∀ i < aCnt a✝¹ l, R (r2 a✝¹ (aNode a✝¹ l i)) = 0
    --> e0 : 0 < aE0 a✝¹;  t : aW a✝¹ (r2 a✝¹ (aN2 a✝¹) ^ 2) ≤ aE0 a✝¹ / 8
    --> H✝ : ∀ l < aL a✝¹ + 1, 0 ≤ aPh a✝¹ l (aN2 a✝¹) ∧ ∀ j < aN2 a✝¹, ricStep (r2 a✝¹ j) (r2 a✝¹ (j + 1)) (ricStart a✝¹ l j) (aPh a✝¹ l (j + 1)) (↑l * (↑l + 1) + r2 a✝¹ j ^ 2 / 4 - 2 * r2 a✝¹ (j + 1) ^ 2 * aW a✝¹ (r2 a✝¹ j ^ 2) / aE0 a✝¹) = 1
    --> p : 0 ≤ aPh a✝¹ l (aN2 a✝¹)
    --> H : ∀ j < aN2 a✝¹, ricStep (r2 a✝¹ j) (r2 a✝¹ (j + 1)) (ricStart a✝¹ l j) (aPh a✝¹ l (j + 1)) (↑l * (↑l + 1) + r2 a✝¹ j ^ 2 / 4 - 2 * r2 a✝¹ (j + 1) ^ 2 * aW a✝¹ (r2 a✝¹ j ^ 2) / aE0 a✝¹) = 1
    --> eg : g = fun r => r ^ 2 * deriv R r ^ 2 + (↑l * (↑l + 1) + 2 * r ^ 2 * (1 / 8 - aW a✝¹ (r ^ 2) / aE0 a✝¹)) * R r ^ 2
    --> r : ℝ;  a : R r = 0 r;  b : deriv R r = 0 r  ⊢ g r = 0 r
    simp [g, a, b])
  have nn : ∀ j, 0 ≤ r2 a j := fun j => grid_nn ..
  have wn : ∀ s, 0 ≤ aW a s := fun s => sum_nonneg fun j _ => mul_nonneg (aWc_nn ..) (exp_pos _).le
  have k : ∀ j ≤ aN2 a, r2 a j * aPh a l j * R (r2 a j) ^ 2 ≤ ∫ r in 0..r2 a j, g r := by
    intro j; induction j with
    --> ⊢ 0 ≤ aN2 a → r2 a 0 * aPh a l 0 * R (r2 a 0) ^ 2 ≤ ∫ (r : ℝ) in 0..r2 a 0, g r
    | zero => simp [r2, grid0]
    | succ j ih =>
      --> j : ℕ;  ih : j ≤ aN2 a → r2 a j * aPh a l j * R (r2 a j) ^ 2 ≤ ∫ (r : ℝ) in 0..r2 a j, g r
      --> ⊢ j + 1 ≤ aN2 a → r2 a (j + 1) * aPh a l (j + 1) * R (r2 a (j + 1)) ^ 2 ≤ ∫ (r : ℝ) in 0..r2 a (j + 1), g r
      intro hj
      --> hj : j + 1 ≤ aN2 a
      have s := ric_step (H j hj) hR cg fun r x y => by
        --> r : ℝ;  x : r2 a j ≤ r;  y : r ≤ r2 a (j + 1)
        --> ⊢ r ^ 2 * deriv R r ^ 2 + (↑l * (↑l + 1) + r2 a j ^ 2 / 4 - 2 * r2 a (j + 1) ^ 2 * aW a (r2 a j ^ 2) / aE0 a) * R r ^ 2 ≤ g r
        have := nn j; have := wn (r ^ 2)
        --> this✝ : 0 ≤ r2 a j;  this : 0 ≤ aW a (r ^ 2)
        have a1 : aW a (r ^ 2) ≤ aW a (r2 a j ^ 2) := aW_anti a (by gcongr)
        have a2 : 2 * r ^ 2 * aW a (r ^ 2) / aE0 a ≤ 2 * r2 a (j + 1) ^ 2 * aW a (r2 a j ^ 2) / aE0 a := by gcongr; /-> ⊢ 0 ≤ r -/ linarith
        have a3 : r2 a j ^ 2 ≤ r ^ 2 := by gcongr
        refine add_le_add le_rfl (mul_le_mul_of_nonneg_right ?_ (sq_nonneg _))
        --> ⊢ ↑l * (↑l + 1) + r2 a j ^ 2 / 4 - … ≤ ↑l * (↑l + 1) + 2 * r ^ 2 * (1 / 8 - aW a (r ^ 2) / aE0 a)
        linear_combination a2 + a3 / 4
      --> s : r2 a (j + 1) * aPh a l (j + 1) * R (r2 a (j + 1)) ^ 2 - r2 a j * ricStart a l j * R (r2 a j) ^ 2 ≤ ∫ (r : ℝ) in r2 a j..r2 a (j + 1), g r
      have e : r2 a j * ricStart a l j * R (r2 a j) ^ 2 = r2 a j * aPh a l j * R (r2 a j) ^ 2 := by
        unfold ricStart; split_ifs with c
        --> c : aNI a l j < aCnt a l ∧ aNode a l (aNI a l j) = j
        --> ⊢ r2 a j * aNd a l j * R (r2 a j) ^ 2 = r2 a j * aPh a l j * R (r2 a j) ^ 2
        · have := z _ c.1; rw [c.2] at this; /-> this : R (r2 a j) = 0 -/ simp [this]
        --> c : ¬(aNI a l j < aCnt a l ∧ aNode a l (aNI a l j) = j)
        --> ⊢ r2 a j * aPh a l j * R (r2 a j) ^ 2 = r2 a j * aPh a l j * R (r2 a j) ^ 2
        · rfl
      rw [← intervalIntegral.integral_add_adjacent_intervals (b := r2 a j) ig.intervalIntegrable ig.intervalIntegrable]
      --> ⊢ … ≤ (∫ (x : ℝ) in 0..r2 a j, g x) + ∫ (x : ℝ) in r2 a j..r2 a (j + 1), g x
      linarith [ih (by omega)]
  have k1 := le_trans (mul_nonneg (mul_nonneg (nn _) p) (sq_nonneg _)) (k _ le_rfl)
  --> k1 : 0 ≤ ∫ (r : ℝ) in 0..r2 a (aN2 a), g r
  have k2 : 0 ≤ ∫ r in Set.Ioi (r2 a (aN2 a)), g r := setIntegral_nonneg measurableSet_Ioi fun r (hr : _ < r) => by
    --> r : ℝ;  hr : r2 a (aN2 a) < r  ⊢ 0 ≤ g r
    have := nn (aN2 a)
    --> this : 0 ≤ r2 a (aN2 a)
    have : aW a (r ^ 2) ≤ aW a (r2 a (aN2 a) ^ 2) := aW_anti a (by gcongr)
    have : 0 ≤ 1 / 8 - aW a (r ^ 2) / aE0 a := by rw [sub_nonneg, div_le_iff₀ e0]; /-> ⊢ aW a (r ^ 2) ≤ 1 / 8 * aE0 a -/ linarith
    simp only [g]; /-> ⊢ 0 ≤ r ^ 2 * deriv R r ^ 2 + (↑l * (↑l + 1) + 2 * r ^ 2 * (1 / 8 - aW a (r ^ 2) / aE0 a)) * R r ^ 2 -/ positivity
  have k3 := intervalIntegral.integral_interval_add_Ioi (a := 0) (b := r2 a (aN2 a)) ig.integrableOn ig.integrableOn
  --> k3 : (∫ (x : ℝ) in 0..r2 a (aN2 a), g x) + ∫ (x : ℝ) in Set.Ioi (r2 a (aN2 a)), g x ∂volume = ∫ (x : ℝ) in Set.Ioi 0, g x ∂volume
  have : radialEnergy (fun _ => 1) (fun r => 1 / 8 - aW a (r ^ 2) / aE0 a) l R = (∫ r in Set.Ioi 0, g r) / 2 := by
    rw [← integral_div, radialEnergy]; congr 1; ext r; simp only [g]; /-> r : ℝ  ⊢ 1 * ((r ^ 2 * deriv R r ^ 2 + ↑l * (↑l + 1) * R r ^ 2) / 2) + r ^ 2 * (1 / 8 - aW a (r ^ 2) / aE0 a) * R r ^ 2 = (r ^ 2 * deriv R r ^ 2 + (↑l * (↑l + 1) + 2 * r ^ 2 * (1 / 8 - aW a (r ^ 2) / aE0 a)) * R r ^ 2) / 2 -/ ring
  --> this : radialEnergy (fun x => 1) (fun r => 1 / 8 - aW a (r ^ 2) / aE0 a) l R = (∫ (r : ℝ) in Set.Ioi 0, g r) / 2
  linarith
theorem few {a} (h : ricOK a = 1) : IndexLE Trial (fun f => aE0 a * af f f - ip (Wp a 0) f f) (aNN a) := by
  obtain ⟨e0, z, -, n, -⟩ := ite10.1 h
  --> e0 : 0 < aE0 a;  z : aCnt a (aL a) = 0;  n : ∑ l ∈ range (aL a), (2 * l + 1) * aCnt a l ≤ aNN a
  have tW := temp_Wp a 0
  --> tW : Tempered (Wp a 0)
  have tv : Tempered fun y => 1 / 8 - Wp a 0 y / aE0 a := by simp only [div_eq_mul_inv]; /-> ⊢ Tempered fun y => 1 * 8⁻¹ - Wp a 0 y * (aE0 a)⁻¹ -/ fun_prop
  refine IndexLE.mono (fewBelow_trial (ρ := 0) tv.weight ?_) fun f hf => ⟨hf, fun k => ?_⟩
  --> ⊢ FewBelow Test (form₁ fun y => 1 / 8 - Wp a 0 y / aE0 a) 0 (aNN a)
  · refine IndexLE.of_conditions ⟨⟨contDiff_const, HasCompactSupport.zero⟩, fun t f g hf hg => by change Test fun y => t * f y + g y; /-> t : ℝ;  f g : Space → ℝ;  hf : Test f;  hg : Test g -/ fun_prop⟩
      ((range (aL a)).sigma fun l => Icc (-l : ℤ) l ×ˢ range (aCnt a l)) (fun i f => partialWave 0 i.1 i.2.1 f (r2 a (aNode a i.1 i.2.2))) ?_ ?_ ?_
    --> ⊢ ∀ a_1 ∈ (range (aL a)).sigma fun l => Icc (-↑l) ↑l ×ˢ range (aCnt a l), LinearOn Test fun f => partialWave 0 a_1.fst a_1.snd.1 f (r2 a (aNode a a_1.fst a_1.snd.2))
    · intro i _ t f g hf hg
      --> i : (_ : ℕ) × ℤ × ℕ;  a✝ : i ∈ (range (aL a)).sigma fun l => Icc (-↑l) ↑l ×ˢ range (aCnt a l);  t : ℝ
      --> f g : Space → ℝ;  hf : Test f;  hg : Test g
      --> ⊢ (fun f => partialWave 0 i.fst i.snd.1 f (r2 a (aNode a i.fst i.snd.2))) (t • f + g) = t * (fun f => partialWave 0 i.fst i.snd.1 f (r2 a (aNode a i.fst i.snd.2))) f + (fun f => partialWave 0 i.fst i.snd.1 f (r2 a (aNode a i.fst i.snd.2))) g
      have I : ∀ f : Space → ℝ, Test f → ∀ r : ℝ, Integrable (fun ω => solidHarmonic i.1 i.2.1 ω * f (0 + r • ω)) solidAngle := fun f hf r => by
        --> hf✝ : Test f✝;  r : ℝ
        --> ⊢ Integrable (fun ω => solidHarmonic i.fst i.snd.1 ω * f (0 + r • ω)) solidAngle
        have := hf.smooth.continuous
        --> this : Continuous f
        exact integrable_solidAngle (by fun_prop)
      simp only [partialWave]
      --> ⊢ ∫ (ω : Space), solidHarmonic i.fst i.snd.1 ω * (t • f + g) (0 + r2 a (aNode a i.fst i.snd.2) • ω) ∂solidAngle = t * ∫ (ω : Space), solidHarmonic i.fst i.snd.1 ω * f (0 + r2 a (aNode a i.fst i.snd.2) • ω) ∂solidAngle + ∫ (ω : Space), solidHarmonic i.fst i.snd.1 ω * g (0 + r2 a (aNode a i.fst i.snd.2) • ω) ∂solidAngle
      rw [← integral_const_mul, ← integral_add ((I f hf _).const_mul t) (I g hg _)]
      --> ⊢ … = ∫ (a_1 : Space), t * (solidHarmonic i.fst i.snd.1 a_1 * f (0 + r2 a (aNode a i.fst i.snd.2) • a_1)) + solidHarmonic i.fst i.snd.1 a_1 * g (0 + r2 a (aNode a i.fst i.snd.2) • a_1) ∂solidAngle
      congr 1; ext; simp; /-> x✝ : Space  ⊢ solidHarmonic i.fst i.snd.1 x✝ * (t * f (r2 a (aNode a i.fst i.snd.2) • x✝) + g (r2 a (aNode a i.fst i.snd.2) • x✝)) = t * (solidHarmonic i.fst i.snd.1 x✝ * f (r2 a (aNode a i.fst i.snd.2) • x✝)) + solidHarmonic i.fst i.snd.1 x✝ * g (r2 a (aNode a i.fst i.snd.2) • x✝) -/ ring
    --> ⊢ #((range (aL a)).sigma fun l => Icc (-↑l) ↑l ×ˢ range (aCnt a l)) ≤ aNN a
    · refine le_trans (le_of_eq ?_) n
      --> ⊢ #((range (aL a)).sigma fun l => Icc (-↑l) ↑l ×ˢ range (aCnt a l)) = ∑ l ∈ range (aL a), (2 * l + 1) * aCnt a l
      rw [card_sigma]; refine sum_congr rfl fun l _ => ?_
      --> l : ℕ;  x✝ : l ∈ range (aL a)  ⊢ #(Icc (-↑l) ↑l ×ˢ range (aCnt a l)) = (2 * l + 1) * aCnt a l
      rw [card_product, card_range, Int.card_Icc]; congr 1; /-> ⊢ (↑l + 1 - -↑l).toNat = 2 * l + 1 -/ omega
    --> ⊢ ∀ (f : Space → ℝ), Test f → (∀ a_2 ∈ (range (aL a)).sigma fun l => Icc (-↑l) ↑l ×ˢ range (aCnt a l), partialWave 0 a_2.fst a_2.snd.1 f (r2 a (aNode a a_2.fst a_2.snd.2)) = 0) → 0 ≤ form₁ (fun y => 1 / 8 - Wp a 0 y / aE0 a) f f - 0 * ∫ (x : Space), f x ^ 2
    · intro f hf o
      --> f : Space → ℝ;  hf : Test f
      --> o : ∀ a_1 ∈ (range (aL a)).sigma fun l => Icc (-↑l) ↑l ×ˢ range (aCnt a l), partialWave 0 a_1.fst a_1.snd.1 f (r2 a (aNode a a_1.fst a_1.snd.2)) = 0
      have cv : Continuous fun r : ℝ => 1 / 8 - aW a (r ^ 2) / aE0 a := by unfold aW; /-> ⊢ Continuous fun r => 1 / 8 - (∑ j ∈ range (aNW a), aWc a j * rexp (-aWe a j * r ^ 2)) / aE0 a -/ fun_prop
      have := sum_radialEnergy_le (w := fun _ => 1) 0 (aL a) hf (by simp) continuous_const.locallyIntegrable ((continuous_pow 2).mul cv).locallyIntegrable measurable_const cv.measurable fun R hR => ric h (by omega) hR (by simp [z])
      --> this : ∑ l ∈ range (aL a), ∑ m ∈ Icc (-↑l) ↑l, radialEnergy (fun x => 1) (fun r => 1 / 8 - aW a (r ^ 2) / aE0 a) l (partialWave 0 l m f) ≤ ∫ (x : Space), 1 * (gradSq f x / 2) + (1 / 8 - aW a (‖x - 0‖ ^ 2) / aE0 a) * f x ^ 2
      have := le_trans (sum_nonneg fun l hl => sum_nonneg fun m hm => ric h (by simp at hl; omega) (test_partialWave hf 0 l m) fun i hi => o ⟨l, m, i⟩ (mem_sigma.2 ⟨hl, mem_product.2 ⟨hm, mem_range.2 hi⟩⟩)) this
      --> this : 0 ≤ ∫ (x : Space), 1 * (gradSq f x / 2) + (1 / 8 - aW a (‖x - 0‖ ^ 2) / aE0 a) * f x ^ 2
      simpa [form₁, gradSq, sum_div, Wp_eq, ← sq] using this
  --> f : Space → ℝ;  hf : Trial f
  --> k : 0 ≤ form₁ (fun y => 1 / 8 - Wp a 0 y / aE0 a) f f - 0 * ∫ (x : Space), f x ^ 2
  --> ⊢ 0 ≤ aE0 a * af f f - ip (Wp a 0) f f
  · have e := ((hi_af hf hf).sub ((hi_ip tW hf hf).mul (aE0 a)⁻¹)).2
    --> e : ∫ (x : Space), (fun x => ∑ k, pd (unit k) f x * pd (unit k) f x / 2 + 1 / 8 * (f x * f x) - (aE0 a)⁻¹ * (Wp a 0 x * (f x * f x))) x = af f f - (aE0 a)⁻¹ * ip (Wp a 0) f f
    have : 0 ≤ af f f - (aE0 a)⁻¹ * ip (Wp a 0) f f := by
      rw [← e]; simp only [zero_mul, sub_zero, form₁] at k
      --> k : 0 ≤ ∫ (x : Space), ∑ k, pd (unit k) f x * pd (unit k) f x / 2 + (1 / 8 - Wp a 0 x / aE0 a) * (f x * f x)
      --> ⊢ 0 ≤ ∫ (x : Space), (fun x => ∑ k, pd (unit k) f x * pd (unit k) f x / 2 + 1 / 8 * (f x * f x) - (aE0 a)⁻¹ * (Wp a 0 x * (f x * f x))) x
      refine k.trans_eq ?_; congr 1; ext; /-> x✝ : Space  ⊢ ∑ k, pd (unit k) f x✝ * pd (unit k) f x✝ / 2 + (1 / 8 - Wp a 0 x✝ / aE0 a) * (f x✝ * f x✝) = … x✝ -/ ring
    have := mul_nonneg e0.le this
    --> this : 0 ≤ aE0 a * (af f f - (aE0 a)⁻¹ * ip (Wp a 0) f f)
    rwa [mul_sub, mul_inv_cancel_left₀ e0.ne'] at this
theorem dep {N} (v : ℕ → Fin N → ℝ) : ∃ c : ℕ → ℝ, ∑ i ∈ range (N + 1), c i • v i = 0 ∧ 0 < ∑ i ∈ range (N + 1), c i ^ 2 := by
  have : ¬ LinearIndependent ℝ fun i : Fin (N + 1) => v i := fun h => by simpa using h.fintype_card_le_finrank
  obtain ⟨g, h, i, hi⟩ := Fintype.not_linearIndependent_iff.1 this
  --> g : Fin (N + 1) → ℝ;  h : ∑ i, g i • v ↑i = 0;  i : Fin (N + 1);  hi : g i ≠ 0
  refine ⟨fun i => if h : i < N + 1 then g ⟨i, h⟩ else 0, ?_, ?_⟩ <;> simp only [Finset.sum_range, Fin.is_lt, dite_true, Fin.eta]
  --> ⊢ ∑ x, g x • v ↑x = 0
  · exact h
  --> ⊢ 0 < ∑ x, g x ^ 2
  · exact sum_pos' (fun _ _ => sq_nonneg _) ⟨i, mem_univ _, by positivity⟩
theorem qf_rows (N n) (c : ℕ → ℝ) (X Y G : ℕ → ℕ → ℝ) : ∑ r ∈ range N, ∑ s ∈ range N, ∑ i ∈ range n, ∑ j ∈ range n, c r * X r i * (G i j * (c s * Y s j)) =
    ∑ i ∈ range n, (∑ r ∈ range N, c r * X r i) * ∑ j ∈ range n, G i j * ∑ s ∈ range N, c s * Y s j := by
  simp only [sum_mul]; simp only [mul_sum]
  --> ⊢ … = ∑ x ∈ range n, ∑ x_1 ∈ range N, ∑ x_2 ∈ range n, ∑ i ∈ range N, c x_1 * X x_1 x * (G x x_2 * (c i * Y i x_2))
  conv_rhs => rw [sum_comm]
  --> ⊢ … = ∑ y ∈ range N, ∑ x ∈ range n, ∑ x_1 ∈ range n, ∑ i ∈ range N, c y * X y x * (G x x_1 * (c i * Y i x_1))
  refine sum_congr rfl fun r _ => ?_
  --> r : ℕ;  x✝ : r ∈ range N
  --> ⊢ … = ∑ x ∈ range n, ∑ x_1 ∈ range n, ∑ i ∈ range N, c r * X r x * (G x x_1 * (c i * Y i x_1))
  rw [sum_comm]; /-> ⊢ ∑ y ∈ range n, ∑ x ∈ range N, ∑ j ∈ range n, c r * X r y * (G y j * (c x * Y x j)) = … -/ exact sum_congr rfl fun i _ => sum_comm
theorem eps0 {a} (h : epsOK a = 1) (hr : ricOK a = 1) (hm : Maj a) {q} (tq : Trial q) (o : ∀ i < aNV a, af (fn a 0 0 i) q = 0) :
    ip (Wp a 0) q q ≤ aEps a * af q q := by
  delta epsOK at h
  extract_lets -merge -underBinder n tAX0 tAX tAZ0 tAZ tWX0 tWX tWZ0 tWZ tMX0 tMX tMZ0 tMZ Am Wm Mm wr P1 P2 P4 Kr Ks ldl at h
  --> n : ℕ;  tAX0 tAX tAZ0 tAZ : ℕ → ℕ → ℕ → ℕ → ℕ → ℕ → ℝ;  tWX0 tWX tWZ0 tWZ : ℕ → ℕ → ℕ → ℕ → ℝ
  --> tMX0 tMX tMZ0 tMZ : ℕ → ℕ → ℕ → ℕ → ℕ → ℕ → ℝ;  Am Wm Mm wr P1 P2 P4 Kr Ks : ℕ → ℕ → ℝ;  ldl : ℕ → ℕ
  --> h : (if 0 < aT1 a ∧ aT1 a < 1 ∧ 0 < aT2 a ∧ aE0 a + aT2 a ≤ aEps a * (1 - aT1 a) ∧ ldl 0 = 1 then 1 else 0) = 1
  obtain ⟨t1, t1', t2, he, L⟩ := ite10.1 h
  --> t1 : 0 < aT1 a;  t1' : aT1 a < 1;  t2 : 0 < aT2 a;  he : aE0 a + aT2 a ≤ aEps a * (1 - aT1 a)
  --> L : ldl 0 = 1
  replace L := ldl6 (aNN a) Ks L
  --> L : PSDu (aNN a) Ks
  clear h ldl
  have tf := trial_fn a 0 0
  --> tf : ∀ (i : ℕ), Trial (fn a 0 0 i)
  have ta : ∀ i, Trial (aop (fn a 0 0 i)) := fun i => (nice_fn ..).taop
  have eA : ∀ i j, Am i j = af (fn a 0 0 i) (fn a 0 0 j) := fun i j => by
    --> i j : ℕ  ⊢ Am i j = af (fn a 0 0 i) (fn a 0 0 j)
    rw [← (nice_fn ..).parts (tf j)]
    --> ⊢ Am i j = ip1 (aop (fn a 0 0 i)) (fn a 0 0 j)
    change _ = ip1 (ap 1 (fn a 0 0 i)) (ap 0 (fn a 0 0 j))
    --> ⊢ Am i j = ip1 (ap 1 (fn a 0 0 i)) (ap 0 (fn a 0 0 j))
    simp only [Am, tAX, tAX0, tAZ, tAZ0, symJF le_rfl, ipA]
  have eW : ∀ i j, Wm i j = ip (Wp a 0) (fn a 0 0 i) (fn a 0 0 j) := fun i j => by
    --> i j : ℕ  ⊢ Wm i j = ip (Wp a 0) (fn a 0 0 i) (fn a 0 0 j)
    rw [← P3_zero]; /-> ⊢ Wm i j = ip (Wp a (P3 0 0)) (fn a 0 0 i) (fn a 0 0 j) -/ simp only [Wm, tWX, tWX0, tWZ, tWZ0, symJP (aWe_nn _ _), ipW]
  have eM : ∀ i j, Mm i j = ip (Mp a 0) (aop (fn a 0 0 i)) (aop (fn a 0 0 j)) := fun i j => by
    --> i j : ℕ  ⊢ Mm i j = ip (Mp a 0) (aop (fn a 0 0 i)) (aop (fn a 0 0 j))
    change _ = ip _ (ap 1 (fn a 0 0 i)) (ap 1 (fn a 0 0 j))
    --> ⊢ Mm i j = ip (Mp a 0) (ap 1 (fn a 0 0 i)) (ap 1 (fn a 0 0 j))
    rw [← P3_zero]; /-> ⊢ Mm i j = ip (Mp a (P3 0 0)) (ap 1 (fn a 0 0 i)) (ap 1 (fn a 0 0 j)) -/ simp only [Mm, tMX, tMX0, tMZ, tMZ0, symJF (aMe_nn _ _), ipM]
  obtain ⟨ℓ, hℓ⟩ := few hr
  --> ℓ : (Space → ℝ) →ₗ[ℝ] Fin (aNN a) → ℝ
  --> hℓ : ∀ (f : Space → ℝ), Trial f → ℓ f = 0 → 0 ≤ (fun f => aE0 a * af f f - ip (Wp a 0) f f) f
  obtain ⟨c, c0, cp⟩ := dep fun r => ℓ (if r < aNN a then lc n (aRow a 0 r) (fn a 0 0) else q)
  --> c : ℕ → ℝ
  --> c0 : ∑ i ∈ range (aNN a + 1), c i • ℓ (if i < aNN a then lc n (aRow a 0 i) (fn a 0 0) else q) = 0
  --> cp : 0 < ∑ i ∈ range (aNN a + 1), c i ^ 2
  let co (X : ℕ → ℕ → ℝ) (i : ℕ) := ∑ r ∈ range (aNN a), c r * X r i
  let F X := lc n (co X) (fn a 0 0)
  have tF : ∀ X, Trial (F X) := fun X => trial_lc tf ..
  let u := lc n (co (aRow a 1)) fun i => aop (fn a 0 0 i)
  have BW := bil_ip (temp_Wp a 0)
  --> BW : Bil (ip (Wp a 0))
  have k1 := hℓ (ax (F (aRow a 0)) (c (aNN a)) q) (trial_ax (tF _) _ tq) (by
    --> ⊢ ℓ (ax (F (aRow a 0)) (c (aNN a)) q) = 0
    rw [← c0]; simp only [← map_smul, ← map_sum]; congr 1; ext y
    --> y : Space
    --> ⊢ ax (F (aRow a 0)) (c (aNN a)) q y = (∑ x ∈ range (aNN a + 1), c x • if x < aNN a then lc n (aRow a 0 x) (fn a 0 0) else q) y
    rw [sum_range_succ, sum_congr rfl fun r hr => by rw [if_pos (mem_range.1 hr)]]
    --> ⊢ ax (F (aRow a 0)) (c (aNN a)) q y = (∑ r ∈ range (aNN a), c r • lc n (aRow a 0 r) (fn a 0 0) + c (aNN a) • if aNN a < aNN a then lc n (aRow a 0 (aNN a)) (fn a 0 0) else q) y
    simp [ax, F, lc, co, sum_mul, mul_sum, mul_assoc]; /-> ⊢ ∑ x ∈ range n, ∑ x_1 ∈ range (aNN a), c x_1 * (aRow a 0 x_1 x * fn a 0 0 x y) = ∑ c_1 ∈ range (aNN a), ∑ i ∈ range n, c c_1 * (aRow a 0 c_1 i * fn a 0 0 i y) -/ exact sum_comm)
  --> k1 : 0 ≤ (fun f => aE0 a * af f f - ip (Wp a 0) f f) (ax (F (aRow a 0)) (c (aNN a)) q)
  have k2 := hm.le 0 (u := u) (trial_lc ta ..) (trial_ax (tF (aRow a 0)) (aT1 a * c (aNN a)) tq)
  --> k2 : 2 * ip1 u (ax (F (aRow a 0)) (aT1 a * c (aNN a)) q) ≤ ip (Mp a 0) u u + ip (Wp a 0) (ax (F (aRow a 0)) (aT1 a * c (aNN a)) q) (ax (F (aRow a 0)) (aT1 a * c (aNN a)) q)
  have eu : ∀ f, Trial f → ip1 u f = af (F (aRow a 1)) f := fun f hf => by
    --> f : Space → ℝ;  hf : Trial f  ⊢ ip1 u f = af (F (aRow a 1)) f
    simp only [u, F, bil_ip1.ll ta hf, bil_af.ll tf hf, (nice_fn ..).parts hf]
  have k3 := af_nn (ax (F wr) (-(aT2 a * c (aNN a))) q)
  --> k3 : 0 ≤ af (ax (F wr) (-(aT2 a * c (aNN a))) q) (ax (F wr) (-(aT2 a * c (aNN a))) q)
  rw [eu _ (trial_ax (tF _) _ tq), bil_af.r (tF _) tq (tF _)] at k2
  --> k2 : 2 * (af (F (aRow a 1)) (F (aRow a 0)) + aT1 a * c (aNN a) * af (F (aRow a 1)) q) ≤ …
  simp only [bil_af.sq (tF _) tq, BW.sq (tF _) tq] at k1 k2 k3
  --> k1 : 0 ≤ aE0 a * (af (F (aRow a 0)) (F (aRow a 0)) + 2 * c (aNN a) * af (F (aRow a 0)) q + c (aNN a) ^ 2 * af q q) - (ip (Wp a 0) (F (aRow a 0)) (F (aRow a 0)) + 2 * c (aNN a) * ip (Wp a 0) (F (aRow a 0)) q + c (aNN a) ^ 2 * ip (Wp a 0) q q)
  --> k2 : … ≤ ip (Mp a 0) u u + (ip (Wp a 0) (F (aRow a 0)) (F (aRow a 0)) + 2 * (aT1 a * c (aNN a)) * ip (Wp a 0) (F (aRow a 0)) q + (aT1 a * c (aNN a)) ^ 2 * ip (Wp a 0) q q)
  --> k3 : 0 ≤ af (F wr) (F wr) + 2 * -(aT2 a * c (aNN a)) * af (F wr) q + (-(aT2 a * c (aNN a))) ^ 2 * af q q
  have k4 : af (F wr) q = aE0 a * af (F (aRow a 0)) q - af (F (aRow a 1)) q := by
    simp only [F, bil_af.ll tf tq, co, sum_mul, mul_sum, ← sum_sub_distrib]
    --> ⊢ ∑ x ∈ range n, ∑ i ∈ range (aNN a), c i * wr i x * af (fn a 0 0 x) q = ∑ x ∈ range n, ∑ x_1 ∈ range (aNN a), (aE0 a * (c x_1 * aRow a 0 x_1 x * af (fn a 0 0 x) q) - c x_1 * aRow a 1 x_1 x * af (fn a 0 0 x) q)
    refine sum_congr rfl fun i _ => sum_congr rfl fun r _ => ?_
    --> i : ℕ;  x✝¹ : i ∈ range n;  r : ℕ;  x✝ : r ∈ range (aNN a)
    --> ⊢ c r * wr r i * af (fn a 0 0 i) q = aE0 a * (c r * aRow a 0 r i * af (fn a 0 0 i) q) - c r * aRow a 1 r i * af (fn a 0 0 i) q
    simp only [wr]; split_ifs with k
    --> k : i < aNV a  ⊢ c r * (aE0 a * aRow a 0 r i - aRow a 1 r i - aRow a 2 r i) * af (fn a 0 0 i) q = …
    · simp [o i k]
    --> k : ¬i < aNV a  ⊢ c r * (aE0 a * aRow a 0 r i - aRow a 1 r i - 0) * af (fn a 0 0 i) q = …
    · ring
  have k5 : 0 ≤ QF (aNN a) Kr c := by
    have := L c Ks _ ⟨fun i j => add_comm _ _, rfl⟩ (fun _ _ _ _ => rfl)
    --> this : 0 ≤ QF (aNN a) Ks c
    have e : QF (aNN a) Ks c = QF (aNN a) Kr c + QF (aNN a) Kr c := by
      simp only [QF, Ks, mul_add, add_mul, sum_add_distrib]; congr 1
      --> ⊢ ∑ x ∈ range (aNN a), ∑ x_1 ∈ range (aNN a), c x * Kr x_1 x * c x_1 = ∑ x ∈ range (aNN a), ∑ x_1 ∈ range (aNN a), c x * Kr x x_1 * c x_1
      rw [sum_comm]; /-> ⊢ ∑ y ∈ range (aNN a), ∑ x ∈ range (aNN a), c x * Kr y x * c y = … -/ exact sum_congr rfl fun _ _ => sum_congr rfl fun _ _ => by ring
    linarith
  have k6 : QF (aNN a) Kr c + 0.000001 * ∑ r ∈ range (aNN a), c r ^ 2 = (1 - 1 / aT1 a) * ip (Wp a 0) (F (aRow a 0)) (F (aRow a 0)) - aE0 a * af (F (aRow a 0)) (F (aRow a 0)) + 2 / aT1 a * af (F (aRow a 1)) (F (aRow a 0)) - 1 / aT1 a * ip (Mp a 0) u u - 1 / aT2 a * af (F wr) (F wr) := by
    rw [← (rep_id _ c).2]
    --> ⊢ QF (aNN a) Kr c + 1e-6 * QF (aNN a) (fun i j => if i = j then 1 else 0) c = …
    simp only [F, u, bil_af.lb tf tf, BW.lb tf tf, (bil_ip (temp_Mp a 0)).lb ta ta, co, ← qf_rows]
    simp only [QF, Kr, P1, P2, P4, ← eA, ← eW, ← eM, mul_sum, ← sum_add_distrib, ← sum_sub_distrib, sum_div]
    refine sum_congr rfl fun r _ => sum_congr rfl fun s _ => ?_
    --> r : ℕ;  x✝¹ : r ∈ range (aNN a);  s : ℕ;  x✝ : s ∈ range (aNN a)  ⊢ (long)
    have : ∀ x : ℝ, c r * (x - if r = s then 0.000001 else 0) * c s + 0.000001 * ((c r * if r = s then 1 else 0) * c s) = c r * c s * x := fun x => by split_ifs <;> ring
    rw [this]; simp only [mul_sum]
    exact sum_congr rfl fun _ _ => sum_congr rfl fun _ _ => by ring
  rw [sum_range_succ] at cp
  --> cp : 0 < ∑ x ∈ range (aNN a), c x ^ 2 + c (aNN a) ^ 2
  have sn : 0 ≤ ∑ r ∈ range (aNN a), c r ^ 2 := by positivity
  have k7 : 0.000001 * ∑ r ∈ range (aNN a), c r ^ 2 ≤ c (aNN a) ^ 2 * ((aE0 a + aT2 a) * af q q - (1 - aT1 a) * ip (Wp a 0) q q) := by
    have := add_nonneg (add_nonneg k1 k5) (add_nonneg (div_nonneg (sub_nonneg.2 k2) t1.le) (div_nonneg k3 t2.le))
    rw [eq_sub_of_add_eq k6, k4] at this
    rw [← sub_nonneg]; refine this.trans_eq ?_
    field_simp; ring
  have k8 : 0 ≤ (aE0 a + aT2 a) * af q q - (1 - aT1 a) * ip (Wp a 0) q q := by
    by_contra! k
    --> k : (aE0 a + aT2 a) * af q q - (1 - aT1 a) * ip (Wp a 0) q q < 0  ⊢ False
    rcases (sq_nonneg (c (aNN a))).eq_or_lt with e | e
    --> e : 0 = c (aNN a) ^ 2
    · rw [← e] at k7 cp; /-> cp : 0 < ∑ x ∈ range (aNN a), c x ^ 2 + 0;  k7 : 1e-6 * ∑ r ∈ range (aNN a), c r ^ 2 ≤ 0 * ((aE0 a + aT2 a) * af q q - (1 - aT1 a) * ip (Wp a 0) q q) -/ linarith
    --> e : 0 < c (aNN a) ^ 2
    · linarith [mul_neg_of_pos_of_neg e k]
  refine le_of_mul_le_mul_left ?_ (sub_pos.2 t1')
  --> ⊢ (1 - aT1 a) * ip (Wp a 0) q q ≤ (1 - aT1 a) * (aEps a * af q q)
  linarith [mul_le_mul_of_nonneg_right he (af_nn q)]
theorem af_shift (f g : Space → ℝ) (C) : af (fun y => f (y + C)) (fun y => g (y + C)) = af f g := by
  unfold af form₁
  --> ⊢ ∫ (x : Space), ∑ k, pd (unit k) (fun y => f (y + C)) x * pd (unit k) (fun y => g (y + C)) x / 2 + (fun x => 1 / 8) x * ((fun y => f (y + C)) x * (fun y => g (y + C)) x) = ∫ (x : Space), ∑ k, pd (unit k) f x * pd (unit k) g x / 2 + (fun x => 1 / 8) x * (f x * g x)
  conv_rhs => rw [← integral_add_right_eq_self _ C]
  --> ⊢ … = ∫ (x : Space), ∑ k, pd (unit k) f (x + C) * pd (unit k) g (x + C) / 2 + (fun x => 1 / 8) (x + C) * (f (x + C) * g (x + C)) ∂volume
  simp only [pd, fderiv_comp_add_right]
theorem epsB {a} (h : epsOK a = 1) (hr : ricOK a = 1) (hm : Maj a) : EpsB a := fun C q tq o => by
  --> ⊢ ip (Wp a C) q q ≤ aEps a * af q q
  have := eps0 h hr hm (q := fun y => q (y + C)) (by fun_prop) fun i hi => by
    --> i : ℕ;  hi : i < aNV a  ⊢ (af (fn a 0 0 i) fun y => q (y + C)) = 0
    refine Eq.trans ?_ (o i hi); rw [← af_shift _ q C]; /-> ⊢ (af (fn a 0 0 i) fun y => q (y + C)) = af (fun y => fn a 0 0 i (y + C - C)) fun y => q (y + C) -/ simp
  --> this : (ip (Wp a 0) (fun y => q (y + C)) fun y => q (y + C)) ≤ aEps a * af (fun y => q (y + C)) fun y => q (y + C)
  rw [af_shift] at this
  --> this : (ip (Wp a 0) (fun y => q (y + C)) fun y => q (y + C)) ≤ aEps a * af q q
  refine le_trans (le_of_eq ?_) this
  --> ⊢ ip (Wp a C) q q = ip (Wp a 0) (fun y => q (y + C)) fun y => q (y + C)
  unfold ip; rw [← integral_add_right_eq_self _ C]; /-> ⊢ ∫ (x : Space), Wp a C (x + C) * (q (x + C) * q (x + C)) ∂volume = ∫ (y : Space), Wp a 0 y * ((fun y => q (y + C)) y * (fun y => q (y + C)) y) -/ simp [Wp_eq]
end LB
end
end

-- Module Pse
section
noncomputable section
namespace LB
open QM Numerics Real Finset MeasureTheory
def PP : ℕ → ℝ → ℝ
  | 0 => fun x => smoothTransition (x / 0.000000000001)
  | k + 1 => fun x => ∫ t in (0 : ℝ)..x, PP k t
theorem PP_s (k) : ContDiff ℝ (⊤ : ℕ∞) (PP k) := by
  induction k with
  --> ⊢ ContDiff ℝ (↑⊤) (PP 0)
  | zero => exact smoothTransition.contDiff.comp (contDiff_id.div_const _)
  | succ k h =>
    --> h : ContDiff ℝ (↑⊤) (PP k)  ⊢ ContDiff ℝ (↑⊤) (PP (k + 1))
    have d x : HasDerivAt (PP (k + 1)) (PP k x) x := (h.continuous.integral_hasStrictDerivAt 0 x).hasDerivAt
    refine contDiff_infty_iff_deriv.2 ⟨fun x => (d x).differentiableAt, ?_⟩
    --> ⊢ ContDiff ℝ (↑⊤) (deriv (PP (k + 1)))
    rwa [show deriv (PP (k + 1)) = PP k from funext fun x => (d x).deriv]
theorem PP_d (k x) : HasDerivAt (PP (k + 1)) (PP k x) x := ((PP_s k).continuous.integral_hasStrictDerivAt 0 x).hasDerivAt
theorem PP_z (k) : ∀ x ≤ 0, PP k x = 0 := by
  induction k with
  --> ⊢ ∀ x ≤ 0, PP 0 x = 0
  | zero => exact fun x h => smoothTransition.zero_of_nonpos (div_nonpos_of_nonpos_of_nonneg h (by norm_num))
  | succ k h =>
    --> h : ∀ x ≤ 0, PP k x = 0  ⊢ ∀ x ≤ 0, PP (k + 1) x = 0
    intro x hx
    --> x : ℝ;  hx : x ≤ 0
    show ∫ t in (0 : ℝ)..x, PP k t = 0
    rw [intervalIntegral.integral_congr (g := fun _ => 0) fun t ht => h t (by rw [Set.uIcc_of_ge hx] at ht; exact ht.2)]; /-> ⊢ ∫ (x : ℝ) in 0..x, 0 = 0 -/ simp
theorem PP_nn (k) : ∀ x, 0 ≤ PP k x := by
  induction k with
  --> ⊢ ∀ (x : ℝ), 0 ≤ PP 0 x
  | zero => exact fun x => smoothTransition.nonneg _
  | succ k h =>
    --> h : ∀ (x : ℝ), 0 ≤ PP k x  ⊢ ∀ (x : ℝ), 0 ≤ PP (k + 1) x
    intro x
    --> x : ℝ
    rcases le_total x 0 with l | l
    --> l : x ≤ 0
    · rw [PP_z _ _ l]
    --> l : 0 ≤ x
    · exact intervalIntegral.integral_nonneg l fun t _ => h t
theorem PP_one {x : ℝ} (h : 0.000000000001 ≤ x) : PP 0 x = 1 := smoothTransition.one_of_one_le ((one_le_div (by norm_num)).2 h)
theorem cmpD {f g f' g' : ℝ → ℝ} (hf : ∀ x, HasDerivAt f (f' x) x) (hg : ∀ x, HasDerivAt g (g' x) x) {a} (h : f a ≤ g a) (l : ∀ x, a ≤ x → f' x ≤ g' x) (x) (hx : a ≤ x) : f x ≤ g x :=
  image_le_of_deriv_right_le_deriv_boundary (b := x) (fun t _ => (hf t).continuousAt.continuousWithinAt) (fun t _ => (hf t).hasDerivWithinAt) h
    (fun t _ => (hg t).continuousAt.continuousWithinAt) (fun t _ => (hg t).hasDerivWithinAt) (fun t ht => l t ht.1) ⟨hx, le_rfl⟩
theorem powD (k : ℕ) (a x : ℝ) : HasDerivAt (fun x : ℝ => (x - a) ^ (k + 1) / ((k + 1).factorial : ℝ)) ((x - a) ^ k / (k.factorial : ℝ)) x := by
  refine ((((hasDerivAt_id' x).sub_const a).fun_pow (k + 1)).div_const _).congr_deriv ?_
  --> ⊢ ↑(k + 1) * (x - a) ^ (k + 1 - 1) * 1 / ↑(k + 1).factorial = (x - a) ^ k / ↑k.factorial
  simp only [Nat.factorial_succ, Nat.add_sub_cancel]; push_cast; /-> ⊢ (↑k + 1) * (x - a) ^ k * 1 / ((↑k + 1) * ↑k.factorial) = (x - a) ^ k / ↑k.factorial -/ field_simp
theorem PP_up (k x) : PP (k + 1) x ≤ max x 0 ^ (k + 1) / ((k + 1).factorial : ℝ) := by
  have (k : ℕ) : ∀ x, 0 ≤ x → PP k x ≤ (x - 0) ^ k / (k.factorial : ℝ) := by
    induction k with
    --> ⊢ ∀ (x : ℝ), 0 ≤ x → PP 0 x ≤ (x - 0) ^ 0 / ↑(Nat.factorial 0)
    | zero => exact fun x _ => (smoothTransition.le_one _).trans (by simp)
    --> h : ∀ (x : ℝ), 0 ≤ x → PP k x ≤ (x - 0) ^ k / ↑k.factorial
    --> ⊢ ∀ (x : ℝ), 0 ≤ x → PP (k + 1) x ≤ (x - 0) ^ (k + 1) / ↑(k + 1).factorial
    | succ k h => exact cmpD (PP_d k) (powD k 0) (by simp [PP_z]) h
  rcases le_total x 0 with l | l
  --> l : x ≤ 0
  · rw [PP_z _ _ l]; /-> ⊢ 0 ≤ max x 0 ^ (k + 1) / ↑(k + 1).factorial -/ positivity
  --> l : 0 ≤ x
  · simpa [l] using this (k + 1) x l
theorem PP_lo (k x) : max (x - 0.000000000001) 0 ^ (k + 1) / ((k + 1).factorial : ℝ) ≤ PP (k + 1) x := by
  have (k : ℕ) : ∀ x : ℝ, 0.000000000001 ≤ x → (x - 0.000000000001) ^ k / (k.factorial : ℝ) ≤ PP k x := by
    induction k with
    --> ⊢ ∀ (x : ℝ), 1e-12 ≤ x → (x - 1e-12) ^ 0 / ↑(Nat.factorial 0) ≤ PP 0 x
    | zero => exact fun x h => by simp [PP_one h]
    --> h : ∀ (x : ℝ), 1e-12 ≤ x → (x - 1e-12) ^ k / ↑k.factorial ≤ PP k x
    --> ⊢ ∀ (x : ℝ), 1e-12 ≤ x → (x - 1e-12) ^ (k + 1) / ↑(k + 1).factorial ≤ PP (k + 1) x
    | succ k h => exact cmpD (powD k _) (PP_d k) (by simp [PP_nn]) h
  rcases le_total (x - 0.000000000001) 0 with l | l
  --> l : x - 1e-12 ≤ 0
  · rw [max_eq_right l]; /-> ⊢ 0 ^ (k + 1) / ↑(k + 1).factorial ≤ PP (k + 1) x -/ simp [PP_nn]
  --> l : 0 ≤ x - 1e-12
  · rw [max_eq_left l]; /-> ⊢ (x - 1e-12) ^ (k + 1) / ↑(k + 1).factorial ≤ PP (k + 1) x -/ exact this _ _ (by linarith)
def FF (a k : ℕ) (r : ℝ) : ℝ := ∑ j ∈ range (aNK a), |aSa a j| * PP k (aSr a j - r)
theorem FF_s (a k) : ContDiff ℝ (⊤ : ℕ∞) (FF a k) := ContDiff.sum fun _ _ => contDiff_const.mul ((PP_s k).comp (contDiff_const.sub contDiff_id))
theorem FF_nn (a k r) : 0 ≤ FF a k r := sum_nonneg fun _ _ => mul_nonneg (abs_nonneg _) (PP_nn ..)
theorem FF_d (a k r) : HasDerivAt (FF a (k + 1)) (-FF a k r) r := by
  rw [FF, ← sum_neg_distrib]
  --> ⊢ HasDerivAt (FF a (k + 1)) (∑ x ∈ range (aNK a), -(|aSa a x| * PP k (aSr a x - r))) r
  exact HasDerivAt.fun_sum fun j _ => (((PP_d k _).comp r ((hasDerivAt_id' r).const_sub (aSr a j))).const_mul |aSa a j|).congr_deriv (by ring)
theorem FF_b (a k) {r ρ : ℝ} (h : r ≤ ρ) (l : ρ ≤ r + 0.000000000001) : spl a (k + 1) (r + 0.000000000002) ≤ FF a (k + 1) ρ ∧ FF a (k + 1) ρ ≤ spl a (k + 1) r := by
  constructor <;> refine sum_le_sum fun j _ => mul_le_mul_of_nonneg_left ?_ (abs_nonneg _)
  --> j : ℕ;  x✝ : j ∈ range (aNK a)
  --> ⊢ max (aSr a j - (r + 2e-12)) 0 ^ (k + 1) / ↑(k + 1).factorial ≤ PP (k + 1) (aSr a j - ρ)
  · refine le_trans (div_le_div_of_nonneg_right (pow_le_pow_left₀ (le_max_right ..) (max_le_max (by linarith) le_rfl) _) (by positivity)) (PP_lo ..)
  --> j : ℕ;  x✝ : j ∈ range (aNK a)
  --> ⊢ PP (k + 1) (aSr a j - ρ) ≤ max (aSr a j - r) 0 ^ (k + 1) / ↑(k + 1).factorial
  · refine (PP_up ..).trans (by gcongr)
def rho (R y : Space) : ℝ := √(‖y - R‖ ^ 2 + 0.000000000001 ^ 2)
theorem rho_pos (R y) : 0 < rho R y := by unfold rho; positivity
theorem nsq_s (R : Space) : ContDiff ℝ (⊤ : ℕ∞) fun y => ‖y - R‖ ^ 2 := (contDiff_id.sub contDiff_const).norm_sq ℝ
theorem rho_s (R) : ContDiff ℝ (⊤ : ℕ∞) (rho R) := ((nsq_s R).add contDiff_const).sqrt fun y => by positivity
theorem rho_b (R y) : ‖y - R‖ ≤ rho R y ∧ rho R y ≤ ‖y - R‖ + 0.000000000001 :=
  ⟨le_sqrt_of_sq_le (by norm_num), sqrt_le_iff.2 ⟨by positivity, by nlinarith [norm_nonneg (y - R)]⟩⟩
theorem dAt {f : Space → ℝ} (h : ContDiff ℝ (⊤ : ℕ∞) f) {y} : DifferentiableAt ℝ f y := h.differentiable (by simp) y
theorem pd_rho {p : ℝ → ℝ} {p' R y} (h : HasDerivAt p p' (rho R y)) (k) : pd (unit k) (fun y => p (rho R y)) y = p' * ((y k - R k) / rho R y) := by
  rw [pd_comp h (dAt (rho_s R))]; congr 1
  --> ⊢ pd (unit k) (rho R) y = (y.ofLp k - R.ofLp k) / rho R y
  have := pd_comp (v := unit k) (f := fun y => ‖y - R‖ ^ 2) (x := y) (((hasDerivAt_id' _).add_const (0.000000000001 ^ 2)).sqrt (by positivity)) (dAt (nsq_s R))
  --> this : pd (unit k) (fun y => √(‖y - R‖ ^ 2 + 1e-12 ^ 2)) y = 1 / (2 * √(‖y - R‖ ^ 2 + 1e-12 ^ 2)) * pd (unit k) (fun y => ‖y - R‖ ^ 2) y
  refine this.trans ?_
  --> ⊢ 1 / (2 * √(‖y - R‖ ^ 2 + 1e-12 ^ 2)) * pd (unit k) (fun y => ‖y - R‖ ^ 2) y = (y.ofLp k - R.ofLp k) / rho R y
  rw [pd_norm_sq]; change 1 / (2 * rho R y) * _ = _; /-> ⊢ 1 / (2 * rho R y) * (2 * (y.ofLp k - R.ofLp k)) = (y.ofLp k - R.ofLp k) / rho R y -/ ring
def pc (a : ℕ) (R y : Space) : ℝ := exp (-FF a 3 (rho R y))
def pV (a : ℕ) (R y : Space) : ℝ := FF a 1 (rho R y) + FF a 2 (rho R y) ^ 2 - 2 * FF a 2 (rho R y) / rho R y
theorem FR_s (a k R) : ContDiff ℝ (⊤ : ℕ∞) fun y => FF a k (rho R y) := (FF_s a k).comp (rho_s R)
theorem pc_s (a R) : ContDiff ℝ (⊤ : ℕ∞) (pc a R) := (FR_s a 3 R).neg.exp
theorem pc_sq (a R y) : pc a R y ^ 2 = exp (-2 * FF a 3 (rho R y)) := by rw [pc, sq, ← exp_add]; congr 1; /-> ⊢ -FF a 3 (rho R y) + -FF a 3 (rho R y) = -2 * FF a 3 (rho R y) -/ ring
theorem pc_b (a R y) : pc a R y ^ 2 ≤ 1 := by rw [pc_sq, exp_le_one_iff]; /-> ⊢ -2 * FF a 3 (rho R y) ≤ 0 -/ linarith [FF_nn a 3 (rho R y)]
theorem pV_s (a R) : ContDiff ℝ (⊤ : ℕ∞) (pV a R) := ((FR_s a 1 R).add ((FR_s a 2 R).pow 2)).sub ((contDiff_const.mul (FR_s a 2 R)).div (rho_s R) fun y => (rho_pos R y).ne')
theorem hi_test {f : Space → ℝ} (h : Test f) : HI f (∫ y, f y) := ⟨h.integrable, rfl⟩
theorem test_sq {u : Space → ℝ} (t : Test u) : Test fun y => u y ^ 2 := by simpa only [sq] using t.smooth_mul t.1
theorem crd_s (k : Fin 3) : ContDiff ℝ (⊤ : ℕ∞) fun y : Space => y k := (EuclideanSpace.proj (𝕜 := ℝ) k).contDiff
theorem pc_kin (a R) {u : Space → ℝ} (t : Test u) : ∫ y, gradSq (fun y => pc a R y * u y) y ≤ (∫ y, gradSq u y) + ∫ y, pV a R y * u y ^ 2 := by
  have s1 : ContDiff ℝ (⊤ : ℕ∞) fun y => FF a 2 (rho R y) / rho R y := (FR_s a 2 R).div (rho_s R) fun y => (rho_pos R y).ne'
  have s2 (k : Fin 3) : ContDiff ℝ (⊤ : ℕ∞) fun y : Space => y k - R k := (crd_s k).sub contDiff_const
  have T (k : Fin 3) : Test fun y : Space => FF a 2 (rho R y) / rho R y * (y k - R k) * u y ^ 2 := (test_sq t).smooth_mul (s1.mul (s2 k))
  have Z := HI.sum univ fun k => (⟨(show Test (pd (unit k) _) from by have := T k; fun_prop).integrable, integral_pd (T k).trial (unit k)⟩ : HI (pd (unit k) fun y : Space => FF a 2 (rho R y) / rho R y * (y k - R k) * u y ^ 2) 0)
  --> Z : HI (fun x => ∑ i, pd (unit i) (fun y => FF a 2 (rho R y) / rho R y * (y.ofLp i - R.ofLp i) * u y ^ 2) x) (∑ i, 0)
  have G {v : Space → ℝ} (t : Test v) : HI (fun y => gradSq v y) (∫ y, gradSq v y) := ⟨by fun_prop, rfl⟩
  refine ((G (t.smooth_mul (pc_s a R))).le (((G t).add (hi_test ((test_sq t).smooth_mul (pV_s a R)))).add Z) fun y => ?_).trans (by simp)
  --> y : Space
  --> ⊢ gradSq (fun x => pc a R x * u x) y ≤ gradSq u y + pV a R y * u y ^ 2 + ∑ i, pd (unit i) (fun y => FF a 2 (rho R y) / rho R y * (y.ofLp i - R.ofLp i) * u y ^ 2) y
  have p := rho_pos R y
  --> p : 0 < rho R y
  have e1 k : pd (unit k) (fun y => pc a R y * u y) y = pc a R y * (pd (unit k) u y + FF a 2 (rho R y) * ((y k - R k) / rho R y) * u y) := by
    rw [pd_mul (dAt (pc_s a R)) (dAt t.1)]; unfold pc
    --> ⊢ pd (unit k) (fun y => rexp (-FF a 3 (rho R y))) y * u y + rexp (-FF a 3 (rho R y)) * pd (unit k) u y = rexp (-FF a 3 (rho R y)) * …
    rw [pd_rho (p := fun r => exp (-FF a 3 r)) (FF_d a 2 _).fun_neg.exp]; /-> ⊢ rexp (-FF a (2 + 1) (rho R y)) * - -FF a 2 (rho R y) * ((y.ofLp k - R.ofLp k) / rho R y) * u y + … = … -/ ring
  have e2 k : pd (unit k) (fun y : Space => FF a 2 (rho R y) / rho R y * (y k - R k) * u y ^ 2) y = (FF a 2 (rho R y) / rho R y - (FF a 1 (rho R y) + FF a 2 (rho R y) / rho R y) * ((y k - R k) / rho R y) ^ 2) * u y ^ 2 + 2 * FF a 2 (rho R y) * ((y k - R k) / rho R y) * u y * pd (unit k) u y := by
    rw [pd_mul (dAt (s1.mul (s2 k))) (dAt (test_sq t).1), pd_mul (dAt s1) (dAt (s2 k)), pd_pow (dAt t.1), pd_sub (dAt (crd_s k)) (differentiableAt_const _), pd_const, pd_coord,
      pd_rho (p := fun r => FF a 2 r / r) ((FF_d a 1 _).fun_div (hasDerivAt_id' _) p.ne')]
    --> ⊢ ((-FF a 1 (rho R y) * rho R y - FF a (1 + 1) (rho R y) * 1) / rho R y ^ 2 * ((y.ofLp k - R.ofLp k) / rho R y) * (y.ofLp k - R.ofLp k) + FF a 2 (rho R y) / rho R y * ((if k = k then 1 else 0) - 0)) * u y ^ 2 + … * (↑2 * u y ^ (2 - 1) * pd (unit k) u y) = …
    simp only [if_true]; norm_num; field_simp; /-> ⊢ u y * (((-(FF a 1 (rho R y) * rho R y) - FF a 2 (rho R y)) * (y.ofLp k - R.ofLp k) ^ 2 + rho R y ^ 2 * FF a 2 (rho R y)) * u y + rho R y ^ 2 * FF a 2 (rho R y) * (y.ofLp k - R.ofLp k) * 2 * pd (unit k) u y) = u y * (u y * (rho R y ^ 2 * FF a 2 (rho R y) - (y.ofLp k - R.ofLp k) ^ 2 * (FF a 1 (rho R y) * rho R y + FF a 2 (rho R y))) + rho R y ^ 2 * FF a 2 (rho R y) * (y.ofLp k - R.ofLp k) * 2 * pd (unit k) u y) -/ ring
  have n : ∑ k, ((y k - R k) / rho R y) ^ 2 ≤ 1 := by
    simp only [div_pow, ← sum_div]; rw [div_le_one (by positivity)]
    --> ⊢ ∑ i, (y.ofLp i - R.ofLp i) ^ 2 ≤ rho R y ^ 2
    refine le_trans (by rw [nsq]; simp [Fin.sum_univ_three]) (pow_le_pow_left₀ (norm_nonneg _) (rho_b R y).1 2)
  simp only [gradSq, e1, e2, mul_pow (pc a R y), ← mul_sum]
  --> ⊢ pc a R y ^ 2 * ∑ i, (pd (unit i) u y + FF a 2 (rho R y) * ((y.ofLp i - R.ofLp i) / rho R y) * u y) ^ 2 ≤ ∑ k, pd (unit k) u y ^ 2 + pV a R y * u y ^ 2 + ∑ x, ((FF a 2 (rho R y) / rho R y - (FF a 1 (rho R y) + FF a 2 (rho R y) / rho R y) * ((y.ofLp x - R.ofLp x) / rho R y) ^ 2) * u y ^ 2 + 2 * FF a 2 (rho R y) * ((y.ofLp x - R.ofLp x) / rho R y) * u y * pd (unit x) u y)
  refine (mul_le_of_le_one_left (by positivity) (pc_b ..)).trans ?_
  --> ⊢ ∑ i, (pd (unit i) u y + FF a 2 (rho R y) * ((y.ofLp i - R.ofLp i) / rho R y) * u y) ^ 2 ≤ ∑ k, pd (unit k) u y ^ 2 + pV a R y * u y ^ 2 + ∑ x, ((FF a 2 (rho R y) / rho R y - (FF a 1 (rho R y) + FF a 2 (rho R y) / rho R y) * ((y.ofLp x - R.ofLp x) / rho R y) ^ 2) * u y ^ 2 + 2 * FF a 2 (rho R y) * ((y.ofLp x - R.ofLp x) / rho R y) * u y * pd (unit x) u y)
  have f1 := FF_nn a 1 (rho R y); have f2 := FF_nn a 2 (rho R y)
  --> f1 : 0 ≤ FF a 1 (rho R y);  f2 : 0 ≤ FF a 2 (rho R y)
  have := mul_le_mul_of_nonneg_left n (show 0 ≤ (FF a 1 (rho R y) + FF a 2 (rho R y) / rho R y + FF a 2 (rho R y) ^ 2) * u y ^ 2 by positivity)
  --> this : (FF a 1 (rho R y) + FF a 2 (rho R y) / rho R y + FF a 2 (rho R y) ^ 2) * u y ^ 2 * ∑ k, ((y.ofLp k - R.ofLp k) / rho R y) ^ 2 ≤ (FF a 1 (rho R y) + FF a 2 (rho R y) / rho R y + FF a 2 (rho R y) ^ 2) * u y ^ 2 * 1
  simp only [Fin.sum_univ_three, pV] at this ⊢
  --> this : … * (((y.ofLp 0 - R.ofLp 0) / rho R y) ^ 2 + ((y.ofLp 1 - R.ofLp 1) / rho R y) ^ 2 + ((y.ofLp 2 - R.ofLp 2) / rho R y) ^ 2) ≤ …
  --> ⊢ (long)
  linear_combination this
theorem ramp (a : ℝ) {w : ℝ} (hw : 0 < w) : ∃ θ θ' : ℝ → ℝ, ContDiff ℝ (⊤ : ℕ∞) θ ∧ ∀ z, HasDerivAt θ (θ' z) z ∧ |θ' z| ≤ π / 2 / w ∧ |sin (θ z)| ≤ π / 2 / w * max (z - a) 0 ∧ |cos (θ z)| ≤ π / 2 / w * max (a + w + 0.001 - z) 0 := by
  have s0 : 0 < π / 2 / w := by positivity
  let θ z := π / 2 / w * (PP 1 (z - a) - PP 1 (z - (a + w)))
  let θ' z := π / 2 / w * (PP 0 (z - a) - PP 0 (z - (a + w)))
  have d z : HasDerivAt θ (θ' z) z := (((PP_d 0 _).comp_sub_const z a).fun_sub ((PP_d 0 _).comp_sub_const z (a + w))).const_mul _
  have o x : PP 0 x ≤ 1 := smoothTransition.le_one _
  have b z : |θ' z| ≤ π / 2 / w := by
    simp only [θ']; rw [abs_mul, abs_of_pos s0]
    --> ⊢ π / 2 / w * |PP 0 (z - a) - PP 0 (z - (a + w))| ≤ π / 2 / w
    exact mul_le_of_le_one_right s0.le (abs_sub_le_of_nonneg_of_le (PP_nn ..) (o _) (PP_nn ..) (o _))
  have L x y : |θ y - θ x| ≤ π / 2 / w * |y - x| := convex_univ.norm_image_sub_le_of_norm_hasDerivWithin_le (fun z _ => (d z).hasDerivWithinAt) (fun z _ => b z) trivial trivial
  refine ⟨θ, θ', contDiff_const.mul (((PP_s 1).comp (contDiff_id.sub contDiff_const)).sub ((PP_s 1).comp (contDiff_id.sub contDiff_const))), fun z => ⟨d z, b z, ?_, ?_⟩⟩
  --> z : ℝ  ⊢ |sin (θ z)| ≤ π / 2 / w * max (z - a) 0
  · have m := le_max_left (z - a) 0
    --> m : z - a ≤ max (z - a) 0
    have e : θ (z - max (z - a) 0) = 0 := by simp only [θ]; rw [PP_z _ _ (by linarith), PP_z _ _ (by linarith)]; /-> ⊢ π / 2 / w * (0 - 0) = 0 -/ simp
    have := L (z - max (z - a) 0) z
    --> this : |θ z - θ (z - max (z - a) 0)| ≤ π / 2 / w * |z - (z - max (z - a) 0)|
    rw [e, sub_zero, sub_sub_cancel, abs_of_nonneg (le_max_right (z - a) 0)] at this
    --> this : |θ z| ≤ π / 2 / w * max (z - a) 0
    exact abs_sin_le_abs.trans this
  --> z : ℝ  ⊢ |cos (θ z)| ≤ π / 2 / w * max (a + w + 1e-3 - z) 0
  · have m := le_max_left (a + w + 0.001 - z) 0
    --> m : a + w + 1e-3 - z ≤ max (a + w + 1e-3 - z) 0
    have m0 := le_max_right (a + w + 0.001 - z) 0
    --> m0 : 0 ≤ max (a + w + 1e-3 - z) 0
    generalize max (a + w + 0.001 - z) 0 = q at *
    --> q : ℝ;  m : a + w + 1e-3 - z ≤ q;  m0 : 0 ≤ q  ⊢ |cos (θ z)| ≤ π / 2 / w * q
    have e : θ (z + q) = π / 2 := by
      obtain ⟨c, hc, e⟩ := exists_hasDerivAt_eq_slope (PP 1) (PP 0) (show z + q - (a + w) < z + q - a by linarith) (PP_s 1).continuous.continuousOn fun x _ => PP_d 0 x
      --> c : ℝ;  hc : c ∈ Set.Ioo (z + q - (a + w)) (z + q - a)
      --> e : PP 0 c = (PP 1 (z + q - a) - PP 1 (z + q - (a + w))) / (z + q - a - (z + q - (a + w)))
      rw [PP_one (by linarith [hc.1]), eq_div_iff (by linarith)] at e
      --> e : 1 * (z + q - a - (z + q - (a + w))) = PP 1 (z + q - a) - PP 1 (z + q - (a + w))
      simp only [θ, ← e]; field_simp; /-> ⊢ z + q - a - (z + q - (a + w)) = w -/ ring
    have := (abs_cos_sub_cos_le _ _).trans (L z (z + q))
    --> this : |cos (θ (z + q)) - cos (θ z)| ≤ π / 2 / w * |z + q - z|
    rwa [e, cos_pi_div_two, zero_sub, abs_neg, add_sub_cancel_left, abs_of_nonneg m0] at this
theorem tail_le {Z sg r w t q s : ℝ} (h : tailOK Z sg r w t = 1) (hZ : 0 ≤ Z) (g : 0 < sg) (hw : 0 < w) (q1 : |q| ≤ 1) (q2 : |q| ≤ π / 2 / w * max (s - r) 0) : q ^ 2 * (Z * sr sg (s ^ 2)) ≤ t := by
  obtain ⟨r0, h⟩ := ite10.1 h
  --> r0 : 0 < r;  h : ∀ j < 400, (π / 2 * ↑(j + 1) / 400) ^ 2 * (Z * sr sg ((r + w * ↑j / 400) ^ 2)) ≤ t
  rcases le_total s r with l | l
  --> l : s ≤ r
  · rw [max_eq_right (by linarith), mul_zero, abs_nonpos_iff] at q2
    --> q2 : q = 0
    refine le_trans ?_ (h 0 (by norm_num))
    --> ⊢ q ^ 2 * (Z * sr sg (s ^ 2)) ≤ (π / 2 * ↑(0 + 1) / 400) ^ 2 * (Z * sr sg ((r + w * ↑0 / 400) ^ 2))
    rw [q2, zero_pow two_ne_zero, zero_mul]; /-> ⊢ 0 ≤ (π / 2 * ↑(0 + 1) / 400) ^ 2 * (Z * sr sg ((r + w * ↑0 / 400) ^ 2)) -/ exact mul_nonneg (sq_nonneg _) (mul_nonneg hZ (sr_nn ..))
  --> l : r ≤ s
  obtain ⟨j, hj, a, b⟩ : ∃ j : ℕ, j < 400 ∧ r + w * j / 400 ≤ s ∧ |q| ≤ π / 2 * ((j + 1 : ℕ) : ℝ) / 400 := by
    rcases cover (fun j => r + w * j / 400) (r := s) (by simpa) 400 with c | ⟨j, hj, a, b⟩
    --> c : r + w * ↑400 / 400 ≤ s
    · exact ⟨399, by norm_num, by push_cast at *; linarith, by push_cast; /-> ⊢ |q| ≤ π / 2 * 400 / 400 -/ linarith [two_le_pi]⟩
    --> j : ℕ;  hj : j < 400;  a : r + w * ↑j / 400 ≤ s;  b : s ≤ r + w * ↑(j + 1) / 400
    · refine ⟨j, hj, a, q2.trans ?_⟩
      --> ⊢ π / 2 / w * max (s - r) 0 ≤ π / 2 * ↑(j + 1) / 400
      rw [max_eq_left (by linarith)]
      --> ⊢ π / 2 / w * (s - r) ≤ π / 2 * ↑(j + 1) / 400
      exact (mul_le_mul_of_nonneg_left (sub_le_iff_le_add'.2 b) (by positivity)).trans (le_of_eq (by field_simp))
  refine le_trans (mul_le_mul (sq_le_sq.2 (b.trans (le_abs_self _))) (mul_le_mul_of_nonneg_left (sr_anti g (by positivity) (pow_le_pow_left₀ (by positivity) a 2)) hZ) (mul_nonneg hZ (sr_nn ..)) (sq_nonneg _)) (h j hj)
theorem nP3 (x z x' z') : ‖P3 x z - P3 x' z'‖ ^ 2 = (x - x') ^ 2 + (z - z') ^ 2 := by rw [nsq]; simp [P3]
theorem seg {a b x : ℝ} (h : a ≤ x) (l : x ≤ b) : ∃ s : ℝ, 0 ≤ s ∧ 0 ≤ 1 - s ∧ x = s * a + (1 - s) * b := by
  obtain ⟨s, t, s0, t0, e, f⟩ := Icc_subset_segment (𝕜 := ℝ) ⟨h, l⟩
  obtain rfl : t = 1 - s := by linarith
  exact ⟨s, s0, t0, f.symm⟩
theorem bilin {x0 x1 z0 z1 x z : ℝ} (a : x0 ≤ x) (b : x ≤ x1) (c : z0 ≤ z) (d : z ≤ z1) : ∃ (t : Fin 4 → ℝ) (v : ℝ), (∀ i, 0 ≤ t i) ∧ 0 ≤ v ∧ 4 * v ≤ (x1 - x0) ^ 2 + (z1 - z0) ^ 2 ∧
    ∀ (y : Space) (p q : ℝ), ∑ i, t i * (p + q * ‖y - P3 (![x0, x0, x1, x1] i) (![z0, z1, z0, z1] i)‖ ^ 2) = p + q * (‖y - P3 x z‖ ^ 2 + v) := by
  obtain ⟨s, s0, s1, rfl⟩ := seg a b
  --> s : ℝ;  s0 : 0 ≤ s;  s1 : 0 ≤ 1 - s;  a : x0 ≤ s * x0 + (1 - s) * x1;  b : s * x0 + (1 - s) * x1 ≤ x1
  --> ⊢ ∃ t v, (∀ (i : Fin 4), 0 ≤ t i) ∧ 0 ≤ v ∧ … ∧ ∀ (y : Space) (p q : ℝ), … = p + q * (‖y - P3 (s * x0 + (1 - s) * x1) z‖ ^ 2 + v)
  obtain ⟨u, u0, u1, rfl⟩ := seg c d
  --> u : ℝ;  u0 : 0 ≤ u;  u1 : 0 ≤ 1 - u;  c : z0 ≤ u * z0 + (1 - u) * z1;  d : u * z0 + (1 - u) * z1 ≤ z1
  --> ⊢ ∃ t v, (∀ (i : Fin 4), 0 ≤ t i) ∧ 0 ≤ v ∧ … ∧ ∀ (y : Space) (p q : ℝ), … = p + q * (‖y - P3 (s * x0 + (1 - s) * x1) (u * z0 + (1 - u) * z1)‖ ^ 2 + v)
  refine ⟨![s * u, s * (1 - u), (1 - s) * u, (1 - s) * (1 - u)], s * (1 - s) * (x1 - x0) ^ 2 + u * (1 - u) * (z1 - z0) ^ 2, fun i => ?_, by positivity, ?_, fun y p q => ?_⟩
  --> i : Fin 4  ⊢ 0 ≤ ![s * u, s * (1 - u), (1 - s) * u, (1 - s) * (1 - u)] i
  · fin_cases i <;> exact mul_nonneg ‹_› ‹_›
  --> ⊢ 4 * (s * (1 - s) * (x1 - x0) ^ 2 + u * (1 - u) * (z1 - z0) ^ 2) ≤ (x1 - x0) ^ 2 + (z1 - z0) ^ 2
  · linarith [sq_nonneg ((2 * s - 1) * (x1 - x0)), sq_nonneg ((2 * u - 1) * (z1 - z0))]
  --> y : Space;  p q : ℝ
  --> ⊢ ∑ i, ![s * u, s * (1 - u), (1 - s) * u, (1 - s) * (1 - u)] i * … = p + q * (… + (s * (1 - s) * (x1 - x0) ^ 2 + u * (1 - u) * (z1 - z0) ^ 2))
  · simp only [nsq]; simp [Fin.sum_univ_four, P3]; ring
theorem rigid (u v : Space) : ∃ (Q : Space ≃ₗᵢ[ℝ] Space) (x z : ℝ), 0 ≤ x ∧ Q u = P3 0 ‖u‖ ∧ Q v = P3 x z := by
  have n {a b : Space} (h : ‖a‖ ^ 2 = ‖b‖ ^ 2) : ‖a‖ = ‖b‖ := (sq_eq_sq₀ (norm_nonneg _) (norm_nonneg _)).1 h
  obtain ⟨Q, h⟩ : ∃ Q : Space ≃ₗᵢ[ℝ] Space, Q u = P3 0 ‖u‖ := ⟨_, Submodule.reflection_sub (n (by rw [nsq (P3 _ _)]; /-> ⊢ ‖u‖ ^ 2 = (P3 0 ‖u‖).ofLp 0 ^ 2 + (P3 0 ‖u‖).ofLp 1 ^ 2 + (P3 0 ‖u‖).ofLp 2 ^ 2 -/ simp [P3]))⟩
  have K (a b c : Space) (h : inner ℝ (a - b) c = 0) (k : ‖a‖ = ‖b‖) : ∃ T : Space ≃ₗᵢ[ℝ] Space, T a = b ∧ T c = c :=
    ⟨_, Submodule.reflection_sub k, Submodule.reflection_mem_subspace_eq_self (Submodule.mem_orthogonal_singleton_iff_inner_right.2 h)⟩
  refine (K (Q v) (P3 √(Q v 0 ^ 2 + Q v 1 ^ 2) (Q v 2)) (P3 0 ‖u‖) ?_ (n ?_)).elim fun T t => ⟨Q.trans T, √(Q v 0 ^ 2 + Q v 1 ^ 2), Q v 2, sqrt_nonneg _, by rw [LinearIsometryEquiv.trans_apply, h, t.2], by rw [LinearIsometryEquiv.trans_apply, t.1]⟩
  --> ⊢ inner ℝ (Q v - P3 (√((Q v).ofLp 0 ^ 2 + (Q v).ofLp 1 ^ 2)) ((Q v).ofLp 2)) (P3 0 ‖u‖) = 0
  · simp [PiLp.inner_apply, Fin.sum_univ_three, P3]
  --> ⊢ ‖Q v‖ ^ 2 = ‖P3 (√((Q v).ofLp 0 ^ 2 + (Q v).ofLp 1 ^ 2)) ((Q v).ofLp 2)‖ ^ 2
  · rw [nsq, nsq]; /-> ⊢ (Q v).ofLp 0 ^ 2 + (Q v).ofLp 1 ^ 2 + (Q v).ofLp 2 ^ 2 = (P3 … ((Q v).ofLp 2)).ofLp 0 ^ 2 + (P3 (√((Q v).ofLp 0 ^ 2 + (Q v).ofLp 1 ^ 2)) ((Q v).ofLp 2)).ofLp 1 ^ 2 + (P3 (√((Q v).ofLp 0 ^ 2 + (Q v).ofLp 1 ^ 2)) ((Q v).ofLp 2)).ofLp 2 ^ 2 -/ simp [P3, sq_sqrt (show 0 ≤ Q v 0 ^ 2 + Q v 1 ^ 2 by positivity)]
theorem between {A B e d1 d2 e1 e2 d : ℝ} (e0 : 0 ≤ e) (p1 : 0 ≤ e1 + e) (p2 : 0 ≤ e2 + e) (l1 : d1 ≤ d) (l2 : d ≤ d2) (h1 : e1 * d1 ^ 2 ≤ A + B * d1) (h2 : e2 * d2 ^ 2 ≤ A + B * d2)
    (h : (d2 - d1) * √e ≤ d1 * √(e1 + e) + d2 * √(e2 + e)) : -e * d ^ 2 ≤ A + B * d := by
  have k := pow_le_pow_left₀ (mul_nonneg (by linarith) (sqrt_nonneg _)) h 2
  --> k : ((d2 - d1) * √e) ^ 2 ≤ (d1 * √(e1 + e) + d2 * √(e2 + e)) ^ 2
  obtain ⟨s, s0, s1, rfl⟩ := seg l1 l2
  --> s : ℝ;  s0 : 0 ≤ s;  s1 : 0 ≤ 1 - s;  l1 : d1 ≤ s * d1 + (1 - s) * d2
  --> l2 : s * d1 + (1 - s) * d2 ≤ d2  ⊢ -e * (s * d1 + (1 - s) * d2) ^ 2 ≤ A + B * (s * d1 + (1 - s) * d2)
  rw [mul_pow, sq_sqrt e0] at k
  --> k : (d2 - d1) ^ 2 * e ≤ (d1 * √(e1 + e) + d2 * √(e2 + e)) ^ 2
  have a : (d1 * √(e1 + e)) ^ 2 ≤ A + B * d1 + e * d1 ^ 2 := by rw [mul_pow, sq_sqrt p1]; /-> ⊢ d1 ^ 2 * (e1 + e) ≤ A + B * d1 + e * d1 ^ 2 -/ linarith
  have b : (d2 * √(e2 + e)) ^ 2 ≤ A + B * d2 + e * d2 ^ 2 := by rw [mul_pow, sq_sqrt p2]; /-> ⊢ d2 ^ 2 * (e2 + e) ≤ A + B * d2 + e * d2 ^ 2 -/ linarith
  generalize d1 * √(e1 + e) = α at *
  --> α : ℝ;  h : (d2 - d1) * √e ≤ α + d2 * √(e2 + e);  k : (d2 - d1) ^ 2 * e ≤ (α + d2 * √(e2 + e)) ^ 2
  --> a : α ^ 2 ≤ A + B * d1 + e * d1 ^ 2
  generalize d2 * √(e2 + e) = β at *
  --> β : ℝ;  b : β ^ 2 ≤ A + B * d2 + e * d2 ^ 2;  h : (d2 - d1) * √e ≤ α + β
  --> k : (d2 - d1) ^ 2 * e ≤ (α + β) ^ 2
  linarith [mul_le_mul_of_nonneg_left a s0, mul_le_mul_of_nonneg_left b s1, mul_le_mul_of_nonneg_left k (mul_nonneg s0 s1), sq_nonneg (s * α - (1 - s) * β)]
end LB
end
end

-- Module Cel
section
noncomputable section
namespace LB
open QM Numerics Real Finset MeasureTheory
def SW (Z sg : ℝ) (C y : Space) : ℝ := Z * sr sg (‖y - C‖ ^ 2)
theorem weight_SW (Z) {sg : ℝ} (h : 0 < sg) (C) : Weight (SW Z sg C) := by
  have : Weight fun y : Space => sr sg (‖y - C‖ ^ 2) := Weight.mono (Hardy.weight C).1 (Measurable.aestronglyMeasurable ((sr_meas h).comp (by fun_prop))) fun x => by
    --> x : Space  ⊢ |sr sg (‖x - C‖ ^ 2)| ≤ 1 / ‖x - C‖
    rw [abs_of_nonneg (sr_nn ..)]; /-> ⊢ sr sg (‖x - C‖ ^ 2) ≤ 1 / ‖x - C‖ -/ exact sr_le _ (norm_nonneg _)
  exact this.const_mul Z
theorem HI.lea {α : Type} [MeasureSpace α] {f g : α → ℝ} {u v} (h : HI f u) (k : HI g v) (l : ∀ᵐ x, f x ≤ g x) : u ≤ v := by
  rw [← h.2, ← k.2]; exact integral_mono_ae h.1 k.1 l
theorem hi_w {W u : Space → ℝ} (w : Weight W) (t : Test u) : HI (fun y => W y * u y ^ 2) (∫ y, W y * u y ^ 2) := ⟨by fun_prop, rfl⟩
theorem Good.up {k W C D} (g : Good k W C) (h : C ≤ D) : Good k W D := ⟨g.1, fun χ a ψ b c d => by linarith [g.2 χ a ψ b c d]⟩
theorem atomF (F : Low.Facts) {a} (h : a < nA) : Maj a ∧ EpsB a := by
  obtain ⟨_, m, r⟩ := F.1 a h
  --> left✝ : potOK a = 1;  m : majOK a = 1;  r : ricOK a = 1
  exact ⟨maj m, epsB (F.2.2.1 a h) r (maj m)⟩
theorem heavy (F : Low.Facts) {a} (h : heavyOK a = 1) {C y : Space} (n : y ≠ C) : SW (aZ a) (aSg a) C y - aTh a / 8 * (1 / ‖y - C‖ ^ 2) ≤ Wp a C y - aCr a := by
  obtain ⟨ha, k, h0, _⟩ := ite10.1 h
  --> ha : a < nA;  k : aNK a = 0;  h0 : aH a = 0;  right✝ : 1.25 < aSg a
  have r := norm_sub_pos_iff.2 n
  --> r : 0 < ‖y - C‖
  have := pot (F.1 a ha).1 (D := 0) (F := fun _ => 0) r r (by norm_num) (fun j => by simp [spl, k]) (by simp)
  --> this : aZ a * sr (aSg a) (‖y - C‖ ^ 2) - aTh a / (8 * ‖y - C‖ ^ 2) + aSig a / 2 * (0 + 0 ^ 2 - 2 * 0 / ‖y - C‖) + (1 - rexp (-2 * 0)) * 0 ≤ rexp (-2 * 0) * (Gs a (‖y - C‖ ^ 2) - aCr a)
  have e s : Gs a s = aW a s := by simp [Gs, aW, aGc, h0]
  simp only [mul_zero, exp_zero, e] at this
  --> this : … + aSig a / 2 * (0 + 0 ^ 2 - 0 / ‖y - C‖) + 0 ≤ 1 * (aW a (‖y - C‖ ^ 2) - aCr a)
  rw [SW, Wp_eq]; /-> ⊢ aZ a * sr (aSg a) (‖y - C‖ ^ 2) - aTh a / 8 * (1 / ‖y - C‖ ^ 2) ≤ aW a (‖y - C‖ ^ 2) - aCr a -/ linear_combination this
def WG (c a : ℕ) (R y : Space) : ℝ := Wp (cA c 0) (P3 0 0) y + Wp (cA c 1) (P3 0 (cD c)) y + Gs a (‖y - R‖ ^ 2) - aSig a / 8
theorem weight_WG (c a R) : Weight (WG c a R) := (((weight_Wp ..).add (weight_Wp ..)).add (show Tempered (gs (aNW a) (aGc a) (aWe a) R) from temp_gs (aWe_nn a) ..).weight).sub (Weight.const _)
def WT (c : ℕ) (R y : Space) : ℝ := SW (aZ (cA c 0)) (aSg (cA c 0)) (P3 0 0) y + SW (aZ (cA c 1)) (aSg (cA c 1)) (P3 0 (cD c)) y + SW 1 5 R y - cK c
def PH (c : ℕ) (R : Space) : ℝ := SW (aZ (cA c 0)) (aSg (cA c 0) - 1.25) R (P3 0 0) + SW (aZ (cA c 1)) (aSg (cA c 1) - 1.25) R (P3 0 (cD c)) - cE c
theorem bar_le {c a d0 d1} (h : barOK c a d0 d1 = 1) {A B R y : Space} (h0 : d0 ≤ ‖R - A‖) (h1 : d1 ≤ ‖R - B‖) (l : ‖y - R‖ < aR0 a) : Wp (cA c 0) A y + Wp (cA c 1) B y - aSig a / 8 + aCr a ≤ wbar a ‖y - R‖ := by
  have p := (norm_nonneg _).trans_lt l
  --> p : 0 < aR0 a
  have h := (ite10.1 h).resolve_left p.not_ge
  --> h : ∀ j < 128, aW (cA c 0) (max (d0 - aR0 a * ↑(j + 1) / 128) 0 ^ 2) + aW (cA c 1) (max (d1 - aR0 a * ↑(j + 1) / 128) 0 ^ 2) ≤ wbar a (aR0 a * ↑j / 128) + aSig a / 8 - aCr a
  rcases cover (fun j => aR0 a * j / 128) (r := ‖y - R‖) (by simp) 128 with c | ⟨j, hj, u, v⟩
  --> h✝ : barOK c✝ a d0 d1 = 1;  h : ∀ j < 128, aW (cA c✝ 0) … + aW (cA c✝ 1) … ≤ …
  --> c : aR0 a * ↑128 / 128 ≤ ‖y - R‖
  --> ⊢ Wp (cA c✝ 0) A y + Wp (cA c✝ 1) B y - aSig a / 8 + aCr a ≤ wbar a ‖y - R‖
  · push_cast at c; /-> c : aR0 a * 128 / 128 ≤ ‖y - R‖ -/ linarith
  --> j : ℕ;  hj : j < 128;  u : aR0 a * ↑j / 128 ≤ ‖y - R‖;  v : ‖y - R‖ ≤ aR0 a * ↑(j + 1) / 128
  have k (b) {d} {C : Space} (h : d ≤ ‖R - C‖) : Wp b C y ≤ aW b (max (d - aR0 a * ((j + 1 : ℕ) : ℝ) / 128) 0 ^ 2) :=
    aW_anti b (pow_le_pow_left₀ (le_max_right ..) (max_le (by linarith [norm_sub_le_norm_sub_add_norm_sub R y C, norm_sub_rev R y]) (norm_nonneg _)) 2)
  linarith [h j hj, k (cA c 0) h0, k (cA c 1) h1, wbar_mono a (by positivity) u]
theorem pseudo (F : Low.Facts) {g R C d0 d1} (hg : g < nG) (G : Good (aSig (gA g)) (WG (gC g) (gA g) R) C) (b : barOK (gC g) (gA g) d0 d1 = 1) (h0 : d0 ≤ ‖R - P3 0 0‖) (h1 : d1 ≤ ‖R - P3 0 (cD (gC g))‖) :
    Good 1 (WT (gC g) R) (C + 10 * max (k0 (gC g) (gA g) - cK (gC g)) 0) := by
  obtain ⟨hc, ha, z, sg, th⟩ := F.2.2.2.2.2.2.1 g hg
  --> hc : gC g < nC;  ha : gA g < nA;  z : aZ0 (gA g) = 1;  sg : aSg0 (gA g) = 100
  --> th : aSig (gA g) + aTh (gA g) + aTh (cA (gC g) 0) + aTh (cA (gC g) 1) ≤ 1
  generalize gC g = c at *
  --> c : ℕ;  G : Good (aSig (gA g)) (WG c (gA g) R) C;  b : barOK c (gA g) d0 d1 = 1
  --> h1 : d1 ≤ ‖R - P3 0 (cD c)‖;  hc : c < nC
  --> th : aSig (gA g) + aTh (gA g) + aTh (cA c 0) + aTh (cA c 1) ≤ 1
  --> ⊢ Good 1 (WT c R) (C + 10 * max (k0 c (gA g) - cK c) 0)
  generalize gA g = a at *
  --> a : ℕ;  ha : a < nA;  z : aZ0 a = 1;  sg : aSg0 a = 100;  G : Good (aSig a) (WG c a R) C
  --> b : barOK c a d0 d1 = 1;  th : aSig a + aTh a + aTh (cA c 0) + aTh (cA c 1) ≤ 1
  --> ⊢ Good 1 (WT c R) (C + 10 * max (k0 c a - cK c) 0)
  obtain ⟨v0, v1, _⟩ := F.2.2.2.2.2.1 c hc
  --> v0 : heavyOK (cA c 0) = 1;  v1 : heavyOK (cA c 1) = 1
  --> right✝ : farOK c (cFar c) = 1 ∧ rootOK c (cRoot c) = 1
  have w : Weight (WT c R) := (((weight_SW _ (aSg_pos _) _).add (weight_SW _ (aSg_pos _) _)).add (weight_SW _ (by norm_num) _)).sub (Weight.const _)
  refine Good.glue (ι := Unit) (fun _ => G) (fun _ => 1) (fun _ => pc a R) (max (k0 c a - cK c) 0) w (by simp) (fun _ => ⟨pc_s a R, pc_b a R⟩) (le_max_right ..)
    (fun x y => by simpa using mul_le_one₀ (pc_b a R x) (sq_nonneg _) (pc_b a R y)) (by simp) fun u t => ?_
  --> u : Space → ℝ;  t : Test u
  --> ⊢ (∑ a_1, 1 * E1 (aSig a) (WG c a R) fun y => pc a R y * u y) ≤ E1 1 (WT c R) u + max (k0 c a - cK c) 0 * ∫ (y : Space), u y ^ 2
  have m := le_max_left (k0 c a - cK c) 0
  --> m : k0 c a - cK c ≤ max (k0 c a - cK c) 0
  generalize max (k0 c a - cK c) 0 = δ at *
  --> δ : ℝ;  m : k0 c a - cK c ≤ δ
  --> ⊢ (∑ a_1, 1 * E1 (aSig a) (WG c a R) fun y => pc a R y * u y) ≤ E1 1 (WT c R) u + δ * ∫ (y : Space), u y ^ 2
  have H b C := (hi_w (Hardy.weight C).2 t).mul (aTh b / 8)
  --> H : ∀ (b : ℕ) (C : Space), HI (fun x => aTh b / 8 * (1 / ‖x - C‖ ^ 2 * u x ^ 2)) (aTh b / 8 * ∫ (y : Space), 1 / ‖y - C‖ ^ 2 * u y ^ 2)
  have Y b C := mul_le_mul_of_nonneg_left (hardy t C) (show 0 ≤ aTh b from abs_nonneg _)
  --> Y : ∀ (b : ℕ) (C : Space), aTh b * ∫ (x : Space), 1 / ‖x - C‖ ^ 2 * u x ^ 2 ≤ aTh b * (4 * ∫ (x : Space), gradSq u x)
  have I := (((hi_test ((test_sq t).smooth_mul (pV_s a R))).mul (aSig a / 2)).add (hi_w w t)).lea
    (((((H (cA c 0) (P3 0 0)).add (H (cA c 1) (P3 0 (cD c)))).add (H a R)).add (hi_w G.1 (t.smooth_mul (pc_s a R)))).add ((hi_test (test_sq t)).mul δ)) (by
      --> ⊢ ∀ᵐ (x : Space), aSig a / 2 * (pV a R x * u x ^ 2) + WT c R x * u x ^ 2 ≤ aTh (cA c 0) / 8 * (1 / ‖x - P3 0 0‖ ^ 2 * u x ^ 2) + aTh (cA c 1) / 8 * (1 / ‖x - P3 0 (cD c)‖ ^ 2 * u x ^ 2) + aTh a / 8 * (1 / ‖x - R‖ ^ 2 * u x ^ 2) + WG c a R x * (pc a R x * u x) ^ 2 + δ * u x ^ 2
      filter_upwards [Measure.ae_ne volume (P3 0 0), Measure.ae_ne volume (P3 0 (cD c)), Measure.ae_ne volume R] with y n0 n1 n2
      --> y : Space;  n0 : y ≠ P3 0 0;  n1 : y ≠ P3 0 (cD c);  n2 : y ≠ R
      --> ⊢ aSig a / 2 * (pV a R y * u y ^ 2) + WT c R y * u y ^ 2 ≤ aTh (cA c 0) / 8 * (1 / ‖y - P3 0 0‖ ^ 2 * u y ^ 2) + aTh (cA c 1) / 8 * (1 / ‖y - P3 0 (cD c)‖ ^ 2 * u y ^ 2) + aTh a / 8 * (1 / ‖y - R‖ ^ 2 * u y ^ 2) + WG c a R y * (pc a R y * u y) ^ 2 + δ * u y ^ 2
      have p := pot (F.1 a ha).1 (F := fun k => FF a k (rho R y)) (norm_sub_pos_iff.2 n2) (rho_pos R y) (rho_b R y).2 (fun k => FF_b a k (rho_b R y).1 (rho_b R y).2) fun _ l => bar_le b h0 h1 l
      --> p : aZ a * sr (aSg a) (‖y - R‖ ^ 2) - aTh a / (8 * ‖y - R‖ ^ 2) + aSig a / 2 * (FF a 1 (rho R y) + FF a 2 (rho R y) ^ 2 - 2 * FF a 2 (rho R y) / rho R y) + (1 - rexp (-2 * FF a 3 (rho R y))) * (Wp (cA c 0) (P3 0 0) y + Wp (cA c 1) (P3 0 (cD c)) y - aSig a / 8 + aCr a) ≤ rexp (-2 * FF a 3 (rho R y)) * (Gs a (‖y - R‖ ^ 2) - aCr a)
      rw [show aZ a = 1 by simp [aZ, z], show aSg a = 5 by norm_num [aSg, sg], ← pc_sq] at p
      --> p : 1 * sr 5 (‖y - R‖ ^ 2) - aTh a / (8 * ‖y - R‖ ^ 2) + … + (1 - pc a R y ^ 2) * … ≤ pc a R y ^ 2 * (Gs a (‖y - R‖ ^ 2) - aCr a)
      have := mul_le_mul_of_nonneg_right (add_le_add (add_le_add (add_le_add (heavy F v0 n0) (heavy F v1 n1)) p) m) (sq_nonneg (u y))
      simp only [WT, WG, pV, SW, k0] at this ⊢
      --> ⊢ aSig a / 2 * ((FF a 1 (rho R y) + FF a 2 (rho R y) ^ 2 - 2 * FF a 2 (rho R y) / rho R y) * u y ^ 2) + (aZ (cA c 0) * sr (aSg (cA c 0)) (‖y - P3 0 0‖ ^ 2) + aZ (cA c 1) * sr (aSg (cA c 1)) (‖y - P3 0 (cD c)‖ ^ 2) + 1 * sr 5 (‖y - R‖ ^ 2) - cK c) * u y ^ 2 ≤ … + (Wp (cA c 0) (P3 0 0) y + Wp (cA c 1) (P3 0 (cD c)) y + Gs a (‖y - R‖ ^ 2) - aSig a / 8) * (pc a R y * u y) ^ 2 + δ * u y ^ 2
      linear_combination this)
  --> I : (aSig a / 2 * ∫ (y : Space), pV a R y * u y ^ 2) + ∫ (y : Space), WT c R y * u y ^ 2 ≤ ((((aTh (cA c 0) / 8 * ∫ (y : Space), 1 / ‖y - P3 0 0‖ ^ 2 * u y ^ 2) + aTh (cA c 1) / 8 * ∫ (y : Space), 1 / ‖y - P3 0 (cD c)‖ ^ 2 * u y ^ 2) + aTh a / 8 * ∫ (y : Space), 1 / ‖y - R‖ ^ 2 * u y ^ 2) + ∫ (y : Space), WG c a R y * (pc a R y * u y) ^ 2) + δ * ∫ (y : Space), u y ^ 2
  have K := mul_le_mul_of_nonneg_left (pc_kin a R t) (show 0 ≤ aSig a from abs_nonneg _)
  --> K : aSig a * ∫ (y : Space), gradSq (fun y => pc a R y * u y) y ≤ aSig a * ((∫ (y : Space), gradSq u y) + ∫ (y : Space), pV a R y * u y ^ 2)
  have N := mul_le_mul_of_nonneg_right th (show 0 ≤ ∫ y, gradSq u y from integral_nonneg fun y => by unfold gradSq; /-> y : Space  ⊢ 0 y ≤ ∑ k, pd (unit k) u y ^ 2 -/ positivity)
  --> N : (aSig a + aTh a + aTh (cA c 0) + aTh (cA c 1)) * ∫ (y : Space), gradSq u y ≤ 1 * ∫ (y : Space), gradSq u y
  simp only [Fintype.sum_unique, E1]
  --> ⊢ 1 * ((aSig a / 2 * ∫ (y : Space), gradSq (fun y => pc a R y * u y) y) - ∫ (y : Space), WG c a R y * (pc a R y * u y) ^ 2) ≤ ((1 / 2 * ∫ (y : Space), gradSq u y) - ∫ (y : Space), WT c R y * u y ^ 2) + δ * ∫ (y : Space), u y ^ 2
  linarith [Y (cA c 0) (P3 0 0), Y (cA c 1) (P3 0 (cD c)), Y a R]
theorem vtxF (F : Low.Facts) {g v} (hg : g < nG) (hv : v < gNV g) : Good (aSig (gA g)) (fun y => Wall (gC g) (gA g) (P3 (gX g (vX (gV0 g + v))) (gZ g (vZ (gV0 g + v)))) y - aSig (gA g) / 8) (vC (gV0 g + v) + cC (gC g)) := by
  obtain ⟨hc, ha, _⟩ := F.2.2.2.2.2.2.1 g hg
  --> hc : gC g < nC;  ha : gA g < nA
  --> right✝ : aZ0 (gA g) = 1 ∧ aSg0 (gA g) = 100 ∧ aSig (gA g) + aTh (gA g) + aTh (cA (gC g) 0) + aTh (cA (gC g) 1) ≤ 1
  obtain ⟨v0, v1, _⟩ := F.2.2.2.2.2.1 _ hc
  --> v0 : heavyOK (cA (gC g) 0) = 1;  v1 : heavyOK (cA (gC g) 1) = 1
  --> right✝ : farOK (gC g) (cFar (gC g)) = 1 ∧ rootOK (gC g) (cRoot (gC g)) = 1
  exact good_vtx F hc (vertex (F.2.2.2.2.2.2.2.2.2.1 _ hc) hg rfl hv (atomF F (ite10.1 v0).1) (atomF F (ite10.1 v1).1) (atomF F ha))
theorem Good.mix {ι : Type} [Fintype ι] {k C' : ℝ} {C : ι → ℝ} {W : ι → Space → ℝ} {W'} (g : ∀ a, Good k (W a) (C a)) (t : ι → ℝ) (w : Weight W') (ht : ∀ a, 0 ≤ t a) (t1 : ∑ a, t a = 1)
    (h0 : ∑ a, t a * C a ≤ C') (h : ∀ y, W' y ≤ ∑ a, t a * W a y) : Good k W' C' := by
  refine Good.glue g t (fun _ _ => 1) 0 w ht (fun _ => Cut.one) le_rfl (by simp [t1]) (by simpa) fun u tu => ?_
  --> u : Space → ℝ;  tu : Test u
  --> ⊢ (∑ a, t a * E1 k (W a) fun y => 1 * u y) ≤ E1 k W' u + 0 * ∫ (y : Space), u y ^ 2
  simp only [one_mul, zero_mul, add_zero]
  --> ⊢ (∑ x, t x * E1 k (W x) fun y => u y) ≤ E1 k W' u
  refine (HI.sum univ fun a => (hi_E1 k (g a).1 tu).mul (t a)).le (hi_E1 k w tu) fun y => ?_
  --> y : Space  ⊢ ∑ i, t i * (k / 2 * gradSq u y - W i y * u y ^ 2) ≤ k / 2 * gradSq u y - W' y * u y ^ 2
  simp only [mul_sub, sum_sub_distrib, ← mul_assoc, ← sum_mul, t1]
  --> ⊢ 1 * (k / 2) * gradSq u y - (∑ i, t i * W i y) * u y ^ 2 ≤ k / 2 * gradSq u y - W' y * u y ^ 2
  linarith [mul_le_mul_of_nonneg_right (h y) (sq_nonneg (u y))]
theorem near_le {i x z} (x0 : 0 ≤ x) (a : nR i 0 ≤ x) (c : nR i 2 ≤ z) (d : z ≤ nR i 3) (w) : near i w ≤ ‖P3 x z - P3 0 w‖ := by
  refine sqrt_le_iff.2 ⟨norm_nonneg _, ?_⟩
  --> ⊢ max (nR i 0) 0 ^ 2 + max (max (nR i 2 - w) (w - nR i 3)) 0 ^ 2 ≤ ‖P3 x z - P3 0 w‖ ^ 2
  rw [nP3, sub_zero, ← sq_abs (z - w)]
  --> ⊢ max (nR i 0) 0 ^ 2 + max (max (nR i 2 - w) (w - nR i 3)) 0 ^ 2 ≤ x ^ 2 + |z - w| ^ 2
  exact add_le_add (pow_le_pow_left₀ (le_max_right ..) (max_le a x0) 2) (pow_le_pow_left₀ (le_max_right ..) (max_le (max_le (by linarith [le_abs_self (z - w)]) (by linarith [neg_abs_le (z - w)])) (abs_nonneg _)) 2)
theorem leaf (F : Low.Facts) {i g x z} (h : leafOK i g = 1) (x0 : 0 ≤ x) (a : nR i 0 ≤ x) (b : x ≤ nR i 1) (c : nR i 2 ≤ z) (d : z ≤ nR i 3) (n0 : P3 0 0 ≠ P3 x z) (n1 : P3 0 (cD (nCf i)) ≠ P3 x z) :
    Good 1 (WT (nCf i) (P3 x z)) (PH (nCf i) (P3 x z)) := by
  obtain ⟨hg, e, s0, s1, hh, bar, c0, c1, c2, c3⟩ := ite10.1 h
  --> hg : g < nG;  e : gC g = nCf i;  s0 : 0 < nR i 4;  s1 : 0 < nR i 5
  --> hh : (nR i 1 - nR i 0) ^ 2 + (nR i 3 - nR i 2) ^ 2 ≤ 2 * aH (gA g) ^ 2
  --> bar : barOK (gC g) (gA g) (near i 0) (near i (cD (gC g))) = 1
  --> c0 : cornerOK i g (nI i 0) (nR i 0) (nR i 2) = 1;  c1 : cornerOK i g (nI i 1) (nR i 0) (nR i 3) = 1
  --> c2 : cornerOK i g (nI i 2) (nR i 1) (nR i 2) = 1;  c3 : cornerOK i g (nI i 3) (nR i 1) (nR i 3) = 1
  rw [← e] at n1 ⊢
  --> n1 : P3 0 (cD (gC g)) ≠ P3 x z  ⊢ Good 1 (WT (gC g) (P3 x z)) (PH (gC g) (P3 x z))
  obtain ⟨v0, v1, _⟩ := F.2.2.2.2.2.1 _ (F.2.2.2.2.2.2.1 g hg).1
  --> v0 : heavyOK (cA (gC g) 0) = 1;  v1 : heavyOK (cA (gC g) 1) = 1
  --> right✝ : farOK (gC g) (cFar (gC g)) = 1 ∧ rootOK (gC g) (cRoot (gC g)) = 1
  obtain ⟨t, v, t0, vp, vl, E⟩ := bilin a b c d
  --> t : Fin 4 → ℝ;  v : ℝ;  t0 : ∀ (i : Fin 4), 0 ≤ t i;  vp : 0 ≤ v
  --> vl : 4 * v ≤ (nR i 1 - nR i 0) ^ 2 + (nR i 3 - nR i 2) ^ 2
  --> E : ∀ (y : Space) (p q : ℝ), ∑ i_1, t i_1 * (p + q * ‖y - P3 (![nR i 0, nR i 0, nR i 1, nR i 1] i_1) (![nR i 2, nR i 3, nR i 2, nR i 3] i_1)‖ ^ 2) = p + q * (‖y - P3 x z‖ ^ 2 + v)
  let tn (s : ℕ) (r : ℝ) (C V : Space) := aZ (cA (gC g) s) * srTan (aSg (cA (gC g) s) - 1.25) r (‖C - V‖ ^ 2)
  let δ := 10 * max (k0 (gC g) (gA g) - cK (gC g)) 0
  let P (V : Space) := Good (aSig (gA g)) (fun y => Wall (gC g) (gA g) V y - aSig (gA g) / 8) (tn 0 (nR i 4) (P3 0 0) V + tn 1 (nR i 5) (P3 0 (cD (gC g))) V + (-cE (gC g) - δ))
  have K {v x z} (h : cornerOK i g v x z = 1) : P (P3 x z) := by
    obtain ⟨hv, ex, ez, l⟩ := ite10.1 h
    --> hv : v < gNV g;  ex : gX g (vX (gV0 g + v)) = x;  ez : gZ g (vZ (gV0 g + v)) = z
    --> l : vTot g v + cE (gC g) ≤ aZ (cA (gC g) 0) * srTan (aSg (cA (gC g) 0) - 1.25) (nR i 4) (x ^ 2 + z ^ 2) + aZ (cA (gC g) 1) * srTan (aSg (cA (gC g) 1) - 1.25) (nR i 5) (x ^ 2 + (z - cD (gC g)) ^ 2)
    have := vtxF F hg hv
    --> this : Good (aSig (gA g)) (fun y => Wall (gC g) (gA g) (P3 (gX g (vX (gV0 g + v))) (gZ g (vZ (gV0 g + v)))) y - aSig (gA g) / 8) (vC (gV0 g + v) + cC (gC g))
    rw [ex, ez] at this
    --> this : Good (aSig (gA g)) (fun y => Wall (gC g) (gA g) (P3 x z) y - aSig (gA g) / 8) (vC (gV0 g + v) + cC (gC g))
    refine this.up ?_
    --> ⊢ vC (gV0 g + v) + cC (gC g) ≤ tn 0 (nR i 4) (P3 0 0) (P3 x z) + tn 1 (nR i 5) (P3 0 (cD (gC g))) (P3 x z) + (-cE (gC g) - δ)
    simp only [tn, δ]; rw [norm_sub_rev, nP3, norm_sub_rev, nP3]; simp only [sub_zero]; unfold vTot at l; /-> l : vC (gV0 g + v) + cC (gC g) + 10 * max (k0 (gC g) (gA g) - cK (gC g)) 0 + cE (gC g) ≤ …  ⊢ vC (gV0 g + v) + cC (gC g) ≤ aZ (cA (gC g) 0) * srTan (aSg (cA (gC g) 0) - 1.25) (nR i 4) (x ^ 2 + z ^ 2) + aZ (cA (gC g) 1) * srTan (aSg (cA (gC g) 1) - 1.25) (nR i 5) (x ^ 2 + (z - cD (gC g)) ^ 2) + (-cE (gC g) - 10 * max (k0 (gC g) (gA g) - cK (gC g)) 0) -/ linarith
  have G (j : Fin 4) : P (P3 (![nR i 0, nR i 0, nR i 1, nR i 1] j) (![nR i 2, nR i 3, nR i 2, nR i 3] j)) := by
    fin_cases j; /-> ⊢ P (P3 (![nR i 0, nR i 0, nR i 1, nR i 1] ((fun i => i) ⟨0, ⋯⟩)) (![nR i 2, nR i 3, nR i 2, nR i 3] ((fun i => i) ⟨0, ⋯⟩))) -/ exacts [K c0, K c1, K c2, K c3]
  generalize ![nR i 0, nR i 0, nR i 1, nR i 1] = X at *
  --> X : Fin (Nat.succ 0).succ.succ.succ → ℝ
  --> E : ∀ (y : Space) (p q : ℝ), ∑ i_1, t i_1 * (p + q * ‖y - P3 (X i_1) …‖ ^ 2) = p + q * (‖y - P3 x z‖ ^ 2 + v)
  --> G : ∀ (j : Fin 4), P (P3 (X j) (![nR i 2, nR i 3, nR i 2, nR i 3] j))
  generalize ![nR i 2, nR i 3, nR i 2, nR i 3] = Z at *
  --> Z : Fin (Nat.succ 0).succ.succ.succ → ℝ
  --> E : ∀ (y : Space) (p q : ℝ), ∑ i, t i * (p + q * ‖y - P3 (X i) (Z i)‖ ^ 2) = p + q * (‖y - P3 x z‖ ^ 2 + v)
  --> G : ∀ (j : Fin 4), P (P3 (X j) (Z j))
  have t1 : ∑ j, t j = 1 := by simpa using E 0 1 0
  refine (pseudo F hg (C := PH (gC g) (P3 x z) - δ) (Good.mix G t (weight_WG ..) t0 t1 ?_ fun y => ?_) bar (near_le x0 a c d _) (near_le x0 a c d _)).up (by simp [δ])
  --> ⊢ ∑ a, t a * (tn 0 (nR i 4) (P3 0 0) (P3 (X a) (Z a)) + tn 1 (nR i 5) (P3 0 (cD (gC g))) (P3 (X a) (Z a)) + (-cE (gC g) - δ)) ≤ PH (gC g) (P3 x z) - δ
  · have T {s r C} (hv : heavyOK (cA (gC g) s) = 1) (r0 : 0 < r) (n : C ≠ P3 x z) : ∑ j, t j * tn s r C (P3 (X j) (Z j)) ≤ SW (aZ (cA (gC g) s)) (aSg (cA (gC g) s) - 1.25) (P3 x z) C := by
      have g0 := sub_pos.2 (ite10.1 hv).2.2.2
      --> g0 : 0 < aSg (cA (gC g) s) - 1.25
      have p := norm_sub_pos_iff.2 n
      --> p : 0 < ‖C - P3 x z‖
      obtain ⟨α, β, e⟩ : ∃ α β, ∀ u, aZ (cA (gC g) s) * srTan (aSg (cA (gC g) s) - 1.25) r u = α + β * u :=
        ⟨aZ (cA (gC g) s) * srTan (aSg (cA (gC g) s) - 1.25) r 0, aZ (cA (gC g) s) * (srTan (aSg (cA (gC g) s) - 1.25) r 1 - srTan (aSg (cA (gC g) s) - 1.25) r 0), fun u => by unfold srTan; /-> u : ℝ  ⊢ (long) -/ ring⟩
      simp only [tn, e]; rw [E, ← e]
      --> ⊢ aZ (cA (gC g) s) * srTan (aSg (cA (gC g) s) - 1.25) r (‖C - P3 x z‖ ^ 2 + v) ≤ …
      exact mul_le_mul_of_nonneg_left ((srTan_le g0 r0 (by positivity)).trans (sr_anti g0 (by positivity) (by linarith))) (abs_nonneg _)
    simp only [mul_add, sum_add_distrib, ← sum_mul, t1, PH]
    --> ⊢ ∑ x, t x * tn 0 (nR i 4) (P3 0 0) (P3 (X x) (Z x)) + ∑ x, t x * tn 1 (nR i 5) (P3 0 (cD (gC g))) (P3 (X x) (Z x)) + 1 * (-cE (gC g) - δ) ≤ SW (aZ (cA (gC g) 0)) (aSg (cA (gC g) 0) - 1.25) (P3 x z) (P3 0 0) + SW (aZ (cA (gC g) 1)) (aSg (cA (gC g) 1) - 1.25) (P3 x z) (P3 0 (cD (gC g))) - cE (gC g) - δ
    linarith [T v0 s0 n0, T v1 s1 n1]
  --> y : Space
  --> ⊢ WG (gC g) (gA g) (P3 x z) y ≤ ∑ a, t a * (Wall (gC g) (gA g) (P3 (X a) (Z a)) y - aSig (gA g) / 8)
  · suffices Gs (gA g) (‖y - P3 x z‖ ^ 2) ≤ ∑ j, t j * Wp (gA g) (P3 (X j) (Z j)) y by
      --> this : Gs (gA g) (‖y - P3 x z‖ ^ 2) ≤ ∑ j, t j * Wp (gA g) (P3 (X j) (Z j)) y
      simp only [WG, Wall, mul_add, mul_sub, sum_add_distrib, sum_sub_distrib, ← sum_mul, t1]; /-> ⊢ Wp (cA (gC g) 0) (P3 0 0) y + Wp (cA (gC g) 1) (P3 0 (cD (gC g))) y + Gs (gA g) (‖y - P3 x z‖ ^ 2) - aSig (gA g) / 8 ≤ 1 * Wp (cA (gC g) 0) (P3 0 0) y + 1 * Wp (cA (gC g) 1) (P3 0 (cD (gC g))) y + ∑ x, t x * Wp (gA g) (P3 (X x) (Z x)) y - 1 * (aSig (gA g) / 8) -/ linarith
    simp only [Gs, Wp, gs, mul_sum]; rw [sum_comm]
    --> ⊢ ∑ j ∈ range (aNW (gA g)), aGc (gA g) j * rexp (-aWe (gA g) j * ‖y - P3 x z‖ ^ 2) ≤ ∑ y_1 ∈ range (aNW (gA g)), ∑ x, t x * (aWc (gA g) y_1 * rexp (-aWe (gA g) y_1 * ‖y - P3 (X x) (Z x)‖ ^ 2))
    refine sum_le_sum fun k _ => ?_
    --> k : ℕ;  x✝ : k ∈ range (aNW (gA g))
    --> ⊢ aGc (gA g) k * rexp (-aWe (gA g) k * ‖y - P3 x z‖ ^ 2) ≤ ∑ x, t x * (aWc (gA g) k * rexp (-aWe (gA g) k * ‖y - P3 (X x) (Z x)‖ ^ 2))
    simp only [aGc, mul_left_comm (t _), ← mul_sum, mul_assoc (aWc _ _), ← exp_add]
    --> ⊢ aWc (gA g) k * rexp (-aWe (gA g) k * (aH (gA g) ^ 2 / 2) + -aWe (gA g) k * ‖y - P3 x z‖ ^ 2) ≤ aWc (gA g) k * ∑ i, t i * rexp (-aWe (gA g) k * ‖y - P3 (X i) (Z i)‖ ^ 2)
    refine mul_le_mul_of_nonneg_left ?_ (aWc_nn ..)
    --> ⊢ rexp (-aWe (gA g) k * (aH (gA g) ^ 2 / 2) + -aWe (gA g) k * ‖y - P3 x z‖ ^ 2) ≤ ∑ i, t i * rexp (-aWe (gA g) k * ‖y - P3 (X i) (Z i)‖ ^ 2)
    refine le_trans (exp_le_exp.2 ?_) (convexOn_exp.map_sum_le (t := univ) (p := fun j => -aWe (gA g) k * ‖y - P3 (X j) (Z j)‖ ^ 2) (fun j _ => t0 j) t1 fun _ _ => trivial)
    --> ⊢ -aWe (gA g) k * (aH (gA g) ^ 2 / 2) + -aWe (gA g) k * ‖y - P3 x z‖ ^ 2 ≤ ∑ i, t i • …
    have := E y 0 (-aWe (gA g) k)
    --> this : ∑ i, t i * (0 + -aWe (gA g) k * ‖y - P3 (X i) (Z i)‖ ^ 2) = 0 + -aWe (gA g) k * (‖y - P3 x z‖ ^ 2 + v)
    simp only [zero_add, smul_eq_mul] at this ⊢
    --> this : ∑ x, t x * (-aWe (gA g) k * ‖y - P3 (X x) (Z x)‖ ^ 2) = -aWe (gA g) k * (‖y - P3 x z‖ ^ 2 + v)
    --> ⊢ … ≤ ∑ x, t x * (-aWe (gA g) k * ‖y - P3 (X x) (Z x)‖ ^ 2)
    rw [this]; /-> ⊢ … ≤ -aWe (gA g) k * (‖y - P3 x z‖ ^ 2 + v) -/ linarith [mul_le_mul_of_nonneg_left (vl.trans hh) (aWe_nn (gA g) k)]
theorem far (F : Low.Facts) {c R} (hc : c < nC) (h0 : cL c 0 ≤ ‖R - P3 0 0‖) (h1 : cL c 1 ≤ ‖R - P3 0 (cD c)‖) : Good 1 (WT c R) (PH c R) := by
  have h := ite10.1 (F.2.2.2.2.2.1 c hc).2.2.1
  --> h : cFar c < nG ∧ gC (cFar c) = c ∧ 0 < gNV (cFar c) ∧ aNW (gA (cFar c)) = 1 ∧ barOK c (gA (cFar c)) (cL c 0) (cL c 1) = 1 ∧ vTot (cFar c) 0 + cE c ≤ 0
  generalize cFar c = g at h
  --> g : ℕ
  --> h : g < nG ∧ gC g = c ∧ 0 < gNV g ∧ aNW (gA g) = 1 ∧ barOK c (gA g) (cL c 0) (cL c 1) = 1 ∧ vTot g 0 + cE c ≤ 0
  obtain ⟨hg, rfl, hv, n, b, l⟩ := h
  --> hg : g < nG;  hc : gC g < nC;  h0 : cL (gC g) 0 ≤ ‖R - P3 0 0‖
  --> h1 : cL (gC g) 1 ≤ ‖R - P3 0 (cD (gC g))‖;  hv : 0 < gNV g;  n : aNW (gA g) = 1
  --> b : barOK (gC g) (gA g) (cL (gC g) 0) (cL (gC g) 1) = 1;  l : vTot g 0 + cE (gC g) ≤ 0
  --> ⊢ Good 1 (WT (gC g) R) (PH (gC g) R)
  refine (pseudo F hg (C := vC (gV0 g + 0) + cC (gC g)) (Good.mix (ι := Unit) (fun _ => vtxF F hg hv) (fun _ => 1) (weight_WG ..) (by simp) (by simp) (by simp) fun y => ?_) b h0 h1).up ?_
  --> y : Space
  --> ⊢ WG (gC g) (gA g) R y ≤ ∑ a, 1 * (Wall (gC g) (gA g) (P3 (gX g (vX (gV0 g + 0))) (gZ g (vZ (gV0 g + 0)))) y - aSig (gA g) / 8)
  · have (V : Space) : Wp (gA g) V y = Gs (gA g) (‖y - R‖ ^ 2) := by simp [Wp, gs, Gs, n, aGc, aWe]
    simp [WG, Wall, this]
  --> ⊢ vC (gV0 g + 0) + cC (gC g) + 10 * max (k0 (gC g) (gA g) - cK (gC g)) 0 ≤ PH (gC g) R
  · have p a sg C : 0 ≤ SW (aZ a) sg R C := mul_nonneg (abs_nonneg _) (sr_nn ..)
    unfold vTot at l
    --> l : vC (gV0 g + 0) + cC (gC g) + 10 * max (k0 (gC g) (gA g) - cK (gC g)) 0 + cE (gC g) ≤ 0
    exact le_sub_iff_add_le.2 (l.trans (add_nonneg (p ..) (p ..)))
theorem config (F : Low.Facts) {c x z} (hc : c < nC) (x0 : 0 ≤ x) (n0 : P3 0 0 ≠ P3 x z) (n1 : P3 0 (cD c) ≠ P3 x z) : Good 1 (WT c (P3 x z)) (PH c (P3 x z)) := by
  have T (i : ℕ) : i < nD → nCf i = c → nR i 0 ≤ x → x ≤ nR i 1 → nR i 2 ≤ z → z ≤ nR i 3 → Good 1 (WT c (P3 x z)) (PH c (P3 x z)) := by
    induction i using Nat.strong_induction_on with | _ i ih =>
    --> ih : ∀ m < i, m < nD → nCf m = c → nR m 0 ≤ x → x ≤ nR m 1 → nR m 2 ≤ z → z ≤ nR m 3 → Good 1 (WT c (P3 x z)) (PH c (P3 x z))
    intro hi e a b p q
    --> hi : i < nD;  e : nCf i = c;  a : nR i 0 ≤ x;  b : x ≤ nR i 1;  p : nR i 2 ≤ z;  q : z ≤ nR i 3
    have K {j a0 a1 b0 b1} (h : covers j i a0 a1 b0 b1 = 1) (a : a0 ≤ x) (b : x ≤ a1) (p : b0 ≤ z) (q : z ≤ b1) : Good 1 (WT c (P3 x z)) (PH c (P3 x z)) := by
      obtain ⟨l, f, a', b', p', q'⟩ := ite10.1 h
      --> l : j < i;  f : nCf j = nCf i;  a' : nR j 0 ≤ a0;  b' : a1 ≤ nR j 1;  p' : nR j 2 ≤ b0
      --> q' : b1 ≤ nR j 3
      exact ih j l (l.trans hi) (f.trans e) (a'.trans a) (b.trans b') (p'.trans p) (q.trans q')
    rcases ite10.1 (F.2.2.2.2.1 i hi) with ⟨_, u, v⟩ | ⟨_, u, v⟩ | ⟨_, u⟩ | ⟨_, u, v⟩
    --> left✝ : nK i = 0;  u : covers (nI i 0) i (nR i 0) (nR i 4) (nR i 2) (nR i 3) = 1
    --> v : covers (nI i 1) i (nR i 4) (nR i 1) (nR i 2) (nR i 3) = 1
    · exact (le_total x (nR i 4)).elim (fun l => K u a l p q) fun l => K v l b p q
    --> left✝ : nK i = 1;  u : covers (nI i 0) i (nR i 0) (nR i 1) (nR i 2) (nR i 4) = 1
    --> v : covers (nI i 1) i (nR i 0) (nR i 1) (nR i 4) (nR i 3) = 1
    · exact (le_total z (nR i 4)).elim (fun l => K u a b p l) fun l => K v a b l q
    --> left✝ : nK i = 2;  u : leafOK i (nI i 4) = 1
    · subst e; /-> hc : nCf i < nC;  n1 : P3 0 (cD (nCf i)) ≠ P3 x z;  ih : ∀ m < i, m < nD → nCf m = nCf i → nR m 0 ≤ x → x ≤ nR m 1 → nR m 2 ≤ z → z ≤ nR m 3 → Good 1 (WT (nCf i) (P3 x z)) (PH (nCf i) (P3 x z));  K : ∀ {j : ℕ} {a0 a1 b0 b1 : ℝ}, covers j i a0 a1 b0 b1 = 1 → a0 ≤ x → x ≤ a1 → b0 ≤ z → z ≤ b1 → Good 1 (WT (nCf i) (P3 x z)) (PH (nCf i) (P3 x z))  ⊢ Good 1 (WT (nCf i) (P3 x z)) (PH (nCf i) (P3 x z)) -/ exact leaf F u x0 a b p q n0 n1
    --> left✝ : nK i = 3;  u : cL (nCf i) 0 ≤ near i 0;  v : cL (nCf i) 1 ≤ near i (cD (nCf i))
    · subst e; exact far F hc (u.trans (near_le x0 a p q _)) (v.trans (near_le x0 a p q _))
  obtain ⟨hi, e, a, h⟩ := ite10.1 (F.2.2.2.2.2.1 c hc).2.2.2
  --> hi : cRoot c < nD;  e : nCf (cRoot c) = c;  a : nR (cRoot c) 0 ≤ 0
  --> h : ∀ s < 2, cL c s ≤ nR (cRoot c) 1 ∧ nR (cRoot c) 2 ≤ cZ c s - cL c s ∧ cZ c s + cL c s ≤ nR (cRoot c) 3
  by_contra N
  --> N : ¬Good 1 (WT c (P3 x z)) (PH c (P3 x z))  ⊢ False
  have K (s) (hs : s < 2) : cL c s ≤ ‖P3 x z - P3 0 (cZ c s)‖ := by
    by_contra! l
    --> l : ‖P3 x z - P3 0 (cZ c s)‖ < cL c s  ⊢ False
    obtain ⟨b, p, q⟩ := h s hs
    --> b : cL c s ≤ nR (cRoot c) 1;  p : nR (cRoot c) 2 ≤ cZ c s - cL c s
    --> q : cZ c s + cL c s ≤ nR (cRoot c) 3
    have u := abs_le_of_sq_le_sq' (a := x - 0) (by rw [nP3]; linarith [sq_nonneg (z - cZ c s)]) (norm_nonneg (P3 x z - P3 0 (cZ c s)))
    --> u : -‖P3 x z - P3 0 (cZ c s)‖ ≤ x - 0 ∧ x - 0 ≤ ‖P3 x z - P3 0 (cZ c s)‖
    have v := abs_le_of_sq_le_sq' (a := z - cZ c s) (by rw [nP3]; linarith [sq_nonneg (x - 0)]) (norm_nonneg (P3 x z - P3 0 (cZ c s)))
    --> v : -‖P3 x z - P3 0 (cZ c s)‖ ≤ z - cZ c s ∧ z - cZ c s ≤ ‖P3 x z - P3 0 (cZ c s)‖
    exact N (T _ hi e (by linarith) (by linarith) (by linarith) (by linarith))
  exact N (far F hc (K 0 (by norm_num)) (K 1 (by norm_num)))
end LB
end
end

-- Module Ons
section
noncomputable section
namespace LB
open QM Numerics Real Finset MeasureTheory
def MO (A B C : Space) := molecule 10 5 [(5, A), (3, B), (1, C)]
theorem regMO (A B C) : Regular (MO A B C) := regular_molecule ..
theorem ae_nuc (A : Space) : ∀ᵐ x : Config 10, ∀ i, x i ≠ A := Filter.eventually_all.2 fun i => ae_particle (p := fun y => y ≠ A) (by simp [ae_iff]) i
theorem ons_pt {A B C : Space} (ab : A ≠ B) (ac : A ≠ C) (bc : B ≠ C) (x : Config 10) (d : ∀ i j, i ≠ j → x i ≠ x j) (a : ∀ i, x i ≠ A) (b : ∀ i, x i ≠ B) (c : ∀ i, x i ≠ C) :
    ∑ i, ∑ j ∈ Iio i, sr 6.25 (‖x i - x j‖ ^ 2) - ∑ i, (SW 5 7.55 A (x i) + SW 3 8 B (x i) + SW 1 5 C (x i)) + (SW 15 9.3 B A + SW 5 6.3 C A + SW 3 6.75 C B - eSelf) ≤ (MO A B C).potential x := by
  have S : ∀ sg {u v : Space}, u ≠ v → sr sg (‖u - v‖ ^ 2) = 1 / ‖u - v‖ - softCoulomb (1 / √sg) ‖u - v‖ := fun sg u v h => sr_eq sg (norm_pos_iff.2 (sub_ne_zero.2 h))
  have o := onsager_clouds x (w := fun _ => 3.125) (fun _ => by norm_num) univ ![5, 3, 1] ![A, B, C] (v := ![4.425, 4.875, 1.875]) (fun a _ => by fin_cases a <;> norm_num)
  --> o : ∑ i, (∑ a, ![5, 3, 1] a * softCoulomb (1 / √(3.125 + ![4.425, 4.875, 1.875] a)) ‖x i - ![A, B, C] a‖ - 1 / √(2 * π * 3.125)) - (∑ a, ∑ b, ![5, 3, 1] a * softCoulomb (1 / √(![4.425, 4.875, 1.875] a + ![4.425, 4.875, 1.875] b)) ‖![A, B, C] a - ![A, B, C] b‖ * ![5, 3, 1] b) / 2 ≤ ∑ i, ∑ j < i, softCoulomb (1 / √(3.125 + 3.125)) ‖x i - x j‖
  have z : ∀ v : ℝ, softCoulomb (1 / √(v + v)) 0 = 2 / √(2 * π * v) := fun v => by
    --> v : ℝ  ⊢ softCoulomb (1 / √(v + v)) 0 = 2 / √(2 * π * v)
    rw [softCoulomb_zero, show 2 * π * v = π * (v + v) by ring, sqrt_mul pi_pos.le]; /-> ⊢ 2 * (1 / √(v + v)) / √π = 2 / (√π * √(v + v)) -/ ring
  simp only [Fin.sum_univ_three, Matrix.cons_val_zero, Matrix.cons_val_one, Matrix.cons_val, sub_self, norm_zero, z, norm_sub_rev B A, norm_sub_rev C A, norm_sub_rev C B] at o
  rw [show (3.125 + 4.425 : ℝ) = 7.55 by norm_num, show (3.125 + 4.875 : ℝ) = 8 by norm_num, show (3.125 + 1.875 : ℝ) = 5 by norm_num, show (3.125 + 3.125 : ℝ) = 6.25 by norm_num,
    show (4.425 + 4.875 : ℝ) = 9.3 by norm_num, show (4.875 + 4.425 : ℝ) = 9.3 by norm_num, show (4.425 + 1.875 : ℝ) = 6.3 by norm_num, show (1.875 + 4.425 : ℝ) = 6.3 by norm_num,
    show (4.875 + 1.875 : ℝ) = 6.75 by norm_num, show (1.875 + 4.875 : ℝ) = 6.75 by norm_num] at o
  rw [sum_congr rfl fun i _ => sum_congr rfl fun j hj => S 6.25 (d i j (mem_Iio.1 hj).ne')]
  --> ⊢ ∑ i, ∑ j < i, (1 / ‖x i - x j‖ - softCoulomb (1 / √6.25) ‖x i - x j‖) - … + … ≤ (MO A B C).potential x
  simp only [SW, S _ ab, S _ ac, S _ bc, fun sg i => S sg (a i), fun sg i => S sg (b i), fun sg i => S sg (c i), MO, molecule, coulomb, nuclearRepulsion, List.map, List.sum_cons, List.sum_nil, eSelf, add_zero, mul_sub, mul_one_div, sum_add_distrib, sum_sub_distrib, sum_const, card_univ, Fintype.card_fin, nsmul_eq_mul] at o ⊢
  simp only [div_eq_mul_inv, one_mul] at o ⊢
  push_cast at o
  linarith
theorem ons {A B C : Space} (ab : A ≠ B) (ac : A ≠ C) (bc : B ≠ C) {k K} (g : Good 1 (fun y => SW 5 7.55 A y + SW 3 8 B y + SW 1 5 C y - k) K) :
    SW 15 9.3 B A + SW 5 6.3 C A + SW 3 6.75 C B - eSelf - K - 10 * k ≤ (MO A B C).groundEnergy := by
  refine (regMO ..).le_groundEnergy_iff_states.2 fun ψ s => ?_
  --> ψ : (Fin 10 → Space) → ℝ;  s : (MO A B C).IsState ψ
  --> ⊢ SW 15 9.3 B A + SW 5 6.3 C A + SW 3 6.75 C B - eSelf - K - 10 * k ≤ (MO A B C).energy ψ
  have t : Test ψ := ⟨s.1, s.2.1⟩
  have h := g.2 _ Cut.one ψ t s.2.2.1 s.2.2.2
  --> h : 0 ≤ K + ∑ i, EN 1 (fun y => SW 5 7.55 A y + SW 3 8 B y + SW 1 5 C y - k) (fun x => 1) ψ i + pairE (fun x => 1) ψ
  rw [energy_eq (regMO ..).weight t.trial]
  --> ⊢ … ≤ ∑ i, (∫ (x : Config 10), gradSqOf i ψ x) / (2 * (MO A B C).mass i) + ∫ (x : Fin 10 → Space), (MO A B C).potential x * ψ x ^ 2
  have H : ∀ {V : Config 10 → ℝ}, Weight V → HI (fun x => V x * ψ x ^ 2) (∫ x, V x * ψ x ^ 2) := fun {V} w => ⟨by fun_prop, rfl⟩
  have p : ∀ i : Fin 10, HI (fun x : Config 10 => ∑ j ∈ Iio i, pw (fun _ => 1) (x i) (x j) * ψ x ^ 2) (∑ j ∈ Iio i, ∫ x, pw (fun _ => 1) (x i) (x j) * ψ x ^ 2) := fun i =>
    have := fun j (hj : j ∈ Iio i) => (H (weight_pw Cut.one (mem_Iio.1 hj).ne')).1
    ⟨integrable_finsetSum _ this, integral_finsetSum _ this⟩
  --> p : ∀ (i : Fin 10), HI (fun x => ∑ j < i, pw (fun x => 1) (x i) (x j) * ψ x ^ 2) (∑ j < i, ∫ (x : Fin 10 → Space), pw (fun x => 1) (x i) (x j) * ψ x ^ 2)
  have w := fun i : Fin 10 => H (V := fun x => SW 5 7.55 A (x i) + SW 3 8 B (x i) + SW 1 5 C (x i) - k) (Weight.comp (A := fun x : Config 10 => x i) g.1 (by fun_prop))
  --> w : ∀ (i : Fin 10), HI (fun x => (SW 5 7.55 A (x i) + SW 3 8 B (x i) + SW 1 5 C (x i) - k) * ψ x ^ 2) (∫ (x : Config 10), (SW 5 7.55 A (x i) + SW 3 8 B (x i) + SW 1 5 C (x i) - k) * ψ x ^ 2)
  have := (((HI.sum univ p).sub (HI.sum univ w)).add (H (Weight.const (SW 15 9.3 B A + SW 5 6.3 C A + SW 3 6.75 C B - eSelf - 10 * k)))).lea (H (regMO A B C).weight) (by
    --> ⊢ ∀ᵐ (x : Config 10), ∑ i, ∑ j < i, pw (fun x => 1) (x i) (x j) * ψ x ^ 2 - ∑ i, (SW 5 7.55 A (x i) + SW 3 8 B (x i) + SW 1 5 C (x i) - k) * ψ x ^ 2 + (… - 10 * k) * ψ x ^ 2 ≤ (MO A B C).potential x * ψ x ^ 2
    filter_upwards [ae_distinct, ae_nuc A, ae_nuc B, ae_nuc C] with x d a b c
    --> x : Config 10;  d : ∀ (i j : Fin 10), i ≠ j → x i ≠ x j;  a : ∀ (i : Fin 10), x i ≠ A
    --> b : ∀ (i : Fin 10), x i ≠ B;  c : ∀ (i : Fin 10), x i ≠ C
    simp only [← sum_mul]; rw [← sub_mul, ← add_mul]
    --> ⊢ (∑ i, ∑ i_1 < i, pw (fun x => 1) (x i) (x i_1) - ∑ i, … + …) * ψ x ^ 2 ≤ (MO A B C).potential x * ψ x ^ 2
    refine mul_le_mul_of_nonneg_right (le_trans (le_of_eq ?_) (ons_pt ab ac bc x d a b c)) (sq_nonneg _)
    --> ⊢ … + … = ∑ i, ∑ j < i, sr 6.25 (‖x i - x j‖ ^ 2) - ∑ i, (SW 5 7.55 A (x i) + SW 3 8 B (x i) + SW 1 5 C (x i)) + (SW 15 9.3 B A + SW 5 6.3 C A + SW 3 6.75 C B - eSelf)
    simp only [pw, one_pow, mul_one, sum_sub_distrib, sum_const, card_univ, Fintype.card_fin, nsmul_eq_mul]; push_cast; /-> ⊢ ∑ x_1, ∑ i < x_1, sr 6.25 (‖x x_1 - x i‖ ^ 2) - (∑ x_1, (SW 5 7.55 A (x x_1) + SW 3 8 B (x x_1) + SW 1 5 C (x x_1)) - 10 * k) + … = … - ∑ x_1, (SW 5 7.55 A (x x_1) + SW 3 8 B (x x_1) + SW 1 5 C (x x_1)) + … -/ ring)
  --> this : ((∑ i, ∑ j < i, ∫ (x : Fin 10 → Space), pw (fun x => 1) (x i) (x j) * ψ x ^ 2) - ∑ i, ∫ (x : Config 10), (SW 5 7.55 A (x i) + SW 3 8 B (x i) + SW 1 5 C (x i) - k) * ψ x ^ 2) + ∫ (x : Config 10), (SW 15 9.3 B A + SW 5 6.3 C A + SW 3 6.75 C B - eSelf - 10 * k) * ψ x ^ 2 ≤ ∫ (x : Config 10), (MO A B C).potential x * ψ x ^ 2
  rw [integral_const_mul, s.2.2.2] at this
  --> this : ((∑ i, ∑ j < i, ∫ (x : Fin 10 → Space), pw (fun x => 1) (x i) (x j) * ψ x ^ 2) - ∑ i, ∫ (x : Config 10), (SW 5 7.55 A (x i) + SW 3 8 B (x i) + SW 1 5 C (x i) - k) * ψ x ^ 2) + (SW 15 9.3 B A + SW 5 6.3 C A + SW 3 6.75 C B - eSelf - 10 * k) * 1 ≤ ∫ (x : Config 10), (MO A B C).potential x * ψ x ^ 2
  simp only [EN, pairE, one_mul, sum_sub_distrib, ← mul_sum] at h
  --> h : 0 ≤ K + ((1 / 2 * ∑ i, ∫ (x : Config 10), gradSqOf i (fun x => ψ x) x) - ∑ x, ∫ (x_1 : Config 10), (SW 5 7.55 A (x_1 x) + SW 3 8 B (x_1 x) + SW 1 5 C (x_1 x) - k) * ψ x_1 ^ 2) + ∑ i, ∑ j < i, ∫ (x : Config 10), pw (fun x => 1) (x i) (x j) * ψ x ^ 2
  simp only [show ∀ i, (MO A B C).mass i = 1 from fun _ => rfl, ← sum_div]
  --> ⊢ … ≤ (∑ i, ∫ (x : Config 10), gradSqOf i ψ x) / (2 * 1) + …
  linarith
theorem Good.shift {k W V C} (g : Good k W C) (a : Space) (w : Weight V) (e : ∀ y, W y = V (y + a)) : Good k V C := by
  refine ⟨w, fun χ c ψ t p n => ?_⟩
  --> χ : Space → ℝ;  c : Cut χ;  ψ : (Fin 10 → Space) → ℝ;  t : Test ψ;  p : Pauli 5 ψ
  --> n : ∫ (x : Fin 10 → Space), ψ x ^ 2 = 1  ⊢ 0 ≤ C + ∑ i, EN k V χ ψ i + pairE χ ψ
  have S := fun f => similarity (N := 10) (.refl ℝ Space) a one_pos f
  simp only [LinearIsometryEquiv.coe_refl, id, one_smul, one_pow, div_one, one_mul] at S
  --> S : ∀ (f : Config 10 → ℝ), (∫ (x : Config 10), f fun i => x i + a) = ∫ (x : Config 10), f x ∧ (Test f → Test fun x => f fun i => x i + a) ∧ ∀ (j : Fin 10) (x : Config 10), gradSqOf j (fun x => f fun i => x i + a) x = gradSqOf j f fun i => x i + a
  have := g.2 (fun y => χ (y + a)) ⟨c.s.comp (by fun_prop), fun y => c.b _⟩ (fun x => ψ fun i => x i + a) ((S ψ).2.1 t) (fun i j h l x => p i j h l fun i => x i + a) ((S (ψ · ^ 2)).1.trans n)
  --> this : 0 ≤ C + ∑ i, EN k W (fun y => χ (y + a)) (fun x => ψ fun i => x i + a) i + pairE (fun y => χ (y + a)) fun x => ψ fun i => x i + a
  refine this.trans_eq (congrArg₂ _ (congrArg _ (sum_congr rfl fun i _ => ?_)) (sum_congr rfl fun i _ => sum_congr rfl fun j _ => ?_))
  --> i : Fin 10;  x✝ : i ∈ univ
  --> ⊢ EN k W (fun y => χ (y + a)) (fun x => ψ fun i => x i + a) i = EN k V χ ψ i
  · unfold EN
    --> ⊢ (k / 2 * ∫ (x : Config 10), gradSqOf i (fun x => (fun y => χ (y + a)) (x i) * (fun x => ψ fun i => x i + a) x) x) - ∫ (x : Config 10), W (x i) * ((fun y => χ (y + a)) (x i) * (fun x => ψ fun i => x i + a) x) ^ 2 = (k / 2 * ∫ (x : Config 10), gradSqOf i (fun x => χ (x i) * ψ x) x) - ∫ (x : Config 10), V (x i) * (χ (x i) * ψ x) ^ 2
    rw [← (S (gradSqOf i fun x => χ (x i) * ψ x)).1, ← (S fun x => V (x i) * (χ (x i) * ψ x) ^ 2).1]
    --> ⊢ … = (k / 2 * ∫ (x : Config 10), gradSqOf i (fun x => χ (x i) * ψ x) fun i => x i + a) - ∫ (x : Config 10), V ((fun i => x i + a) i) * (χ ((fun i => x i + a) i) * ψ fun i => x i + a) ^ 2
    simp only [e, ← (S fun x => χ (x i) * ψ x).2.2]
  --> i : Fin 10;  x✝¹ : i ∈ univ;  j : Fin 10;  x✝ : j ∈ Iio i
  --> ⊢ ∫ (x : Config 10), pw (fun y => χ (y + a)) (x i) (x j) * (fun x => ψ fun i => x i + a) x ^ 2 = ∫ (x : Config 10), pw χ (x i) (x j) * ψ x ^ 2
  · rw [← (S fun x => pw χ (x i) (x j) * ψ x ^ 2).1]; /-> ⊢ … = ∫ (x : Config 10), pw χ ((fun i => x i + a) i) ((fun i => x i + a) j) * (ψ fun i => x i + a) ^ 2 -/ simp only [pw, add_sub_add_right_eq_sub]
theorem Good.ims {U V H : Space → ℝ} {k C D a w t1 t2 : ℝ} (g : Good 1 (fun y => U y + H y - k) C) (h : Good 1 (fun y => V y + H y - k) D) (hw : 0 < w) (wt : Weight fun y => U y + V y + H y)
    (h1 : ∀ (y : Space) q, |q| ≤ 1 → |q| ≤ π / 2 / w * max (y 2 - a) 0 → q ^ 2 * U y ≤ t1) (h2 : ∀ (y : Space) q, |q| ≤ 1 → |q| ≤ π / 2 / w * max (a + w + 0.001 - y 2) 0 → q ^ 2 * V y ≤ t2) :
    Good 1 (fun y => U y + V y + H y - (k + (π / 2 / w) ^ 2 / 2 + t1 + t2)) (C + D) := by
  obtain ⟨θ, θ', s, r⟩ := ramp a hw
  --> θ θ' : ℝ → ℝ;  s : ContDiff ℝ (↑⊤) θ
  --> r : ∀ (z : ℝ), HasDerivAt θ (θ' z) z ∧ |θ' z| ≤ π / 2 / w ∧ |sin (θ z)| ≤ π / 2 / w * max (z - a) 0 ∧ |cos (θ z)| ≤ π / 2 / w * max (a + w + 1e-3 - z) 0
  have s2 : ContDiff ℝ (⊤ : ℕ∞) fun y : Space => θ (y 2) := s.comp (EuclideanSpace.proj (2 : Fin 3) : Space →L[ℝ] ℝ).contDiff
  have c0 : Cut fun y => cos (θ (y 2)) := ⟨s2.cos, fun _ => cos_sq_le_one _⟩
  have c1 : Cut fun y => sin (θ (y 2)) := ⟨s2.sin, fun _ => sin_sq_le_one _⟩
  have W : Weight fun y => U y + V y + H y - (k + (π / 2 / w) ^ 2 / 2 + t1 + t2) := wt.sub (Weight.const _)
  refine Good.glue (ι := Fin 2) (k := fun _ => 1) (C := ![C, D]) (W := ![fun y => U y + H y - k, fun y => V y + H y - k]) (Fin.forall_fin_two.2 ⟨g, h⟩) (fun _ => 1) ![fun y => cos (θ (y 2)), fun y => sin (θ (y 2))] 0 W (fun _ => zero_le_one) (Fin.forall_fin_two.2 ⟨c0, c1⟩) le_rfl (fun x y => ?_) (by simp) fun u t => ?_
  --> x y : Space
  --> ⊢ ∑ a, 1 * (![fun y => cos (θ (y.ofLp 2)), fun y => sin (θ (y.ofLp 2))] a x ^ 2 * ![fun y => cos (θ (y.ofLp 2)), fun y => sin (θ (y.ofLp 2))] a y ^ 2) ≤ 1
  · simp only [Fin.sum_univ_two, Matrix.cons_val_zero, Matrix.cons_val_one]
    --> ⊢ 1 * (cos (θ (x.ofLp 2)) ^ 2 * cos (θ (y.ofLp 2)) ^ 2) + 1 * (sin (θ (x.ofLp 2)) ^ 2 * sin (θ (y.ofLp 2)) ^ 2) ≤ 1
    linarith [mul_le_of_le_one_right (sq_nonneg (cos (θ (x 2)))) (cos_sq_le_one (θ (y 2))), mul_le_of_le_one_right (sq_nonneg (sin (θ (x 2)))) (sin_sq_le_one (θ (y 2))), sin_sq_add_cos_sq (θ (x 2))]
  --> u : Space → ℝ;  t : Test u
  --> ⊢ (∑ a, 1 * E1 1 (![fun y => U y + H y - k, fun y => V y + H y - k] a) fun y => ![fun y => cos (θ (y.ofLp 2)), fun y => sin (θ (y.ofLp 2))] a y * u y) ≤ E1 1 … u + 0 * ∫ (y : Space), u y ^ 2
  simp only [Fin.sum_univ_two, Matrix.cons_val_zero, Matrix.cons_val_one, one_mul, zero_mul, add_zero]
  --> ⊢ ((E1 1 (fun y => U y + H y - k) fun y => cos (θ (y.ofLp 2)) * u y) + E1 1 (fun y => V y + H y - k) fun y => sin (θ (y.ofLp 2)) * u y) ≤ …
  refine ((hi_E1 1 g.1 (c0.test t)).add (hi_E1 1 h.1 (c1.test t))).lea (hi_E1 1 W t) (.of_forall fun y => ?_)
  --> y : Space
  --> ⊢ 1 / 2 * gradSq (fun y => cos (θ (y.ofLp 2)) * u y) y - (U y + H y - k) * (cos (θ (y.ofLp 2)) * u y) ^ 2 + (1 / 2 * gradSq (fun y => sin (θ (y.ofLp 2)) * u y) y - (V y + H y - k) * (sin (θ (y.ofLp 2)) * u y) ^ 2) ≤ 1 / 2 * gradSq u y - (U y + V y + H y - (k + (π / 2 / w) ^ 2 / 2 + t1 + t2)) * u y ^ 2
  obtain ⟨r0, r1, r2, r3⟩ := r (y 2)
  --> r0 : HasDerivAt θ (θ' (y.ofLp 2)) (y.ofLp 2);  r1 : |θ' (y.ofLp 2)| ≤ π / 2 / w
  --> r2 : |sin (θ (y.ofLp 2))| ≤ π / 2 / w * max (y.ofLp 2 - a) 0
  --> r3 : |cos (θ (y.ofLp 2))| ≤ π / 2 / w * max (a + w + 1e-3 - y.ofLp 2) 0
  have D : HasFDerivAt (fun y : Space => y 2) (EuclideanSpace.proj (2 : Fin 3) : Space →L[ℝ] ℝ) y := (EuclideanSpace.proj (2 : Fin 3) : Space →L[ℝ] ℝ).hasFDerivAt
  have du := t.1.differentiable (by simp) y
  --> du : DifferentiableAt ℝ u y
  have pz : ∀ v : Space, pd v (fun y : Space => y 2) y = v 2 := fun v => by rw [pd, D.fderiv]; /-> v : Space  ⊢ (EuclideanSpace.proj 2) v = v.ofLp 2 -/ rfl
  have e : ∀ v : Space, pd v (fun y => cos (θ (y 2)) * u y) y ^ 2 + pd v (fun y => sin (θ (y 2)) * u y) y ^ 2 = pd v u y ^ 2 + v 2 ^ 2 * (θ' (y 2) ^ 2 * u y ^ 2) := fun v => by
    --> v : Space
    --> ⊢ pd v (fun y => cos (θ (y.ofLp 2)) * u y) y ^ 2 + pd v (fun y => sin (θ (y.ofLp 2)) * u y) y ^ 2 = pd v u y ^ 2 + v.ofLp 2 ^ 2 * (θ' (y.ofLp 2) ^ 2 * u y ^ 2)
    rw [pd_mul (c0.s.differentiable (by simp) y) du, pd_mul (c1.s.differentiable (by simp) y) du, pd_comp (f := fun y : Space => y 2) r0.cos D.differentiableAt, pd_comp (f := fun y : Space => y 2) r0.sin D.differentiableAt, pz]
    --> ⊢ (-sin (θ (y.ofLp 2)) * θ' (y.ofLp 2) * v.ofLp 2 * u y + cos (θ (y.ofLp 2)) * pd v u y) ^ 2 + (cos (θ (y.ofLp 2)) * θ' (y.ofLp 2) * v.ofLp 2 * u y + sin (θ (y.ofLp 2)) * pd v u y) ^ 2 = …
    linear_combination (pd v u y ^ 2 + v 2 ^ 2 * (θ' (y 2) ^ 2 * u y ^ 2)) * sin_sq_add_cos_sq (θ (y 2))
  have e2 : gradSq (fun y => cos (θ (y 2)) * u y) y + gradSq (fun y => sin (θ (y 2)) * u y) y = gradSq u y + θ' (y 2) ^ 2 * u y ^ 2 := by
    unfold gradSq; rw [← sum_add_distrib]; simp only [e]; rw [sum_add_distrib]; congr 1; /-> ⊢ ∑ x, (unit x).ofLp 2 ^ 2 * (θ' (y.ofLp 2) ^ 2 * u y ^ 2) = θ' (y.ofLp 2) ^ 2 * u y ^ 2 -/ simp [QM.unit, Fin.sum_univ_three]
  have a1 := h1 y _ (abs_sin_le_one _) r2
  --> a1 : sin (θ (y.ofLp 2)) ^ 2 * U y ≤ t1
  have a2 := h2 y _ (abs_cos_le_one _) r3
  --> a2 : cos (θ (y.ofLp 2)) ^ 2 * V y ≤ t2
  have a3 := sq_le_sq' (abs_le.1 r1).1 (abs_le.1 r1).2
  --> a3 : θ' (y.ofLp 2) ^ 2 ≤ (π / 2 / w) ^ 2
  rw [cos_sq'] at a2
  --> a2 : (1 - sin (θ (y.ofLp 2)) ^ 2) * V y ≤ t2
  simp only [mul_pow, cos_sq']
  --> ⊢ … - (U y + H y - k) * ((1 - sin (θ (y.ofLp 2)) ^ 2) * u y ^ 2) + (… - (V y + H y - k) * (sin (θ (y.ofLp 2)) ^ 2 * u y ^ 2)) ≤ …
  linarith [mul_le_mul_of_nonneg_right a1 (sq_nonneg (u y)), mul_le_mul_of_nonneg_right a2 (sq_nonneg (u y)), mul_le_mul_of_nonneg_right a3 (sq_nonneg (u y))]
theorem scale {A B C ψ} (s : (MO A B C).IsState ψ) : ∃ T V, 0 ≤ T ∧ (MO A B C).energy ψ = T + V ∧ ∀ t : ℝ, 0 < t → (MO (t⁻¹ • A) (t⁻¹ • B) (t⁻¹ • C)).groundEnergy ≤ t ^ 2 * T + t * V := by
  have ts : Test ψ := ⟨s.1, s.2.1⟩
  refine ⟨_, _, sum_nonneg fun i _ => div_nonneg (integral_nonneg fun x => sum_nonneg fun _ _ => sq_nonneg _) (show (0 : ℝ) ≤ 2 * 1 by norm_num), energy_eq (regMO ..).weight ts.trial, fun t ht => ?_⟩
  --> t : ℝ;  ht : 0 < t
  --> ⊢ … ≤ t ^ 2 * ∑ i, (∫ (x : Config 10), ∑ i_1, pd (unitOf i i_1) ψ x ^ 2 ∂volume) / (2 * 1) + t * ∫ (x : Fin 10 → Space), (MO A B C).potential x * ψ x ^ 2
  have S := fun f => similarity (N := 10) (.refl ℝ Space) 0 ht f
  simp only [LinearIsometryEquiv.coe_refl, id, add_zero] at S
  --> S : ∀ (f : Config 10 → ℝ), (∫ (x : Config 10), f fun i => t • x i) = (∫ (x : Config 10), f x) / t ^ (10 * 3) ∧ (Test f → Test fun x => f fun i => t • x i) ∧ ∀ (j : Fin 10) (x : Config 10), gradSqOf j (fun x => f fun i => t • x i) x = t ^ 2 * gradSqOf j f fun i => t • x i
  have t2 := (S ψ).2.1 ts
  --> t2 : Test fun x => ψ fun i => t • x i
  have := (regMO (t⁻¹ • A) (t⁻¹ • B) (t⁻¹ • C)).atLeast _ t2 fun i j h l x => s.2.2.1 i j h l fun i => t • x i
  --> this : (MO (t⁻¹ • A) (t⁻¹ • B) (t⁻¹ • C)).groundEnergy * ∫ (x : Fin 10 → Space), (ψ fun i => t • x i) ^ 2 ≤ (MO (t⁻¹ • A) (t⁻¹ • B) (t⁻¹ • C)).energy fun x => ψ fun i => t • x i
  have P : ∀ A B C x, (MO A B C).potential x = t * (MO (t • A) (t • B) (t • C)).potential fun i => t • x i := fun A B C x => by
    --> s : (MO A✝ B✝ C✝).IsState ψ
    --> this : (MO (t⁻¹ • A✝) (t⁻¹ • B✝) (t⁻¹ • C✝)).groundEnergy * … ≤ (MO (t⁻¹ • A✝) (t⁻¹ • B✝) (t⁻¹ • C✝)).energy fun x => ψ fun i => t • x i
    --> x : Fin 10 → Space
    --> ⊢ (MO A B C).potential x = t * (MO (t • A) (t • B) (t • C)).potential fun i => t • x i
    have : ∀ a b : ℝ, t * (a / (t * b)) = a / b := fun a b => by rw [← mul_div_assoc, mul_div_mul_left _ _ ht.ne']
    simp only [MO, molecule, coulomb, nuclearRepulsion, List.map, List.sum_cons, List.sum_nil, ← smul_sub, norm_smul, norm_of_nonneg ht.le, mul_add, mul_sub, mul_sum, this, mul_zero]
  rw [energy_eq (regMO ..).weight t2.trial] at this
  --> this : … ≤ ∑ i, (∫ (x : Config 10), gradSqOf i (fun x => ψ fun i => t • x i) x) / (2 * (MO (t⁻¹ • A) (t⁻¹ • B) (t⁻¹ • C)).mass i) + ∫ (x : Fin 10 → Space), (MO (t⁻¹ • A) (t⁻¹ • B) (t⁻¹ • C)).potential x * (ψ fun i => t • x i) ^ 2
  simp only [P (t⁻¹ • A), smul_inv_smul₀ ht.ne', (S ψ).2.2, mul_assoc, integral_const_mul] at this
  --> this : … ≤ ∑ x, (t ^ 2 * ∫ (a : Config 10), gradSqOf x ψ fun i => t • a i) / (2 * … x) + t * ∫ (a : Fin 10 → Space), ((MO A B C).potential fun i => t • a i) * (ψ fun i => t • a i) ^ 2
  rw [(S (ψ · ^ 2)).1, (S fun x => (MO A B C).potential x * ψ x ^ 2).1, s.2.2.2] at this
  --> this : … * (1 / t ^ (10 * 3)) ≤ … + t * ((∫ (x : Config 10), (MO A B C).potential x * ψ x ^ 2) / t ^ (10 * 3))
  have G := fun i => (S (gradSqOf i ψ)).1
  --> G : ∀ (i : Fin 10), (∫ (x : Config 10), gradSqOf i ψ fun i => t • x i) = (∫ (x : Config 10), gradSqOf i ψ x) / t ^ (10 * 3)
  simp only [G, show ∀ A B C i, (MO A B C).mass i = 1 from fun _ _ _ _ => rfl, ← sum_div, ← mul_sum] at this ⊢
  --> this : … ≤ t ^ 2 * ((∑ i, ∫ (x : Config 10), gradSqOf i ψ x) / t ^ (10 * 3)) / (2 * 1) + …
  --> ⊢ … ≤ t ^ 2 * ((∑ i, ∫ (x : Config 10), ∑ x_1, pd (unitOf i x_1) ψ x ^ 2 ∂volume) / (2 * 1)) + …
  refine le_of_mul_le_mul_right (this.trans_eq ?_) (by positivity)
  --> ⊢ t ^ 2 * ((∑ i, ∫ (x : Config 10), gradSqOf i ψ x) / t ^ (10 * 3)) / (2 * 1) + t * ((∫ (x : Config 10), (MO A B C).potential x * ψ x ^ 2) / t ^ (10 * 3)) = (… + …) * (1 / t ^ (10 * 3))
  simp only [gradSqOf]
  --> ⊢ t ^ 2 * ((∑ i, ∫ (x : Config 10), ∑ k, pd (unitOf i k) ψ x ^ 2) / t ^ (10 * 3)) / (2 * 1) + … = …
  ring
end LB
end
end

-- Module Top
section
noncomputable section
namespace LB
open QM Numerics Real Finset MeasureTheory
theorem P3_ne {d : ℝ} (h : 0 < d) : P3 0 0 ≠ P3 0 d := fun e => h.ne (congrArg (fun y : Space => y 2) e)
theorem P3_smul (t x z : ℝ) : t • P3 x z = P3 (t * x) (t * z) := by ext i; /-> i : Fin 3  ⊢ (t • P3 x z).ofLp i = (P3 (t * x) (t * z)).ofLp i -/ fin_cases i <;> simp [P3]
theorem isB_eq {a} (h : isB a = 1) : aZ a = 5 ∧ aSg a = 7.55 := by
  obtain ⟨p, q⟩ := ite10.1 h; unfold aZ aSg; rw [p, q]; /-> p : aZ0 a = 5;  q : aSg0 a = 151  ⊢ |5| = 5 ∧ max 151 1 / 20 = 7.55 -/ norm_num
theorem isL_eq {a} (h : isL a = 1) : aZ a = 3 ∧ aSg a = 8 := by
  obtain ⟨p, q⟩ := ite10.1 h; unfold aZ aSg; rw [p, q]; /-> p : aZ0 a = 3;  q : aSg0 a = 160  ⊢ |3| = 3 ∧ max 160 1 / 20 = 8 -/ norm_num
theorem lowerP (F : Low.Facts) {d x z} (d0 : 0 < d) (x0 : 0 ≤ x) (n0 : P3 0 0 ≠ P3 x z) (n1 : P3 0 d ≠ P3 x z) : -par 0 ≤ (MO (P3 0 0) (P3 0 d) (P3 x z)).groundEnergy := by
  obtain ⟨n2, p0, e2, al, st⟩ := F.2.2.2.2.2.2.2.1
  --> n2 : 2 < nC;  p0 : 0 ≤ par 0;  e2 : 0 ≤ eAt 2
  --> al : ∀ c < nC, c < 2 ∨ isB (cA c 0) = 1 ∧ isL (cA c 1) = 1 ∧ 0 < cD c ∧ 0 ≤ eAt c + par 0
  --> st : ∀ c < nC - 1, c < 2 ∨ (cD (c + 1) - cD c) * √(par 0) ≤ cD c * √(eAt c + par 0) + cD (c + 1) * √(eAt (c + 1) + par 0)
  have k1 : (7.55 - 1.25 : ℝ) = 6.3 := by norm_num
  have k2 : (8 - 1.25 : ℝ) = 6.75 := by norm_num
  rcases le_total d (cD (nC - 1)) with l | l
  --> l : d ≤ cD (nC - 1)
  · refine (regMO ..).le_groundEnergy_iff_states.2 fun ψ s => ?_
    --> ψ : (Fin 10 → Space) → ℝ;  s : (MO (P3 0 0) (P3 0 d) (P3 x z)).IsState ψ
    --> ⊢ -par 0 ≤ (MO (P3 0 0) (P3 0 d) (P3 x z)).energy ψ
    obtain ⟨T, V, T0, e, sc⟩ := scale s
    --> T V : ℝ;  T0 : 0 ≤ T;  e : (MO (P3 0 0) (P3 0 d) (P3 x z)).energy ψ = T + V
    --> sc : ∀ (t : ℝ), 0 < t → (MO (t⁻¹ • P3 0 0) (t⁻¹ • P3 0 d) (t⁻¹ • P3 x z)).groundEnergy ≤ t ^ 2 * T + t * V
    have AL := fun c (h : 2 ≤ c) (l : c < nC) => (al c (by simpa using l)).resolve_left (by omega)
    --> AL : ∀ (c : ℕ), 2 ≤ c → c < nC → isB (cA c 0) = 1 ∧ isL (cA c 1) = 1 ∧ 0 < cD c ∧ 0 ≤ eAt c + par 0
    have K : ∀ c, 2 ≤ c → c < nC → eAt c * cD c ^ 2 ≤ d ^ 2 * T + d * V * cD c := fun c h hc => by
      --> c : ℕ;  h : 2 ≤ c;  hc : c < nC  ⊢ eAt c * cD c ^ 2 ≤ d ^ 2 * T + d * V * cD c
      obtain ⟨b, li, c0, _⟩ := AL c h hc
      --> b : isB (cA c 0) = 1;  li : isL (cA c 1) = 1;  c0 : 0 < cD c;  right✝ : 0 ≤ eAt c + par 0
      have t0 : 0 < (d / cD c)⁻¹ := by positivity
      have := sc (d / cD c) (by positivity)
      --> this : (MO ((d / cD c)⁻¹ • P3 0 0) ((d / cD c)⁻¹ • P3 0 d) ((d / cD c)⁻¹ • P3 x z)).groundEnergy ≤ (d / cD c) ^ 2 * T + d / cD c * V
      have m0 := (smul_right_injective Space t0.ne').ne n0
      --> m0 : (d / cD c)⁻¹ • P3 0 0 ≠ (d / cD c)⁻¹ • P3 x z
      have m1 := (smul_right_injective Space t0.ne').ne n1
      --> m1 : (d / cD c)⁻¹ • P3 0 d ≠ (d / cD c)⁻¹ • P3 x z
      simp only [P3_smul, mul_zero, show (d / cD c)⁻¹ * d = cD c by field_simp] at this m0 m1
      --> this : (MO (P3 0 0) (P3 0 (cD c)) (P3 ((d / cD c)⁻¹ * x) ((d / cD c)⁻¹ * z))).groundEnergy ≤ (d / cD c) ^ 2 * T + d / cD c * V
      --> m0 : P3 0 0 ≠ P3 ((d / cD c)⁻¹ * x) ((d / cD c)⁻¹ * z)
      --> m1 : P3 0 (cD c) ≠ P3 ((d / cD c)⁻¹ * x) ((d / cD c)⁻¹ * z)
      have g := config F hc (mul_nonneg t0.le x0) m0 m1
      --> g : Good 1 (WT c (P3 ((d / cD c)⁻¹ * x) ((d / cD c)⁻¹ * z))) (PH c (P3 ((d / cD c)⁻¹ * x) ((d / cD c)⁻¹ * z)))
      unfold WT PH at g
      --> g : Good 1 (fun y => SW (aZ (cA c 0)) (aSg (cA c 0)) (P3 0 0) y + SW (aZ (cA c 1)) (aSg (cA c 1)) (P3 0 (cD c)) y + SW 1 5 … y - cK c) (SW (aZ (cA c 0)) (aSg (cA c 0) - 1.25) … (P3 0 0) + SW (aZ (cA c 1)) (aSg (cA c 1) - 1.25) (P3 ((d / cD c)⁻¹ * x) ((d / cD c)⁻¹ * z)) (P3 0 (cD c)) - cE c)
      rw [(isB_eq b).1, (isB_eq b).2, (isL_eq li).1, (isL_eq li).2, k1, k2] at g
      --> g : Good 1 (fun y => SW 5 7.55 (P3 0 0) y + SW 3 8 (P3 0 (cD c)) y + … - cK c) (SW 5 6.3 … (P3 0 0) + SW 3 6.75 … (P3 0 (cD c)) - cE c)
      have o := (ons (P3_ne c0) m0 m1 g).trans this
      --> o : SW 15 9.3 (P3 0 (cD c)) (P3 0 0) + SW 5 6.3 (P3 ((d / cD c)⁻¹ * x) ((d / cD c)⁻¹ * z)) (P3 0 0) + SW 3 6.75 (P3 ((d / cD c)⁻¹ * x) ((d / cD c)⁻¹ * z)) (P3 0 (cD c)) - eSelf - (SW 5 6.3 (P3 ((d / cD c)⁻¹ * x) ((d / cD c)⁻¹ * z)) (P3 0 0) + SW 3 6.75 (P3 ((d / cD c)⁻¹ * x) ((d / cD c)⁻¹ * z)) (P3 0 (cD c)) - cE c) - 10 * cK c ≤ (d / cD c) ^ 2 * T + d / cD c * V
      rw [show SW 15 9.3 (P3 0 (cD c)) (P3 0 0) = 15 * sr 9.3 (cD c ^ 2) by rw [SW, nP3]; simp] at o
      --> o : 15 * sr 9.3 (cD c ^ 2) + … + … - eSelf - … - 10 * cK c ≤ (d / cD c) ^ 2 * T + d / cD c * V
      have : eAt c ≤ (d / cD c) ^ 2 * T + d / cD c * V := by unfold eAt; /-> ⊢ cE c - 10 * cK c + 15 * sr 9.3 (cD c ^ 2) - eSelf ≤ (d / cD c) ^ 2 * T + d / cD c * V -/ linarith
      refine (mul_le_mul_of_nonneg_right this (sq_nonneg _)).trans_eq ?_
      --> ⊢ ((d / cD c) ^ 2 * T + d / cD c * V) * cD c ^ 2 = d ^ 2 * T + d * V * cD c
      field_simp
    have I : ∀ c, 2 ≤ c → c < nC → d ≤ cD c → -par 0 * d ^ 2 ≤ d ^ 2 * T + d * V * d := fun c h => by
      --> c : ℕ;  h : 2 ≤ c  ⊢ c < nC → d ≤ cD c → -par 0 * d ^ 2 ≤ d ^ 2 * T + d * V * d
      induction c, h using Nat.le_induction with
      | base =>
        --> ⊢ 2 < nC → d ≤ cD 2 → -par 0 * d ^ 2 ≤ d ^ 2 * T + d * V * d
        intro h l
        --> h : 2 < nC;  l : d ≤ cD 2
        refine between (d1 := 0) (e1 := 0) p0 (by linarith) (AL 2 le_rfl h).2.2.2 d0.le l (by simp; positivity) (K 2 le_rfl h) ?_
        --> ⊢ (cD 2 - 0) * √(par 0) ≤ 0 * √(0 + par 0) + cD 2 * √(eAt 2 + par 0)
        rw [sub_zero, zero_mul, zero_add]
        --> ⊢ cD 2 * √(par 0) ≤ cD 2 * √(eAt 2 + par 0)
        exact mul_le_mul_of_nonneg_left (sqrt_le_sqrt (by linarith)) (by linarith)
      | succ c h ih =>
        --> ih : c < nC → d ≤ cD c → -par 0 * d ^ 2 ≤ d ^ 2 * T + d * V * d
        --> ⊢ c + 1 < nC → d ≤ cD (c + 1) → -par 0 * d ^ 2 ≤ d ^ 2 * T + d * V * d
        intro hc l
        --> hc : c + 1 < nC;  l : d ≤ cD (c + 1)
        rcases le_total d (cD c) with m | m
        --> m : d ≤ cD c
        · exact ih (by omega) m
        --> m : cD c ≤ d
        exact between p0 (AL c h (by omega)).2.2.2 (AL _ (by omega) hc).2.2.2 m l (K c h (by omega)) (K _ (by omega) hc) ((st c (by first | omega | (simp only [mem_range]; omega))).resolve_left (by omega))
    rw [e]
    --> ⊢ -par 0 ≤ T + V
    exact le_of_mul_le_mul_right ((I (nC - 1) (by omega) (by omega) l).trans_eq (by ring)) (by positivity)
  --> l : cD (nC - 1) ≤ d
  obtain ⟨b, li, z0, z1, D0, D1, kk, w0, dd, t1, t2, fin⟩ := F.2.2.2.2.2.2.2.2.1
  --> b : isB (cA 0 0) = 1;  li : isL (cA 1 0) = 1;  z0 : aZ0 (cA 0 1) = 0;  z1 : aZ0 (cA 1 1) = 0
  --> D0 : cD 0 = 0;  D1 : cD 1 = 0;  kk : cK 0 = cK 1;  w0 : 0 < par 3
  --> dd : par 1 + par 3 + par 2 + 1e-3 ≤ cD (nC - 1);  t1 : tailOK 5 7.55 (par 1) (par 3) (par 4) = 1
  --> t2 : tailOK 3 8 (par 2) (par 3) (par 5) = 1
  --> fin : -par 0 ≤ cE 0 + cE 1 - 10 * (cK 0 + (π / 2 / par 3) ^ 2 / 2 + par 4 + par 5) - eSelf
  have sh : P3 x (z - d) + P3 0 d = P3 x z := by ext i; /-> i : Fin 3  ⊢ (P3 x (z - d) + P3 0 d).ofLp i = (P3 x z).ofLp i -/ fin_cases i <;> simp [P3]
  have m : P3 0 0 ≠ P3 x (z - d) := fun e => n1 (by rw [← sh, ← e]; /-> e : P3 0 0 = P3 x (z - d)  ⊢ P3 0 d = P3 0 0 + P3 0 d -/ simp)
  have g := config F (c := 0) (by omega) x0 n0 (by rwa [D0])
  --> g : Good 1 (WT 0 (P3 x z)) (PH 0 (P3 x z))
  have h := config F (c := 1) (by omega) x0 m (by rwa [D1])
  --> h : Good 1 (WT 1 (P3 x (z - d))) (PH 1 (P3 x (z - d)))
  have S0 : ∀ s C y, SW 0 s C y = 0 := fun _ _ _ => zero_mul _
  unfold WT PH at g h
  --> g : Good 1 (fun y => SW (aZ (cA 0 0)) (aSg (cA 0 0)) (P3 0 0) y + SW (aZ (cA 0 1)) (aSg (cA 0 1)) (P3 0 (cD 0)) y + SW 1 5 (P3 x z) y - cK 0) (SW (aZ (cA 0 0)) (aSg (cA 0 0) - 1.25) (P3 x z) (P3 0 0) + SW (aZ (cA 0 1)) (aSg (cA 0 1) - 1.25) (P3 x z) (P3 0 (cD 0)) - cE 0)
  --> h : Good 1 (fun y => SW (aZ (cA 1 0)) (aSg (cA 1 0)) (P3 0 0) y + SW (aZ (cA 1 1)) (aSg (cA 1 1)) (P3 0 (cD 1)) y + SW 1 5 (P3 x (z - d)) y - cK 1) (SW (aZ (cA 1 0)) (aSg (cA 1 0) - 1.25) (P3 x (z - d)) (P3 0 0) + SW (aZ (cA 1 1)) (aSg (cA 1 1) - 1.25) (P3 x (z - d)) (P3 0 (cD 1)) - cE 1)
  simp only [(isB_eq b).1, (isB_eq b).2, (isL_eq li).1, (isL_eq li).2, k1, k2, show aZ (cA 0 1) = 0 by simp [aZ, z0], show aZ (cA 1 1) = 0 by simp [aZ, z1], S0, add_zero, ← kk] at g h
  --> g : Good 1 (fun y => SW 5 7.55 (P3 0 0) y + SW 1 5 (P3 x z) y - cK 0) (SW 5 6.3 (P3 x z) (P3 0 0) - cE 0)
  --> h : Good 1 (fun y => SW 3 8 (P3 0 0) y + SW 1 5 (P3 x (z - d)) y - cK 0) (SW 3 6.75 (P3 x (z - d)) (P3 0 0) - cE 1)
  have h' := h.shift (V := fun y => SW 3 8 (P3 0 d) y + SW 1 5 (P3 x z) y - cK 0) (P3 0 d) (((weight_SW _ (by norm_num) _).add (weight_SW _ (by norm_num) _)).sub (Weight.const _)) fun y => by rw [← sh]; /-> y : Space  ⊢ SW 3 8 (P3 0 0) y + SW 1 5 (P3 x (z - d)) y - cK 0 = SW 3 8 (P3 0 d) (y + P3 0 d) + SW 1 5 (P3 x (z - d) + P3 0 d) (y + P3 0 d) - cK 0 -/ simp [SW]
  --> h' : Good 1 (fun y => SW 3 8 (P3 0 d) y + SW 1 5 (P3 x z) y - cK 0) (SW 3 6.75 (P3 x (z - d)) (P3 0 0) - cE 1)
  have co : ∀ y : Space, |y 2| ≤ ‖y‖ := fun y => PiLp.norm_apply_le y 2
  have o := ons (P3_ne d0) n0 n1 (g.ims (a := par 1) (t1 := par 4) (t2 := par 5) h' w0 (((weight_SW _ (by norm_num) _).add (weight_SW _ (by norm_num) _)).add (weight_SW _ (by norm_num) _))
    (fun y q a b => tail_le t1 (by norm_num) (by norm_num) w0 a (b.trans (mul_le_mul_of_nonneg_left (max_le_max (by
      --> y : Space;  q : ℝ;  a : |q| ≤ 1;  b : |q| ≤ π / 2 / par 3 * max (y.ofLp 2 - par 1) 0
      --> ⊢ y.ofLp 2 - par 1 ≤ ‖y - P3 0 0‖ - par 1
      rw [P3_zero, sub_zero]; linarith [(abs_le.1 (co y)).2]) le_rfl) (by positivity))))
    (fun y q a b => tail_le t2 (by norm_num) (by norm_num) w0 a (b.trans (mul_le_mul_of_nonneg_left (max_le_max (by
      --> y : Space;  q : ℝ;  a : |q| ≤ 1;  b : |q| ≤ π / 2 / par 3 * max (par 1 + par 3 + 1e-3 - y.ofLp 2) 0
      --> ⊢ par 1 + par 3 + 1e-3 - y.ofLp 2 ≤ ‖y - P3 0 d‖ - par 2
      have : -‖y - P3 0 d‖ ≤ y 2 - d := (abs_le.1 (co (y - P3 0 d))).1
      linarith) le_rfl) (by positivity)))))
  --> o : SW 15 9.3 (P3 0 d) (P3 0 0) + SW 5 6.3 (P3 x z) (P3 0 0) + SW 3 6.75 (P3 x z) (P3 0 d) - eSelf - (SW 5 6.3 (P3 x z) (P3 0 0) - cE 0 + (SW 3 6.75 (P3 x (z - d)) (P3 0 0) - cE 1)) - 10 * (cK 0 + (π / 2 / par 3) ^ 2 / 2 + par 4 + par 5) ≤ (MO (P3 0 0) (P3 0 d) (P3 x z)).groundEnergy
  have a : 0 ≤ SW 15 9.3 (P3 0 d) (P3 0 0) := mul_nonneg (by norm_num) (sr_nn ..)
  have b : SW 3 6.75 (P3 x (z - d)) (P3 0 0) = SW 3 6.75 (P3 x z) (P3 0 d) := by rw [← sh]; /-> ⊢ SW 3 6.75 (P3 x (z - d)) (P3 0 0) = SW 3 6.75 (P3 x (z - d) + P3 0 d) (P3 0 d) -/ simp [SW]
  linarith
theorem lower (F : Low.Facts) {R : Fin 3 → Space} (h : Function.Injective R) : -par 0 ≤ energyAt R := by
  obtain ⟨Q, x, z, x0, a, b⟩ := rigid (R 1 - R 0) (R 2 - R 0)
  --> Q : Space ≃ₗᵢ[ℝ] Space;  x z : ℝ;  x0 : 0 ≤ x;  a : Q (R 1 - R 0) = P3 0 ‖R 1 - R 0‖
  --> b : Q (R 2 - R 0) = P3 x z
  have c : Q (R 0 - R 0) = P3 0 0 := by simp
  have N : ∀ i j, i ≠ j → Q (R i - R 0) ≠ Q (R j - R 0) := fun i j n e => n (h (sub_left_injective (Q.injective e)))
  have := lowerP F (d := ‖R 1 - R 0‖) (z := z) (norm_pos_iff.2 (sub_ne_zero.2 (h.ne (by decide)))) x0 (by rw [← b, ← c]; exact N _ _ (by decide)) (by rw [← b, ← a]; /-> ⊢ Q (R 1 - R 0) ≠ Q (R 2 - R 0) -/ exact N _ _ (by decide))
  --> this : -par 0 ≤ (MO (P3 0 0) (P3 0 ‖R 1 - R 0‖) (P3 x z)).groundEnergy
  refine this.trans_eq ?_
  --> ⊢ (MO (P3 0 0) (P3 0 ‖R 1 - R 0‖) (P3 x z)).groundEnergy = energyAt R
  rw [← a, ← b, ← c, energyAt, surface, ← groundEnergy_rigid Q (-Q (R 0)) 10 5 (List.ofFn _)]
  --> ⊢ (MO (Q (R 0 - R 0)) (Q (R 1 - R 0)) (Q (R 2 - R 0))).groundEnergy = (molecule 10 5 (List.map (fun n => (n.1, Q n.2 + -Q (R 0))) (List.ofFn fun a => (![5, 3, 1] a, R a)))).groundEnergy
  simp [MO, List.ofFn_succ, sub_eq_add_neg]
end LB
end
end

-- Module Up
def Up.Facts : Prop :=
  (∀ «p» : ℕ, «p» < (Numerics.«upM») → ((0 : ℝ) < (Numerics.«upE» «p»))) ∧
  (∀ «z» : ℕ, «z» < (2 : ℕ) → (∀ «i» : ℕ, «i» < (5 : ℕ) → ((0 : ℝ) < (Numerics.«upW» «z» «i» «i»)))) ∧
  (((0 : ℝ) < (Numerics.«upN» (0 : ℕ) (1 : ℕ))) ∧ (((0 : ℝ) < (Numerics.«upN» (0 : ℕ) (2 : ℕ))) ∧ … (the rest restates the numerics in Lean)
section
noncomputable section
namespace UB
open QM Numerics Real Finset MeasureTheory
def vec (f : ℕ → ℝ) : Space := .toLp 2 fun k => f k
def bs (p : ℕ) : Space → ℝ := gto (upE p) (vec (upX p)) fun _ => 0
def geo (a : Fin 3) : Space := vec (upR a)
theorem hc0 (p X) : hermiteCoulomb 0 p (![0, 0, 0] + ![0, 0, 0]) X = hermiteCoulomb 0 p ![0, 0, 0] X := by simp
theorem dst (a b) : ‖vec (upR a) - vec (upR b)‖ = upN a b := by
  simp [EuclideanSpace.norm_eq, Fin.sum_univ_three, vec, upN]
theorem eS {p q} (h : 0 < upE p + upE q) : ∫ y, bs p y * bs q y = upS p q := by
  unfold bs; rw [gto_overlap h, Fin.prod_univ_three]; /-> ⊢ qm_overlap (upE p) ((vec (upX p)).ofLp 0) 0 (upE q) ((vec (upX q)).ofLp 0) 0 * qm_overlap (upE p) ((vec (upX p)).ofLp 1) 0 (upE q) ((vec (upX q)).ofLp 1) 0 * qm_overlap (upE p) ((vec (upX p)).ofLp 2) 0 (upE q) ((vec (upX q)).ofLp 2) 0 = upS p q -/ rfl
theorem eV {p q} (h : 0 < upE p + upE q) (a) : ∫ y, 1 / ‖y - vec (upR a)‖ * (bs p y * bs q y) = upV p q a := by
  unfold bs upV; rw [gto_coulomb h]; congr 1
  --> ⊢ (hermiteSum (upE p) (vec (upX p)) (fun x => 0) (upE q) (vec (upX q)) (fun x => 0) fun t => hermiteCoulomb 0 (upE p + upE q) t (productCentre (upE p) (vec (upX p)) (upE q) (vec (upX q)) - vec (upR a))) = upK p q * boys 0 ((upE p + upE q) * ((upP p q 0 - upR a 0) ^ 2 + (upP p q 1 - upR a 1) ^ 2 + (upP p q 2 - upR a 2) ^ 2))
  simp only [hermiteSum, zero_add, sum_range_one, hermiteCoulomb_zero]
  simp [upK, prod_range_succ, productCentre, vec, upP, mul_assoc]
theorem eG {p q r s} (h : 0 < upE p + upE q) (k : 0 < upE r + upE s) : ∫ y, ∫ z, (bs p * bs q) y * (bs r * bs s) z / ‖y - z‖ = upG p q r s := by
  simp only [bs, upG, Pi.mul_apply]; rw [gto_repulsion h k]; congr 1
  simp only [hermiteSum, zero_add, sum_range_one, hc0, hermiteCoulomb_zero]
  simp [upK, prod_range_succ, productCentre, vec, upP, mul_assoc]
theorem eH {p q} (h : 0 < upE p) (k : 0 < upE q) : form₁ (fun y => -((List.ofFn fun a => ((![5, 3, 1] a : ℝ), geo a)).map fun n => n.1 / ‖y - n.2‖).sum) (bs p) (bs q) = upH p q := by
  have s := add_pos h k
  --> s : 0 < upE p + upE q
  have t : Trial (bs p) := trial_gto h
  have u : Trial (bs q) := trial_gto k
  have I (C : Space) : Integrable fun y => 1 / ‖y - C‖ * (bs p y * bs q y) := by fun_prop
  have e : ∫ y, -((List.ofFn fun a => ((![5, 3, 1] a : ℝ), geo a)).map fun n => n.1 / ‖y - n.2‖).sum * (bs p y * bs q y) = -(5 * upV p q 0 + 3 * upV p q 1 + upV p q 2) := by
    simp only [← eV s, ← integral_const_mul]
    --> ⊢ … = -(((∫ (a : Space), 5 * (1 / ‖a - vec (upR 0)‖ * (bs p a * bs q a))) + ∫ (a : Space), 3 * (1 / ‖a - vec (upR 1)‖ * (bs p a * bs q a))) + ∫ (y : Space), 1 / ‖y - vec (upR 2)‖ * (bs p y * bs q y))
    rw [← integral_add ((I _).const_mul _) ((I _).const_mul _), ← integral_add (((I _).const_mul _).fun_add ((I _).const_mul _)) (I _), ← integral_neg]
    --> ⊢ … = ∫ (a : Space), -(… + … + 1 / ‖a - vec (upR 2)‖ * (bs p a * bs q a))
    congr 1; funext y; simp [geo]; /-> y : Space  ⊢ (-‖y - vec (upR 2)‖⁻¹ + -(3 / ‖y - vec (upR 1)‖) + -(5 / ‖y - vec (upR 0)‖)) * (bs p y * bs q y) = -(‖y - vec (upR 2)‖⁻¹ * (bs p y * bs q y)) + (-(3 * (‖y - vec (upR 1)‖⁻¹ * (bs p y * bs q y))) + -(5 * (‖y - vec (upR 0)‖⁻¹ * (bs p y * bs q y)))) -/ ring
  rw [form₁_eq (by simp; fun_prop) t u, e]
  --> ⊢ ∑ k, (∫ (x : Space), pd (unit k) (bs p) x * pd (unit k) (bs q) x) / 2 + -(5 * upV p q 0 + 3 * upV p q 1 + upV p q 2) = upH p q
  simp only [bs, gto_slopes s]
  --> ⊢ ∑ x, (∏ x_1, if x_1 = x then qm_slopes (upE p) ((vec (upX p)).ofLp x_1) 0 (upE q) ((vec (upX q)).ofLp x_1) 0 else qm_overlap (upE p) ((vec (upX p)).ofLp x_1) 0 (upE q) ((vec (upX q)).ofLp x_1) 0) / 2 + … = upH p q
  simp [Fin.sum_univ_three, Fin.prod_univ_three, upH, upL, upO, vec]; ring
theorem upper (F : Up.Facts) : Function.Injective geo ∧ energyAt geo < -32.5352 := by
  obtain ⟨e, w, ⟨n1, n2, n3⟩, h, -⟩ := F
  --> e : ∀ p < upM, 0 < upE p;  w : ∀ z < 2, ∀ i < 5, 0 < upW z i i;  n1 : 0 < upN 0 1;  n2 : 0 < upN 0 2
  --> n3 : 0 < upN 1 2
  --> h : 15 / upN 0 1 + 5 / upN 0 2 + 3 / upN 1 2 + ∑ p ∈ range upM, ∑ q ∈ range upM, (upD 0 p q + upD 1 p q) * upH p q + (∑ p ∈ range upM, ∑ q ∈ range upM, ∑ r ∈ range upM, ∑ s ∈ range upM, ((upD 0 p q + upD 1 p q) * (upD 0 r s + upD 1 r s) - upD 0 p s * upD 0 q r - upD 1 p s * upD 1 q r) * upG p q r s) / 2 < -32.5352
  constructor
  --> ⊢ Function.Injective geo
  · rw [← dst, norm_sub_pos_iff] at n1 n2 n3
    --> n1 : vec (upR 0) ≠ vec (upR 1);  n2 : vec (upR 0) ≠ vec (upR 2);  n3 : vec (upR 1) ≠ vec (upR 2)
    intro a b h
    --> a b : Fin 3;  h : geo a = geo b  ⊢ a = b
    fin_cases a <;> fin_cases b <;> simp only [geo] at h <;> first | rfl | exact absurd h ‹_› | exact absurd h.symm ‹_›
  --> ⊢ energyAt geo < -32.5352
  have hb : ∀ p < upM, Trial (bs p) := fun p hp => trial_gto (e p hp)
  have O z (hz : z < 2) : Orbitals 5 (combine upM bs (upU z)) := orbitals_of_gramSchmidt hb upS (upC z) (upW z) (fun p hp q hq => eS (add_pos (e p hp) (e q hq)))
    (fun j _ i _ => by rw [upW]) (fun i p => by rw [upU]) (w z hz)
  have D := (elements_molecule 10 5 (List.ofFn fun a => ((![5, 3, 1] a : ℝ), geo a))).density (P := upD 0) (Q := upD 1) hb (O 0 two_pos) (O 1 one_lt_two) rfl (fun _ _ => rfl) fun _ _ => rfl
  obtain ⟨t, p, n⟩ := occupy_spec (N := 10) (O 0 two_pos) (O 1 one_lt_two) rfl
  --> t : Trial (occupy 10 5 (combine upM bs (upU 0)) (combine upM bs (upU 1)))
  --> p : Pauli 5 (occupy 10 5 (combine upM bs (upU 0)) (combine upM bs (upU 1)))
  --> n : ∫ (x : Config 10), occupy 10 5 (combine upM bs (upU 0)) (combine upM bs (upU 1)) x ^ 2 = 1
  refine (regular_molecule 10 5 _).groundEnergy_lt ((smoothable_pauli 5).admits t p) ?_
  --> ⊢ (molecule 10 5 (List.ofFn fun a => (![5, 3, 1] a, geo a))).energy (occupy 10 5 (combine upM bs (upU 0)) (combine upM bs (upU 1))) < -32.5352 * ∫ (x : Config 10), occupy 10 5 (combine upM bs (upU 0)) (combine upM bs (upU 1)) x ^ 2
  rw [n, mul_one, ← form_self, D]
  refine lt_of_eq_of_lt ?_ h
  refine congrArg₂ _ (congrArg₂ _ ?_ (sum_congr rfl fun p hp => sum_congr rfl fun q hq => ?_)) (congrArg (· / 2) (sum_congr rfl fun p hp => sum_congr rfl fun q hq => sum_congr rfl fun r hr => sum_congr rfl fun s hs => ?_))
  --> ⊢ nuclearRepulsion (List.ofFn fun a => (![5, 3, 1] a, geo a)) = 15 / upN 0 1 + 5 / upN 0 2 + 3 / upN 1 2
  · simp [nuclearRepulsion, geo, dst]; /-> ⊢ 5 * 3 / upN 0 1 = 15 / upN 0 1 -/ ring
  --> p : ℕ;  hp : p ∈ range upM;  q : ℕ;  hq : q ∈ range upM
  --> ⊢ (upD 0 p q + upD 1 p q) * form₁ (fun y => -(List.map (fun n => n.1 / ‖y - n.2‖) …).sum) (bs p) (bs q) = (upD 0 p q + upD 1 p q) * upH p q
  · rw [eH (e p (mem_range.1 hp)) (e q (mem_range.1 hq))]
  --> p : ℕ;  hp : p ∈ range upM;  q : ℕ;  hq : q ∈ range upM;  r : ℕ;  hr : r ∈ range upM;  s : ℕ
  --> hs : s ∈ range upM
  --> ⊢ ((upD 0 p q + upD 1 p q) * (upD 0 r s + upD 1 r s) - upD 0 p s * upD 0 q r - upD 1 p s * upD 1 q r) * ∫ (y : Space) (z : Space), (bs p * bs q) y * (bs r * bs s) z / ‖y - z‖ = ((upD 0 p q + upD 1 p q) * (upD 0 r s + upD 1 r s) - upD 0 p s * upD 0 q r - upD 1 p s * upD 1 q r) * upG p q r s
  · rw [eG (add_pos (e p (mem_range.1 hp)) (e q (mem_range.1 hq))) (add_pos (e r (mem_range.1 hr)) (e s (mem_range.1 hs)))]
end UB
end
end

-- Module Main
def Main.Facts : Prop :=
  ((Numerics.«par» (0 : ℕ)) ≤ (38.2946 : ℝ)) ∧
  True
theorem reorderNine {P : ℕ → Prop} {n : ℕ} (h : n ≤ 9 ∧ ∀ k : ℕ, k < 9 →
    P (if k = 0 then 8 else if k = 1 then 7 else if k = 2 then 6 else if k = 3 then 1 else if k = 4 then 2
      else if k = 5 then 5 else if k = 6 then 3 else if k = 7 then 4 else 0)) : ∀ c : ℕ, c < n → P c := by
  intro c hc
  --> c : ℕ;  hc : c < n
  have h9 : c < 9 := lt_of_lt_of_le hc h.1
  clear hc
  interval_cases c
  --> h9 : 0 < 9  ⊢ P 0
  exacts [h.2 8 (by decide), h.2 3 (by decide), h.2 4 (by decide), h.2 6 (by decide), h.2 7 (by decide),
    h.2 5 (by decide), h.2 2 (by decide), h.2 1 (by decide), h.2 0 (by decide)]
theorem Facts.Low (h : _root_.Facts) : Low.Facts :=
  ⟨h.1, h.2.1, h.2.2.1, h.2.2.2.1, h.2.2.2.2.1, h.2.2.2.2.2.1, h.2.2.2.2.2.2.1, h.2.2.2.2.2.2.2.1, h.2.2.2.2.2.2.2.2.1, reorderNine (P := fun c => Numerics.cfgOK c = 1) h.2.2.2.2.2.2.2.2.2.1, trivial⟩
theorem Facts.Up (h : _root_.Facts) : Up.Facts := …  -- left out, as it's much like another proof
theorem Facts.Main (h : _root_.Facts) : Main.Facts :=
  ⟨h.2.2.2.2.2.2.2.2.2.2.2.2.2.2.1, trivial⟩
section
theorem main : Facts → Claim (-38.2946) ∧ ¬Claim (-32.5352) := fun h => by
  --> ⊢ Claim (-38.2946) ∧ ¬Claim (-32.5352)
  have L : ∀ e ∈ energyAt '' {R | Function.Injective R}, (-38.2946 : ℝ) ≤ e := by
    rintro _ ⟨R, hR, rfl⟩
    --> R : Fin 3 → Space;  hR : R ∈ {R | Function.Injective R}  ⊢ -38.2946 ≤ energyAt R
    exact (neg_le_neg h.Main.1).trans (LB.lower h.Low hR)
  obtain ⟨i, u⟩ := UB.upper h.Up
  --> i : Function.Injective UB.geo;  u : energyAt UB.geo < -32.5352
  exact ⟨le_csInf ⟨_, _, i, rfl⟩ L, not_le.2 ((csInf_le ⟨_, L⟩ ⟨_, i, rfl⟩).trans_lt u)⟩
end
```
